# BeH₂⁺: compton profile: bounds proved in Lean

## Problem

I want rigorous lower and upper bounds on the Fourier transform of the Compton profile in the ground state of the cluster BeH₂⁺ in a distorted geometry. That is the mean of Σ cos(pᵢ · s), where pᵢ is electron i's momentum in atomic units and s = (0, 1.5, 0) bohr. The Hamiltonian is the nonrelativistic Coulomb one, with fixed point nuclei, whose positions the Lean file below gives in bohr. If the lowest level is degenerate, I want the least value over its real wave functions.

## Result

The exact value is between 2.1993 and 2.4140. The bounds differ by 8.9% of the upper one.

## The claim in Lean 4

```lean
import Mathlib

open MeasureTheory

abbrev Space := EuclideanSpace ℝ (Fin 3)

/-- `N` quantum particles: their masses, their potential energy, and a condition on their wave function. -/
structure Particles (N : ℕ) where
  mass : Fin N → ℝ
  potential : (Fin N → Space) → ℝ
  Allowed : ((Fin N → Space) → ℝ) → Prop

def Particles.IsState {N : ℕ} (S : Particles N) (ψ : (Fin N → Space) → ℝ) : Prop :=
  ContDiff ℝ (⊤ : ℕ∞) ψ ∧ HasCompactSupport ψ ∧ S.Allowed ψ ∧ ∫ x, ψ x ^ 2 = 1

noncomputable def kinetic {N : ℕ} (mass : Fin N → ℝ) (ψ : (Fin N → Space) → ℝ)
    (x : Fin N → Space) : ℝ :=
  ∑ i, ∑ k, fderiv ℝ ψ x (Pi.single i (EuclideanSpace.single k 1)) ^ 2 / (2 * mass i)

noncomputable def Particles.energy {N : ℕ} (S : Particles N) (ψ : (Fin N → Space) → ℝ) : ℝ :=
  ∫ x, (kinetic S.mass ψ x + S.potential x * ψ x ^ 2)

noncomputable def Particles.groundEnergy {N : ℕ} (S : Particles N) : ℝ :=
  sInf (S.energy '' {ψ | S.IsState ψ})

/-- The Pauli principle for electrons, of which the first `up` have spin up and the rest spin down. -/
def Pauli {N : ℕ} (up : ℕ) (ψ : (Fin N → Space) → ℝ) : Prop :=
  ∀ i j : Fin N, i ≠ j → (i.val < up ↔ j.val < up) → ∀ x, ψ (x ∘ Equiv.swap i j) = -ψ x

/-- The Coulomb energy of electrons at `x`, among nuclei given as (charge, position). -/
noncomputable def coulomb {N : ℕ} (nuclei : List (ℝ × Space)) (x : Fin N → Space) : ℝ :=
  ∑ i, ((∑ j ∈ Finset.Iio i, 1 / ‖x i - x j‖) - (nuclei.map fun n => n.1 / ‖x i - n.2‖).sum)

/-- The Coulomb repulsion of the nuclei, with each pair counted once. -/
noncomputable def nuclearRepulsion : List (ℝ × Space) → ℝ
  | [] => 0
  | n :: rest => (rest.map fun m => n.1 * m.1 / ‖n.2 - m.2‖).sum + nuclearRepulsion rest

/-- `N` electrons, `up` of them with spin up, among fixed nuclei. -/
noncomputable def molecule (N up : ℕ) (nuclei : List (ℝ × Space)) : Particles N where
  mass _ := 1
  potential x := coulomb nuclei x + nuclearRepulsion nuclei
  Allowed := Pauli up

/-- The same particles, with a further condition on their wave function. -/
def Particles.restrict {N : ℕ} (S : Particles N) (P : ((Fin N → Space) → ℝ) → Prop) : Particles N :=
  { S with Allowed := fun ψ => S.Allowed ψ ∧ P ψ }

/-- The same particles, with `V` added to their potential energy. -/
def Particles.perturb {N : ℕ} (S : Particles N) (V : (Fin N → Space) → ℝ) : Particles N :=
  { S with potential := fun x => S.potential x + V x }

/-- The energy levels, by the min-max principle. They are counted from 0, with multiplicity. -/
noncomputable def Particles.level {N : ℕ} (S : Particles N) (k : ℕ) : ℝ :=
  sInf {E | ∃ ψ : Fin (k + 1) → (Fin N → Space) → ℝ, ∀ c : Fin (k + 1) → ℝ, ∑ a, c a ^ 2 = 1 →
    S.IsState (∑ a, c a • ψ a) ∧ S.energy (∑ a, c a • ψ a) ≤ E}

noncomputable def mean {N : ℕ} (f ψ : (Fin N → Space) → ℝ) : ℝ :=
  ∫ x, f x * ψ x ^ 2

/-- The value of `A` in the ground state, or its least value if there are several: the lower limit of
`A ψ` as the energy of `ψ` tends to the lowest. -/
noncomputable def Particles.groundValue {N : ℕ} (S : Particles N) (A : ((Fin N → Space) → ℝ) → ℝ) : ℝ :=
  sSup {a | ∃ ε > 0, ∀ ψ, S.IsState ψ → S.energy ψ ≤ S.groundEnergy + ε → a ≤ A ψ}

/-- The overlap of `ψ` with itself when one electron is moved by `s`, summed over the electrons. -/
noncomputable def autocorrelation {N : ℕ} (s : Space) (ψ : (Fin N → Space) → ℝ) : ℝ :=
  ∑ i, ∫ x, ψ x * ψ (Function.update x i (x i + s))

noncomputable def nuclei : List (ℝ × Space) :=
  [(4, !₂[-1.017, -0.018, 0]), (1, !₂[1.865, 0.666, 0]), (1, !₂[2.204, -0.596, 0])]

noncomputable def quantity : ℝ :=
  (molecule 5 3 nuclei).groundValue (autocorrelation !₂[0, 1.5, 0])

def Claim (bound : ℝ) : Prop :=
  bound ≤ quantity
```

## Numerical facts

These assertions were checked in ball arithmetic. The proof assumes them, as the proposition `Facts` about exact real numbers, with their definitions in the namespace `Numerics`. A body of `...` stands for an array in the certificate.

```python
bits = 128

# ---------- general ----------
def sz(i: Nat) -> Nat: ...
M = sz(0)
n = sz(1)
nP = sz(2)
NT = sz(3)
NU = sz(4)
NF = sz(5)
oT = sz(6)
oU = sz(7)
oF = sz(8)
NG = oU + oF + NF
rp = sqrt(pi)
@table(64)
def pw(k: Nat) -> Nat:
    return 2 ** k
def fl(x: Real, k: Nat, a: Nat) -> Nat:
    return a if k == 0 else fl(x, k - 1, a if x < a + pw(k - 1) else a + pw(k - 1))
def zig(z: Nat) -> Real:
    return real(z // 2) if z % 2 == 0 else -real(z // 2 + 1)
def tri(i: Nat, j: Nat) -> Nat:
    return max(i, j) * (max(i, j) + 1) // 2 + min(i, j)
def ngn(s: Real, d: Real) -> Real:
    return exp(-d / s) / (pi * s * sqrt(pi * s))
def kgn(g: Real, s: Real, d: Real) -> Real:
    x = 1 + g * s
    return exp(-g * d / x) / (x * sqrt(x))
def kcn(s: Real, d: Real) -> Real:
    return 2 / rp * (boys(0, d / s) / sqrt(s)) if d < 0.000000000001 else erf(sqrt(d / s)) / sqrt(d)
def rn(A: Nat, k: Nat) -> Real:
    return (-1.017 if A == 0 else 1.865 if A == 1 else 2.204) if k == 0 else (-0.018 if A == 0 else 0.666 if A == 1 else -0.596) if k == 1 else 0
def zn(A: Nat) -> Real:
    return 4 if A == 0 else real(1)
def rd(A: Nat, B: Nat) -> Real:
    return sqrt(sum((rn(A, k) - rn(B, k)) ** 2 for k in range(3)))
EN = 4 / rd(0, 1) + 4 / rd(0, 2) + 1 / rd(1, 2)

# ---------- the Gaussians ----------
def gl(j: Nat) -> Real: ...
def gd(j: Nat, k: Nat) -> Real: ...
def gn(j: Nat) -> Nat: ...
@table(NG)
def gs(j: Nat) -> Real:
    return exp(gl(j))
@table(NG, 3)
def gc(j: Nat, k: Nat) -> Real:
    return rn(gn(j), k) if gn(j) < 3 else gd(j, k)
@table(NG)
def ga(j: Nat) -> Real:
    return 1 / gs(j)
@table(NG)
def gh(j: Nat) -> Real:
    return ngn(gs(j), 0)
@table(oU + NU, oU + NU)
def gdd(i: Nat, j: Nat) -> Real:
    return sum((gc(i, k) - gc(j, k)) ** 2 for k in range(3))
@table(oU + NU, oU + NU)
def ov(i: Nat, j: Nat) -> Real:
    return ngn(gs(i) + gs(j), gdd(i, j))
@table(oU + NU, oU + NU)
def pS(i: Nat, j: Nat) -> Real:
    return gs(i) * gs(j) / (gs(i) + gs(j))
@table(oU + NU, oU + NU, 3)
def pC(i: Nat, j: Nat, k: Nat) -> Real:
    return (gs(j) * gc(i, k) + gs(i) * gc(j, k)) / (gs(i) + gs(j))
def kin(i: Nat, j: Nat) -> Real:
    return ov(i, j) * (3 - 2 * gdd(i, j) / (gs(i) + gs(j))) / (gs(i) + gs(j))
@table(3, nP, nP)
def vn(A: Nat, i: Nat, j: Nat) -> Real:
    return ov(i, j) * kcn(pS(i, j), sum((pC(i, j, k) - rn(A, k)) ** 2 for k in range(3)))

# ---------- radial inequalities ----------
def up(a: Real, m: Real, x: Real) -> Real:
    return exp(-a * (2 * m * x - m ** 2))
def dn(a: Real, m: Real, x: Real) -> Real:
    return exp(-a * m ** 2) * (1 + a * m ** 2 - a * x ** 2)
def tl(c: Real, a: Real, m: Real, x: Real) -> Real:
    return min(c * dn(a, m, x), c * up(a, m, x))
def cu(m: Nat, j: Nat) -> Real: ...
def cu0(m: Nat, A: Nat) -> Real: ...
def lal(A: Nat) -> Real: ...
def ltw(A: Nat) -> Real: ...
def lte(A: Nat) -> Real: ...
def cA(m: Nat, A: Nat, j: Nat) -> Real:
    return cu(m, j) if gn(oU + j) == A else 0
def tl0(c: Real, a: Real, m: Real, x: Real) -> Real:
    return 0 if c == 0 else tl(c, a, m, x)
def rad0(m: Nat, A: Nat, t: Real, a: Real, c: Real, u: Real, x: Real) -> Real:
    return min(a * (2 / u - x / u ** 2), a * (1 / x)) + sum(tl0(c * cA(m, A, j) * gh(oU + j), ga(oU + j), u, x) for j in range(NU))
def radm(m: Nat, A: Nat, t: Real, a: Real, c: Real, x: Real, y: Real) -> Real:
    return t / y ** 2 + c * cu0(m, A) + min(rad0(m, A, t, a, c, (x + y) / 2, x), rad0(m, A, t, a, c, (x + y) / 2, y))
def radt(m: Nat, A: Nat, c: Real, x: Real) -> Real:
    return c * cu0(m, A) - sum(abs(c * cA(m, A, j) * gh(oU + j)) * exp(-ga(oU + j) * x ** 2) for j in range(NU))
NR = sz(9)
@table(NR + 1)
def rg(i: Nat) -> Real:
    return exp(23 * i / NR - 16)
def rad(m: Nat, A: Nat, t: Real, a: Real, c: Real, i: Nat) -> Real:
    return radm(m, A, t, a, c, rg(i), rg(i + 1)) if i < NR else radt(m, A, c, rg(NR)) - abs(a) / rg(NR) if i == NR else t / rg(0) + a - rg(0) * abs(radt(m, A, c, 0))
def radc(w: Real, e: Real, p: Real, q: Real) -> Real:
    return min(min(w, e), w * e - max(p ** 2, q ** 2))
assert all(0 <= ltw(A) and 0 <= lte(A) and all(0 < radc(rad(0, A, ltw(A) / 8, lal(A), 1, i), rad(2, A, lte(A) / 8, -1, 1, i), rad(1, A, 0, 1, -1, i), rad(1, A, 0, -1, 1, i)) for i in range(NR + 2)) for A in range(3))

def wc(k: Nat) -> Real: ...
def ws(k: Nat) -> Real: ...
def w0() -> Real: ...
def oc(k: Nat) -> Real: ...
def ogd(k: Nat) -> Real: ...
def o0() -> Real: ...
def ogr(i: Nat) -> Real: ...
nO = sz(10)
NO = sz(11)
@table(nO)
def og(k: Nat) -> Real:
    return abs(ogd(k))
def orr(i: Nat) -> Real:
    return ogr(i // 256) + (ogr(i // 256 + 1) - ogr(i // 256)) * (i % 256) / 256
def ol0(u: Real, x: Real) -> Real:
    return sum(tl(oc(k), og(k), u, x) for k in range(nO))
@table(3)
def wa(k: Nat) -> Real:
    return -wc(k) * ngn(ws(k), 0)
def wl0(u: Real, x: Real) -> Real:
    return sum(tl(wa(k), 1 / ws(k), u, x) for k in range(3))
def omc(x: Real, y: Real) -> Real:
    o = x + (o0() + min(ol0((x + y) / 2, x), ol0((x + y) / 2, y)))
    w = w0() + min(wl0((x + y) / 2, x), wl0((x + y) / 2, y))
    return min(o, o * (1 + min(x * w, y * w)) - y)
assert 3 <= NU and all(0 < ws(k) and 0 <= wc(k) and ws(k) / 2 < gs(oU + k) for k in range(3))
assert orr(0) == 0 and 0 <= orr(NO) and all(0 < omc(orr(i), orr(i + 1)) for i in range(NO)) and sum(abs(oc(k)) * exp(-og(k) * orr(NO) ** 2) for k in range(nO)) <= o0() and sum(abs(wa(k)) * exp(-(1 / ws(k)) * orr(NO) ** 2) for k in range(3)) <= w0()
C0 = EN - 10 * w0() - sum(wc(k) * (2.5 * ngn(ws(k), 0) + 12.5 * ngn(2 * gs(oU + k) - ws(k), 0)) for k in range(3))

# ---------- covering the potential by Gaussians ----------
def bl(j: Nat) -> Real: ...
def lev() -> Real: ...
def th() -> Real: ...
@table(NF)
def be(j: Nat) -> Real:
    return exp(bl(j))
@table(3, NU)
def tu(m: Nat, j: Nat) -> Real:
    return sum(zn(A) * cA(m, A, j) for A in range(3)) - (5 * wc(j) if j < 3 else 0)
def tu0(m: Nat) -> Real:
    return sum(zn(A) * cu0(m, A) for A in range(3))
def nx(i: Nat) -> Real: ...
def na(i: Nat) -> Nat: ...
def nv(i: Nat) -> Nat: ...
def nb(k: Nat) -> Nat: ...
def br(k: Nat, i: Nat) -> Real: ...
def bs(k: Nat, y: Nat, z: Nat) -> Nat: ...
def bm(k: Nat, y: Nat, z: Nat) -> Nat: ...
NDN = sz(12)
NH = oF + NF
def mid(a: Real, x: Real, y: Real) -> Real:
    return (x + y) / 2 if a * (y - x) ** 2 < 1 else max(x, min(y, 0))
def hi1(i: Nat, j: Nat, e: Nat) -> Real:
    c = gc(oU + j, na(i))
    return up(ga(oU + j), mid(ga(oU + j), nx(i) - c, nx(i + 1) - c), nx(e) - c) if nv(i) == 1 else 0
def lo2(a: Real, x: Real, y: Real, e: Real) -> Real:
    return dn(a, (x + y) / 2, e) if a * (max(x ** 2, y ** 2) - ((x + y) / 2) ** 2) < 1 else 0
def lo1(i: Nat, j: Nat, e: Nat) -> Real:
    c = gc(oU + j, na(i))
    return (lo2(ga(oU + j), nx(i) - c, nx(i + 1) - c, nx(e) - c) if -256 < nx(i) and nx(i + 1) < 256 else 0) if nv(i) == 1 else 1
def fl2(x: Real) -> Nat:
    return 0 if x < 1 else fl(x, 27, 0)
@table(NDN, NH)
def HT(i: Nat, j: Nat) -> Nat:
    return min(fl2(67108864 * max(hi1(i, j, i), hi1(i - 1, j, i)) + 0.001) + 1, 100000000)
@table(NDN, NH)
def LO(i: Nat, j: Nat) -> Nat:
    return 0 if HT(i, j) == 1 else fl2(67108864 * min(lo1(i, j, i), lo1(i - 1, j, i)) - 0.001)
def hic(a: Real, x: Real, y: Real, p: Real, q: Real) -> Real:
    m = mid(a, x, y)
    return min(p / 67108864 - up(a, m, x), q / 67108864 - up(a, m, y))
def loc(a: Real, x: Real, y: Real, p: Real, q: Real) -> Real:
    return min(dn(a, (x + y) / 2, x) - p / 67108864, dn(a, (x + y) / 2, y) - q / 67108864)
assert NU <= NH and all(abs(gc(oU + j, k)) <= 256 for j in range(NH) for k in range(3))
assert all(nv(i) != 1 or all(0 <= hic(ga(oU + j), nx(i) - gc(oU + j, na(i)), nx(i + 1) - gc(oU + j, na(i)), HT(i, j), HT(i + 1, j)) and ((LO(i, j) == 0 and LO(i + 1, j) == 0) or (-256 < nx(i) and nx(i + 1) < 256 and 0 <= loc(ga(oU + j), nx(i) - gc(oU + j, na(i)), nx(i + 1) - gc(oU + j, na(i)), LO(i, j), LO(i + 1, j)))) for j in range(NH)) for i in range(NDN))
def am1(j: Nat) -> Real:
    return (tu(2, j) if j < NU else 0) - (0 if j < oF else be(j - oF))
def am2(j: Nat) -> Real:
    return 0 if j < oF else be(j - oF) * gs(oU + j)
@table(NH)
def ap(j: Nat) -> Nat:
    return fl(am1(j) * gh(oU + j) * 16777216 + 1.3, 50, 0) if j < NU else 0
@table(NH)
def an(j: Nat) -> Nat:
    return fl(-am1(j) * gh(oU + j) * 16777216 - 0.3, 50, 0)
@table(NH)
def aq(j: Nat) -> Nat:
    return fl(am2(j) * gh(oU + j) * 16777216 + 1.3, 50, 0)
levN = fl(lev() * 1125899906842624 - 0.5, 60, 0)
thN = fl(th() * 1125899906842624 - 0.5, 60, 0)
assert levN <= lev() * 1125899906842624 and thN <= th() * 1125899906842624 and all(am1(j) * gh(oU + j) * 16777216 <= real(ap(j)) - an(j) and am2(j) * gh(oU + j) * 16777216 <= aq(j) for j in range(NH))
def col(s: Nat, m: Nat, y: Nat, z: Nat) -> Nat:
    @table(NU)
    def P1(j: Nat) -> Nat:
        return (ap(j) * (HT(y, j) * HT(z, j) // 67108864 + 1) + 67108863) // 67108864
    @table(NH)
    def P2(j: Nat) -> Nat:
        return an(j) * (LO(y, j) * LO(z, j) // 67108864) // 67108864
    @table(NH)
    def P3(j: Nat) -> Nat:
        return (aq(j) * (HT(y, j) * HT(z, j) // 67108864 + 1) + 67108863) // 67108864
    @table(NH // 12)
    def B2(b: Nat) -> Nat:
        return sum(P2(12 * b + j) for j in range(12))
    @table(NH // 12)
    def B3(b: Nat) -> Nat:
        return sum(P3(12 * b + j) for j in range(12))
    return sum((sum(P1(j) * HT(s + i, j) for j in range(NU)) - (levN + sum(0 if B2(b) < 200 else sum(P2(12 * b + j) * LO(s + i, 12 * b + j) for j in range(12)) for b in range(NH // 12)))) + (sum(B3(b) * 100000000 if B3(b) < 100 else sum(P3(12 * b + j) * HT(s + i, 12 * b + j) for j in range(12)) for b in range(NH // 12)) - thN) for i in range(m + 1))
def sel(k: Nat, y: Nat, z: Nat) -> Nat:
    return 0 if k == 0 else y if k == 1 else z
assert nb(0) == 1 and all(0 < nb(k) and br(k, 0) == (0 if k == 2 else -256) and br(k, nb(k)) == 256 for k in range(3))
assert all(0 < bm(k, y, z) and nx(bs(k, y, z)) == br(k, sel(k, y, z)) and nx(bs(k, y, z) + bm(k, y, z)) == br(k, sel(k, y, z) + 1) and all(bs(k, y, z) + i < NDN and nv(bs(k, y, z) + i) == 1 and na(bs(k, y, z) + i) == k for i in range(bm(k, y, z))) for y in range(nb(1)) for z in range(nb(2)) for k in range(3))
assert all(w != (i + j) % 32 or col(bs(0, y, z), bm(0, y, z), bs(1, y, z) + i, bs(2, y, z) + j) == 0 for w in range(32) for y in range(nb(1)) for z in range(nb(2)) for i in range(bm(1, y, z) + 1) for j in range(bm(2, y, z) + 1))

# ---------- orbitals ----------
def Cd(p: Nat, i: Nat) -> Real: ...
def mi(i: Nat) -> Nat: ...
def ep(p: Nat) -> Real: ...
@table(M, n)
def SC(p: Nat, j: Nat) -> Real:
    return sum(Cd(p, i) * ov(i, j) for i in range(n))
@table(M, M)
def SM(p: Nat, k: Nat) -> Real:
    return sum(Cd(k, j) * SC(p, j) for j in range(n))
@table(M, M)
def CB(p: Nat, k: Nat) -> Real:
    return ((real(1) if k == p else 0) - sum(sum(CB(q, l) * SM(p, l) for l in range(M)) * CB(q, k) for q in range(p))) / sqrt(SM(p, p) - sum(sum(CB(q, l) * SM(p, l) for l in range(M)) ** 2 for q in range(p)))
@table(M, n)
def C(p: Nat, i: Nat) -> Real:
    return sum(CB(p, k) * Cd(k, i) for k in range(M))
assert 0 < M and n <= nP and all(0 < sum(Cd(p, j) * SC(p, j) for j in range(n)) - sum(sum(C(q, j) * SC(p, j) for j in range(n)) ** 2 for q in range(p)) for p in range(M))
assert all(mi(i) < n and mi(mi(i)) == i and gl(mi(i)) == gl(i) and gc(mi(i), 0) == gc(i, 0) and gc(mi(i), 1) == gc(i, 1) and gc(mi(i), 2) == -gc(i, 2) for i in range(n))
assert all(ep(p) * ep(p) == 1 and all(Cd(p, mi(i)) == ep(p) * Cd(p, i) for i in range(n)) for p in range(M))

# ---------- the one-body inequality ----------
def lam(s: Nat) -> Real: ...
def kap(s: Nat) -> Real: ...
def sIc(k: Nat) -> Real: ...
def sIt(k: Nat) -> Real: ...
def sAc(s: Nat, k: Nat) -> Real: ...
def sAt(s: Nat, k: Nat) -> Real: ...
def sAu(s: Nat, k: Nat) -> Real: ...
def nA(s: Nat) -> Nat: ...
def mg(a: Nat, i: Nat) -> Real: ...
nI = sz(13)
NM = sz(14)
def Sc(s: Nat, k: Nat) -> Real:
    return sIc(k) if k < nI else sAc(s, k - nI)
def St(s: Nat, k: Nat) -> Real:
    return sIt(k) if k < nI else sAt(s, k - nI)
def Su(s: Nat, k: Nat) -> Real:
    return sIt(k) if k < nI else sAu(s, k - nI)
rho = 1 - 0.0001 - th() - sum(zn(A) * lte(A) for A in range(3))
def km(s: Nat) -> Real:
    return kap(s) - tu0(2) - lev()
@table(2, NM + 1, nI + 8)
def mx(s: Nat, i: Nat, k: Nat) -> Real:
    return Sc(s, k) * exp(-abs(St(s, k)) * mg(0, i) / 4)
@table(2, NM + 1, nI + 8)
def my(s: Nat, j: Nat, k: Nat) -> Real:
    return exp(-abs(Su(s, k)) * mg(1, j) ** 2 / 4)
@table(2, NM)
def mz(s: Nat, j: Nat) -> Real:
    return rho * mg(1, j) ** 2 / 2 + lam(s) * cos(1.5 * mg(1, j)) - abs(lam(s)) * (1.5 * (mg(1, j + 1) - mg(1, j))) + km(s)
assert 0 < rho and 0 < nI and sIt(0) == 0 and mg(0, 0) == 0 and mg(1, 0) == 0 and mg(0, NM) <= mg(1, NM) ** 2 and all(0 <= mg(1, j) for j in range(NM + 1))
assert all(0 <= Sc(s, k) and 0 <= St(s, k) and 0 <= Su(s, k) for s in range(2) for k in range(nI + nA(s)))
assert all(1 <= (rho * mg(0, NM) / 2 - abs(lam(s)) + km(s)) * sIc(0) and all(1 <= (rho * mg(0, i) / 2 + mz(s, j)) * sum(mx(s, i + 1, k) * my(s, j + 1, k) for k in range(nI + nA(s))) for i in range(NM) for j in range(NM)) for s in range(2))
# Level 1: the functions (T - U) G_i, cos(p s) G_i and G_i.
N1 = NG + 2 * nP
def ix(m: Nat) -> Nat:
    return m if m < nP else m - nP if m < 2 * nP else m - 2 * nP
def l1(m: Nat) -> Nat:
    return 2 + NU if m < nP else 2 if m < 2 * nP else 1
@table(N1, 2 + NU)
def cw(m: Nat, a: Nat) -> Real:
    return (200000000000 * (1 - 2 * real(a)) if a < 2 else -tu(1, a - 2) * ov(oU + (a - 2), m)) if m < nP else 1 / 2 if m < 2 * nP else 1
@table(N1, 2 + NU)
def cs(m: Nat, a: Nat) -> Real:
    return (gs(m) + a / 100000000000 if a < 2 else pS(oU + (a - 2), m)) if m < nP else gs(m - nP) if m < 2 * nP else gs(m - 2 * nP)
@table(N1, 2 + NU, 3)
def cc(m: Nat, a: Nat, k: Nat) -> Real:
    return (gc(m, k) if a < 2 else pC(oU + (a - 2), m, k)) if m < nP else gc(m - nP, k) + (1.5 * (1 - 2 * real(a)) if k == 1 else 0) if m < 2 * nP else gc(m - 2 * nP, k)
def si(d: Real, x: Real) -> Real:
    return exp(d / x) / (x * sqrt(x))
def sa(d: Real, e: Real, x: Real, y: Real) -> Real:
    return exp(d / x + e / y) / (x * sqrt(y))
def sk(s: Nat, x: Real, d0: Real, d1: Real, d2: Real) -> Real:
    d = -(d0 * d0 + d2 * d2)
    e = -(d1 * d1)
    f = d + e
    return sum(sIc(k) * si(f, x + sIt(k)) for k in range(nI)) if s == 2 else sum(sAc(s, k) * sa(d, e, x + sAt(s, k), x + sAu(s, k)) for k in range(nA(s)))
def S0(s: Nat, m: Nat, l: Nat) -> Real:
    return sum(0 if cw(m, a) == 0 or cw(l, b) == 0 else cw(m, a) * sk(s, cs(m, a) + cs(l, b), cc(m, a, 0) - cc(l, b, 0), cc(m, a, 1) - cc(l, b, 1), cc(m, a, 2) - cc(l, b, 2)) * cw(l, b) for a in range(l1(m)) for b in range(l1(l)))
def mj(m: Nat) -> Nat: ...
@table(N1, N1, 3)
def S1(m: Nat, l: Nat, s: Nat) -> Real:
    return S0(s, m, l) / (pi * rp) if l <= m and not (m < N1 and l < N1 and tri(mj(m), mj(l)) < tri(m, l)) else 0
def S4(s: Nat, m: Nat, l: Nat) -> Real:
    return S1(m, l, 2) + S1(m, l, s) if l <= m else S1(l, m, 2) + S1(l, m, s)
def S2(s: Nat, m: Nat, l: Nat) -> Real:
    return S4(s, mj(m), mj(l)) if m < N1 and l < N1 and tri(mj(m), mj(l)) < tri(m, l) else S4(s, m, l)
NX = NF + (M + (M + NT))
def l2(i: Nat) -> Nat:
    return 1 if i < NF else n if i - NF < M else n if i - NF - M < M else 1
def i2(i: Nat, a: Nat) -> Nat:
    return 2 * nP + (oU + (oF + i)) if i < NF else 2 * nP + a if i - NF < M else nP + a if i - NF - M < M else 2 * nP + (oT + (i - NF - M - M))
def c2(s: Nat, i: Nat, a: Nat) -> Real:
    return be(i) if i < NF else 0 if i - NF < M else -lam(s) * C(i - NF - M, a) if i - NF - M < M else 1
@table(2, NX, N1)
def SY(s: Nat, i: Nat, m: Nat) -> Real:
    return sum(c2(s, i, a) * S2(s, m, i2(i, a)) for a in range(l2(i)))
@table(N1, nP)
def O1(m: Nat, j: Nat) -> Real:
    return sum(cw(m, a) * ngn(cs(m, a) + gs(j), sum((cc(m, a, k) - gc(j, k)) ** 2 for k in range(3))) for a in range(l1(m)))
@table(nP, NF)
def OB(j: Nat, f: Nat) -> Real:
    return be(f) * O1(2 * nP + (oU + (oF + f)), j)
@table(2)
def k1(s: Nat) -> Real:
    return kap(s) - tu0(1)
@table(2, N1, NF)
def SF(s: Nat, m: Nat, f: Nat) -> Real:
    return S2(s, 2 * nP + (oU + (oF + f)), m)
@table(2, N1, nP + M)
def SR(s: Nat, m: Nat, j: Nat) -> Real:
    return S2(s, j, m) + lam(s) * S2(s, nP + j, m) + k1(s) * S2(s, 2 * nP + j, m) + sum(OB(j, f) * SF(s, m, f) for f in range(NF)) if j < nP else -sum(C(j - nP, a) * S2(s, 2 * nP + a, m) for a in range(n))
@table(2, nP, nP)
def FW(s: Nat, i: Nat, j: Nat) -> Real:
    return kin(i, j) - sum(zn(A) * ((1 + lal(A)) * vn(A, i, j) + ltw(A) * kin(i, j)) for A in range(3)) - 10000 * (kin(i, j) - 200000000000 * (ov(i, j) - ngn(gs(i) + 1 / 100000000000 + gs(j), gdd(i, j)))) + lam(s) * O1(nP + i, j) + (kap(s) - tu0(0)) * ov(i, j) - sum(tu(0, u) * (ov(oU + u, i) * ngn(pS(oU + u, i) + gs(j), sum((pC(oU + u, i, k) - gc(j, k)) ** 2 for k in range(3)))) for u in range(NU)) + sum(OB(i, f) * O1(2 * nP + (oU + (oF + f)), j) for f in range(NF))
@table(2, nP + M, nP + M)
def Qaa(s: Nat, j: Nat, l: Nat) -> Real:
    return (FW(s, j, l) if j < nP else -2 * sum(C(j - nP, a) * ov(a, l) for a in range(n))) - (SR(s, l, j) + lam(s) * SR(s, nP + l, j) + k1(s) * SR(s, 2 * nP + l, j) + sum(OB(l, f) * SR(s, 2 * nP + (oU + (oF + f)), j) for f in range(NF))) if l < nP else sum(C(l - nP, a) * SR(s, 2 * nP + a, j) for a in range(n))
def Qax(s: Nat, j: Nat, i: Nat) -> Real:
    return sum(c2(s, i, a) * (SR(s, i2(i, a), j) - (O1(i2(i, a), j) if j < nP else 0)) for a in range(l2(i))) + (real(1) if nP <= j and i + nP == NF + j else 0)
def XT(s: Nat, j: Nat, k: Nat) -> Real: ...
def XF(s: Nat, i: Nat, k: Nat) -> Real: ...
def XP(s: Nat, i: Nat, k: Nat) -> Real: ...
def XS(s: Nat, i: Nat) -> Real: ...
@table(2, NX, nP + M)
def XX(s: Nat, i: Nat, j: Nat) -> Real:
    return sum(XT(s, j, k) * XP(s, i - NF, k) for k in range(nP + M)) if NF <= i and i < NF + 2 * M else XS(s, i) * sum(XT(s, j, k) * XF(s, i, k) for k in range(nP + M))
@table(2, NX, nP + M)
def YY(s: Nat, i: Nat, j: Nat) -> Real:
    return 2 * Qax(s, j, i) + sum(Qaa(s, j, l) * XX(s, i, l) for l in range(nP + M))
def hl(p: Nat, q: Nat) -> Real: ...
def Ah(s: Nat, p: Nat, q: Nat) -> Real: ...
def Dd(s: Nat, p: Nat, q: Nat) -> Real: ...
def Et(t: Nat, p: Nat) -> Real: ...
def Atd(t: Nat) -> Real: ...
def At(t: Nat, u: Nat) -> Real:
    return Atd(tri(t, u))
@table(M, n)
def AC(p: Nat, j: Nat) -> Real:
    return sum(C(p, i) * O1(nP + i, j) for i in range(n))
def hk(s: Nat, p: Nat, q: Nat) -> Real:
    return hl(p, q) + (kap(s) if p == q else 0)
def De(s: Nat, p: Nat, q: Nat) -> Real:
    return 1.000001 * Dd(s, p, q)
def Tg(s: Nat, i: Nat, j: Nat) -> Real:
    return (-hk(s, i, j) - Ah(s, i, j) if j < M else -Ah(s, i, j - M) if j - M < M else 0) if i < M else (-Ah(s, i - M, j) if j < M else lam(s) * sum(C(j - M, a) * AC(i - M, a) for a in range(n)) - Ah(s, i - M, j - M) - De(s, i - M, j - M) if j - M < M else 0) if i - M < M else (2 * Et(i - M - M, j) if j < M else 0 if j - M < M else At(i - M - M, j - M - M))
def Qxx(s: Nat, i: Nat, j: Nat) -> Real:
    return ((be(i) if i == j else 0) if i < NF else 0 if j < NF else Tg(s, i - NF, j - NF)) - sum(c2(s, i, a) * SY(s, j, i2(i, a)) for a in range(l2(i)))
assert all(psd(NX, lambda i, j: Qxx(s, i, j) + sum(XX(s, i, k) * YY(s, j, k) for k in range(nP + M))) for s in range(2))

# ---------- two-electron integrals: kernel 0 is 1/r, and kernel 1 is omega(r) ----------
def kw(s: Real, d: Real, v: Real) -> Real:
    return sqrt(s) * exp(-d / s) / rp + (d + s / 2) * v + (o0() + sum(oc(k) * kgn(og(k), s, d) for k in range(nO)))
def d4(i: Nat, j: Nat, k: Nat, l: Nat) -> Real:
    return sum((pC(i, j, a) - pC(k, l, a)) ** 2 for a in range(3))
def ew(i: Nat, j: Nat, k: Nat, l: Nat) -> Real:
    s = pS(i, j) + pS(k, l)
    d = d4(i, j, k, l)
    return ov(i, j) * ov(k, l) * kw(s, d, kcn(s, d))
def ui(u: Nat) -> Nat: ...
def uj(u: Nat) -> Nat: ...
def uo(i: Nat) -> Nat: ...
def jl(i: Nat) -> Nat: ...
def eo(u: Nat) -> Nat: ...
def qo(u: Nat) -> Nat: ...
def tk(t: Nat) -> Nat: ...
def tj(t: Nat) -> Nat: ...
def aw(i: Nat, j: Nat) -> Real: ...
NUU = sz(15)
MT = M * (M + 1) // 2
@table(n, n)
def lmt(i: Nat, j: Nat) -> Nat:
    return max(max(i, mi(i)), max(j, mi(j))) + 1
@table(n, n)
def trt(i: Nat, j: Nat) -> Nat:
    return tri(i, j)
def nz() -> Nat: ...
@table(M)
def cz(r: Nat) -> Nat:
    return nz() if r < M and ep(r) == -1 else 0
def bw(a: Nat, b: Nat) -> Real:
    return 1 if b < a else 1 / 2 if a == b else 0
@table(eo(NUU))
def eu(e: Nat) -> Nat:
    return 0 if e == 0 else eu(e - 1) + (1 if eo(eu(e - 1) + 1) <= e else 0)
@table(qo(NUU))
def qu(e: Nat) -> Nat:
    return 0 if e == 0 else qu(e - 1) + (1 if qo(qu(e - 1) + 1) <= e else 0)
@table(eo(NUU))
def EC(e: Nat) -> Real:
    return kcn(pS(ui(eu(e)), uj(eu(e))) + pS(tk(e - eo(eu(e))), tj(e - eo(eu(e)))), d4(ui(eu(e)), uj(eu(e)), tk(e - eo(eu(e))), tj(e - eo(eu(e)))))
def ei0(c: Nat, i: Nat, j: Nat, k: Nat, l: Nat, v: Real) -> Real:
    return bw(lmt(i, j), lmt(k, l)) * (ov(i, j) * ov(k, l) * (v if c == 0 else kw(pS(i, j) + pS(k, l), d4(i, j, k, l), v)))
@table(2, eo(NUU))
def EI(c: Nat, e: Nat) -> Real:
    return ei0(c, ui(eu(e)), uj(eu(e)), tk(e - eo(eu(e))), tj(e - eo(eu(e))), EC(e))
@table(2, qo(NUU), M)
def Q1(c: Nat, e: Nat, r: Nat) -> Real:
    o = eo(qu(e))
    k = e - qo(qu(e))
    z = cz(r)
    return sum(C(r, z + l) * EI(c, o + trt(k, z + l)) for l in range(lmt(ui(qu(e)), uj(qu(e))) - z))
@table(2, NUU, MT)
def Q2(c: Nat, u: Nat, t: Nat) -> Real:
    r = tk(t)
    s = tj(t)
    o = qo(u)
    z = cz(r)
    return aw(ui(u), uj(u)) * sum(C(r, z + k) * Q1(c, o + (z + k), s) for k in range(lmt(ui(u), uj(u)) - z))
@table(2, MT, M, n)
def Q3(c: Nat, t: Nat, q: Nat, i: Nat) -> Real:
    o = uo(i)
    z = cz(q)
    return sum(C(q, z + j) * Q2(c, o + (z + j), t) for j in range(jl(i) - z))
def Q5(c: Nat, t: Nat, p: Nat, q: Nat) -> Real:
    z = cz(p)
    return sum(C(p, z + i) * Q3(c, t, q, z + i) for i in range(n - z))
@table(2, MT, MT)
def Q4(c: Nat, t: Nat, v: Nat) -> Real:
    f = 1 + ep(tk(v)) * ep(tj(v)) * (ep(tk(t)) * ep(tj(t)))
    return 0 if f == 0 else f * (Q5(c, t, tk(v), tj(v)) + Q5(c, t, tj(v), tk(v)))
def V4(c: Nat, p: Nat, q: Nat, r: Nat, s: Nat) -> Real:
    return Q4(c, trt(q, s), trt(p, r)) + Q4(c, trt(p, r), trt(q, s))
def av(i: Nat, j: Nat) -> Real:
    return aw(i, j) if j < jl(i) else 0
assert M <= n and all(tk(trt(i, j)) == max(i, j) and tj(trt(i, j)) == min(i, j) and av(i, j) + av(j, i) + av(mi(i), mi(j)) + av(mi(j), mi(i)) == 1 for i in range(n) for j in range(n))
assert all(jl(i) <= n and all(ui(uo(i) + j) == i and uj(uo(i) + j) == j and all(qu(qo(uo(i) + j) + k) == uo(i) + j and all(eu(eo(uo(i) + j) + trt(k, l)) == uo(i) + j for l in range(lmt(i, j))) for k in range(lmt(i, j))) for j in range(jl(i))) for i in range(n))

# ---------- the pair inequality ----------
def ym(m: Nat, t: Nat) -> Real: ...
RT = sz(16)
@table(NT, n * (n + 1) // 2)
def TU(t: Nat, v: Nat) -> Real:
    return ew(oT + t, tk(v), oT + t, tj(v))
@table(RT, n, n)
def TY(m: Nat, i: Nat, j: Nat) -> Real:
    return sum(ym(m, t) * TU(t, trt(i, j)) for t in range(NT))
@table(RT, M, n)
def TZ(m: Nat, q: Nat, i: Nat) -> Real:
    return sum(C(q, j) * TY(m, i, j) for j in range(n))
@table(RT, M, M)
def U0(m: Nat, p: Nat, q: Nat) -> Real:
    return sum(C(p, i) * TZ(m, q, i) for i in range(n))
@table(RT, M, M)
def mm(m: Nat, p: Nat, q: Nat) -> Real:
    return sum(ym(m, t) * (Et(t, p) * Et(t, q)) for t in range(NT))
@table(M, M, RT)
def U1(p: Nat, q: Nat, m: Nat) -> Real:
    return U0(m, p, q) - sum(mm(m, r, s) * V4(1, r, s, p, q) for r in range(M) for s in range(M))
@table(NT, M)
def tp(t: Nat, p: Nat) -> Real:
    return sum(C(p, i) * ov(oT + t, i) for i in range(n))
@table(NT, NT)
def TT(t: Nat, u: Nat) -> Real:
    return ew(oT + t, oT + u, oT + t, oT + u) + 1.25 * (At(t, u) * (ov(oT + t, oT + u) + sum(Et(u, p) * tp(t, p) + Et(t, p) * (tp(u, p) + Et(u, p)) for p in range(M))))
@table(RT, NT)
def TV(m: Nat, t: Nat) -> Real:
    return sum(ym(m, u) * TT(t, u) for u in range(NT))
@table(RT, RT)
def TW(m: Nat, l: Nat) -> Real:
    return sum(ym(m, t) * TV(l, t) for t in range(NT)) - sum(mm(m, p, q) * U0(l, p, q) for p in range(M) for q in range(M)) - sum(mm(l, p, q) * U1(p, q, m) for p in range(M) for q in range(M))
def bn(b: Nat) -> Nat: ...
def bsg(b: Nat) -> Real: ...
def bo(b: Nat) -> Nat: ...
def pa(b: Nat, i: Nat) -> Nat: ...
def qa(b: Nat, i: Nat) -> Nat: ...
def ii(b: Nat, p: Nat, q: Nat) -> Nat: ...
def bu(b: Nat, p: Nat, q: Nat) -> Real: ...
def bv(b: Nat, p: Nat, q: Nat) -> Real: ...
def Yt(i: Nat, m: Nat) -> Real: ...
def Wd8(k: Nat, e: Nat) -> Nat: ...
def Wd(e: Nat) -> Nat:
    return Wd8(0, e) + 256 * (Wd8(1, e) + 256 * (Wd8(2, e) + 256 * Wd8(3, e)))
def Wsh(b: Nat, i: Nat) -> Nat: ...
def Rm(b: Nat, i: Nat) -> Real: ...
def dl(p: Nat, q: Nat, r: Nat, s: Nat, x: Real) -> Real:
    return x if p == r and q == s else 0
assert all(ii(b, p, q) < bn(b) for b in range(4) for p in range(M) for q in range(M))
assert all(pa(b, i) < M and qa(b, i) < M and all((bu(b, p, q) if ii(b, p, q) == i else 0) == dl(p, q, pa(b, i), qa(b, i), 1) + dl(p, q, qa(b, i), pa(b, i), bsg(b)) for p in range(M) for q in range(M)) for b in range(4) for i in range(bn(b)))
assert all(sum(bu(b, p, q) * bv(b, r, s) if ii(b, r, s) == ii(b, p, q) else 0 for b in range(4)) == dl(r, s, p, q, 1) for p in range(M) for q in range(M) for r in range(M) for s in range(M))
@table(4, bn(0), RT)
def UY(b: Nat, i: Nat, m: Nat) -> Real:
    return 2 * (U1(pa(b, i), qa(b, i), m) + bsg(b) * U1(qa(b, i), pa(b, i), m)) + sum(TW(m, l) * (Yt(i, l) if b == 0 else 0) for l in range(RT))
def RE(b: Nat, i: Nat, c: Nat, j: Nat) -> Real:
    return V4(1, pa(b, i), qa(b, i), pa(c, j), qa(c, j)) + bsg(c) * V4(1, pa(b, i), qa(b, i), qa(c, j), pa(c, j)) + bsg(b) * (V4(1, qa(b, i), pa(b, i), pa(c, j), qa(c, j)) + bsg(c) * V4(1, qa(b, i), pa(b, i), qa(c, j), pa(c, j))) + (sum(Yt(i, m) * UY(c, j, m) for m in range(RT)) if b == 0 else 0)
@table(4, bn(0), bn(0))
def RN0(b: Nat, i: Nat, j: Nat) -> Nat:
    return fl(((RE(b, i, b, j) + RE(b, j, b, i)) / 2 + (Rm(b, i) if i == j else 0)) * 16777216 + 17179869184.499, 35, 0) if i < bn(b) and j <= i else 0
@table(4, bn(0), bn(0))
def RNN(b: Nat, i: Nat, j: Nat) -> Nat:
    return RN0(b, max(i, j), min(i, j))
@table(4, bn(0), bn(0))
def WN(b: Nat, i: Nat, j: Nat) -> Nat:
    z = Wd(bo(b) + tri(i, j)) if max(i, j) < bn(b) else 0
    return 17179869184 + z // 2 * pw(Wsh(b, i) + Wsh(b, j)) if z % 2 == 0 else 17179869184 - (z // 2 + 1) * pw(Wsh(b, i) + Wsh(b, j))
def Rp(b: Nat, i: Nat, j: Nat) -> Real:
    return (real(RNN(b, j, i)) - 17179869184) / 16777216
def Wp(b: Nat, i: Nat, j: Nat) -> Real:
    return (real(WN(b, i, j)) - 17179869184) / 16777216
def mp(x: Nat, y: Nat) -> Nat:
    return (x - 17179869184) * (y - 17179869184) + (17179869184 - x) * (17179869184 - y)
def mn(x: Nat, y: Nat) -> Nat:
    return (x - 17179869184) * (17179869184 - y) + (17179869184 - x) * (y - 17179869184)
def WR(b: Nat, i: Nat, j: Nat) -> Real:
    return (real(sum(mp(WN(b, i, k), RNN(b, j, k)) for k in range(bn(b)))) - sum(mn(WN(b, i, k), RNN(b, j, k)) for k in range(bn(b)))) / 281474976710656
eB = real(sum(bn(b) for b in range(4))) * 0.000000001
assert all(psd(bn(b), lambda i, j: Rp(b, i, j) - RE(b, i, b, j) - (eB if i == j else 0)) and all(b == c or all(abs(RE(b, i, c, j)) <= 0.000000001 for i in range(bn(b)) for j in range(bn(c))) for c in range(4)) for b in range(4))
assert all(psd(bn(b) + bn(b), lambda i, j: (Wp(b, i, j) if j < bn(b) else -2 * WR(b, i, j - bn(b))) if i < bn(b) else (0 if j < bn(b) else Rp(b, i - bn(b), j - bn(b)))) for b in range(4))

# ---------- integer two-body operators: 0 is the lower Hamiltonian, 1 + s the observable and 3 + s the exact Hamiltonian ----------
@table(M, n)
def hC(q: Nat, i: Nat) -> Real:
    return sum(C(q, j) * (kin(i, j) - sum(zn(A) * vn(A, i, j) for A in range(3))) for j in range(n))
@table(6, M, M)
def h1(c: Nat, p: Nat, q: Nat) -> Real:
    return hl(p, q) if c == 0 else Ah(c - 1, p, q) if c < 3 else sum(C(p, i) * hC(q, i) for i in range(n)) - Dd(c - 3, p, q)
def lf(c: Nat, p: Nat, q: Nat, r: Nat, s: Nat) -> Real:
    return ((h1(c, p, r) if q == s else 0) + (h1(c, q, s) if p == r else 0)) / 4
def W4(p: Nat, q: Nat, r: Nat, s: Nat) -> Real:
    return sum(0 if bu(b, p, q) == 0 or bu(b, r, s) == 0 else bu(b, p, q) * Wp(b, ii(b, p, q), ii(b, r, s)) * bu(b, r, s) for b in range(4))
def KX(c: Nat, p: Nat, q: Nat, r: Nat, s: Nat) -> Real:
    return W4(p, q, r, s) + lf(c, p, q, r, s) if c == 0 else lf(c, p, q, r, s) if c < 3 else V4(0, p, q, r, s) + lf(c, p, q, r, s)
def par(p: Nat) -> Nat: ...
@table(6, MT, M, M)
def K0(c: Nat, t: Nat, r: Nat, s: Nat) -> Nat:
    p = tk(t)
    q = tj(t)
    return 137438953472 if tri(r, s) > t or (par(p) + par(q) + par(r) + par(s)) % 2 == 1 or ((c == 1 or c == 2) and p != r and q != s) else fl(KX(c, p, q, r, s) * 134217728 + 137438953472.499, 38, 0)
def K1(c: Nat, p: Nat, q: Nat, r: Nat, s: Nat) -> Nat:
    return K0(c, tri(p, q), r, s) if q < p or (p == q and s <= r) else K0(c, tri(p, q), s, r)
def K2(c: Nat, a: Nat, b: Nat) -> Nat:
    return K1(c, a // M, a % M, b // M, b % M) if tri(b // M, b % M) <= tri(a // M, a % M) else K1(c, b // M, b % M, a // M, a % M)
MM = M * M
@table(6 * MM * MM)
def KF(e: Nat) -> Nat:
    return K2(e // (MM * MM), e // MM % MM, e % MM)
def KN(c: Nat, a: Nat, b: Nat) -> Nat:
    return KF((c * MM + a) * MM + b)
def KR(c: Nat, p: Nat, q: Nat, r: Nat, s: Nat) -> Real:
    return (real(KN(c, p * M + q, r * M + s)) - 137438953472) / 134217728
assert all(KN(c, p * M + q, r * M + s) <= 274877906944 and KN(c, p * M + q, r * M + s) == KN(c, r * M + s, p * M + q) and KN(c, p * M + q, r * M + s) == KN(c, q * M + p, s * M + r) and (KR(c, p, q, r, s) == KX(c, p, q, r, s) if c < 3 else abs(KR(c, p, q, r, s) - KX(c, p, q, r, s)) <= 0.0000000038) for c in range(6) for p in range(M) for q in range(M) for r in range(M) for s in range(M))
CG = EN + 10 * (real(M) * M * 0.0000000038)

# ---------- the semidefinite certificates ----------
def bN(p: Nat) -> Nat: ...
def gi(p: Nat, q: Nat) -> Nat: ...
def gb(p: Nat, q: Nat) -> Nat: ...
def gz(b: Nat) -> Nat: ...
def Zr(b: Nat) -> Nat: ...
def Zd8(k: Nat, s: Nat, t: Nat, b: Nat, r: Nat, i: Nat) -> Nat: ...
@table(8 * gz(0) * Zr(0))
def ZL(e: Nat) -> Nat:
    w = e // (gz(0) * Zr(0))
    z = sum(pw(8 * k) * Zd8(k, w // 4, w // 2 % 2, w % 2, e % Zr(0), e // Zr(0) % gz(0)) for k in range(3))
    return 17179869184 + z // 2 if z % 2 == 0 else 17179869183 - z // 2
def Zt(x: Nat, y: Nat) -> Nat:
    return 1125899906842624 + mp(x, y) - mn(x, y)
@table(8, gz(0), gz(0))
def ZN(w: Nat, i: Nat, j: Nat) -> Nat:
    a = (w * gz(0) + i) * Zr(0)
    b = (w * gz(0) + j) * Zr(0)
    return sum(Zt(ZL(a + r), ZL(b + r)) for r in range(Zr(w % 2))) + (1 if i == j else 0) - 1125899906842624 * (Zr(w % 2) - 1) if j <= i and i < gz(w % 2) else 0
Zu = 1 / 274877906944
def zq(s: Nat) -> Real: ...
bO = sz(17)
bQ = sz(18) / 256
bZ = sz(19)
bG = sz(20)
def bb(p: Nat) -> Real:
    return (real(bN(p)) - bO) / 256
def Zm(s: Nat, t: Nat, b: Nat, i: Nat, j: Nat) -> Real:
    return (real(ZN(4 * s + 2 * t + b, max(i, j), min(i, j))) - 1125899906842624) * Zu
def ZZ(s: Nat, t: Nat, b: Nat, i: Nat, c: Nat, j: Nat) -> Real:
    return Zm(s, t, b, i, j) if b == c and b < 2 else 0
def Z4(s: Nat, t: Nat, p: Nat, q: Nat, r: Nat, u: Nat) -> Real:
    return ZZ(s, t, gb(p, q), gi(p, q), gb(r, u), gi(r, u))
@table(2, M, M)
def ZB(s: Nat, p: Nat, q: Nat) -> Real:
    return (hk(s, p, q) + Ah(s, p, q) - (bb(p) - bQ if p == q else 0) - sum(Z4(s, 0, r, p, r, q) + 1.5 * Z4(s, 1, r, p, r, q) for r in range(M)) - (ZZ(s, 0, gb(p, q), gi(p, q), 0, 0) + ZZ(s, 0, 0, 0, gb(p, q), gi(p, q))) + (8 * zq(s) if p == q else 0)) / 4
def ZD(s: Nat, p: Nat, q: Nat, r: Nat, u: Nat) -> Real:
    return Z4(s, 0, r, p, q, u) - 0.5 * Z4(s, 1, r, p, q, u) - Z4(s, 1, u, p, q, r) + ((zq(s) if p == r else 0) - ZB(s, p, r) if q == u else 0)
def SL(s: Nat, p: Nat, q: Nat, r: Nat, u: Nat) -> Real:
    return W4(p, q, r, u) - (ZD(s, p, q, r, u) + ZD(s, q, p, u, r))
def SE(s: Nat, b: Nat, i: Nat, c: Nat, j: Nat) -> Real:
    return SL(s, pa(b, i), qa(b, i), pa(c, j), qa(c, j)) + bsg(c) * SL(s, pa(b, i), qa(b, i), qa(c, j), pa(c, j)) + bsg(b) * (SL(s, qa(b, i), pa(b, i), pa(c, j), qa(c, j)) + bsg(c) * SL(s, qa(b, i), pa(b, i), qa(c, j), pa(c, j)))
assert 0 < gz(0) and all(2 <= gb(p, q) or gi(p, q) < gz(gb(p, q)) for p in range(M) for q in range(M))
assert all(0 <= zq(s) and psd(M, lambda p, q: ZB(s, p, q)) and all(psd(gz(b), lambda i, j: Zm(s, t, b, i, j)) for t in range(2) for b in range(2)) for s in range(2))
assert all(psd(bn(b), lambda i, j: SE(s, b, i, b, j) - (eB if i == j else 0)) and all(b == c or all(abs(SE(s, b, i, c, j)) <= 0.000000001 for i in range(bn(b)) for j in range(bn(c))) for c in range(4)) for s in range(2) for b in range(4))
def bnd(s: Nat) -> Real:
    return 2.199301 if s == 0 else 2.413999
def Ev(v: Nat) -> Real: ...
NE = sz(21)
def bt(s: Nat) -> Real:
    return C0 - 5 * kap(s) - (ZZ(s, 0, 0, 0, 0, 0) + 20 * zq(s))
# For bound s and energy interval i, the two certificates are mixed with weights mix and 1 - mix.
def mix(s: Nat, i: Nat) -> Real: ...
def lme(t: Real) -> Real:
    return t * lam(0) + (1 - t) * lam(1)
def mar(t: Real, a: Real) -> Real:
    return t * bt(0) + (1 - t) * bt(1) - lme(t) * a - Ev(NE)
assert 0 < NE and all(0 < lme(mix(0, i)) and lme(mix(1, i)) < 0 for i in range(NE)) and Ev(0) <= Ev(NE) - bG / 256 and all(0 <= mix(s, i) and mix(s, i) <= 1 and 0 <= mar(mix(s, i), bnd(s)) + (sum(2 * min(bb(p), 0) for p in range(M)) - 4 * bQ) and 5 * (bO / 256 + bQ) - bZ / 256 <= mar(mix(s, i), bnd(s)) for s in range(2) for i in range(NE))

# ---------- configuration interaction ----------
def t3(p: Nat, q: Nat, r: Nat) -> Nat: ...
def ro(t: Nat) -> Nat: ...
def rk(e: Nat) -> Nat: ...
def xd8(k: Nat, a: Nat, d: Nat) -> Nat: ...
def xd(a: Nat, d: Nat) -> Nat:
    return xd8(0, a, d) + 256 * (xd8(1, a, d) + 256 * xd8(2, a, d))
def xs(a: Nat) -> Nat: ...
def dt(i: Nat, d: Nat) -> Nat: ...
def df(k: Nat) -> Nat: ...
def Lnf(t: Nat) -> Nat: ...
@table(M * M)
def pcl(a: Nat) -> Nat:
    return (par(a // M) + par(a % M)) % 2
def key(k: Nat, x: Nat, y: Nat, z: Nat, c: Nat) -> Nat:
    return (((k * M + x) * M + y) * M + z) * 2 + c
NK = 6 * M * M * M
def Ld8(k: Nat, e: Nat) -> Nat: ...
def Ld(e: Nat) -> Nat:
    return Ld8(0, e) + 256 * Ld8(1, e)
ND = sz(22)
NV = sz(23)
NL = sz(24)
@table(sz(25), MT)
def idt(t: Nat, u: Nat) -> Nat:
    return sum(ro(t) + e + 1 if rk(ro(t) + e) == u else 0 for e in range(ro(t + 1) - ro(t)))
def idd(a: Nat, b: Nat, c: Nat, d: Nat, e: Nat) -> Nat:
    return idt(t3(a, b, c), trt(d, e))
def s2(p: Nat, q: Nat) -> Real:
    return 1 if p < q else -1 if q < p else 0
def sg(a: Nat, b: Nat, c: Nat, d: Nat, e: Nat) -> Real:
    return s2(a, b) * s2(a, c) * s2(b, c) * s2(d, e)
@table(NV, ND + 1)
def xp(a: Nat, d: Nat) -> Nat:
    return 0 if d == 0 else xd(a, d - 1) // 2 * xs(a) if xd(a, d - 1) % 2 == 0 else 0
@table(NV, ND + 1)
def xn(a: Nat, d: Nat) -> Nat:
    return 0 if d == 0 else (xd(a, d - 1) // 2 + 1) * xs(a) if xd(a, d - 1) % 2 == 1 else 0
@table(NV, ND + 1)
def xv(a: Nat, d: Nat) -> Real:
    return (real(xp(a, d)) - xn(a, d)) / 1048576
@table(NK + 1)
def Lf(t: Nat) -> Nat:
    return 0 if t == 0 else Lf(t - 1) + Lnf(t - 1)
def Lb(e: Nat, k: Nat, a: Nat) -> Nat:
    return a if k == 0 else Lb(e, k - 1, a + pw(k - 1) if Lf(min(a + pw(k - 1), NK)) <= e else a)
@table(NL)
def Ll(e: Nat) -> Nat:
    return Ld(0) if e == 0 else (Ll(e - 1) + Ld(e)) % (M * M)
def idk(k: Nat, x: Nat, y: Nat, z: Nat, r: Nat, s: Nat) -> Nat:
    return idd(r, s, x, y, z) if k == 0 else idd(x, y, r, s, z) if k == 1 else idd(x, y, z, r, s)
def sgk(k: Nat, x: Nat, y: Nat, z: Nat, r: Nat, s: Nat) -> Real:
    return sg(r, s, x, y, z) if k == 0 else sg(x, y, r, s, z) if k == 1 else sg(x, y, z, r, s)
@table(NL, 2)
def Li(e: Nat, w: Nat) -> Nat:
    t = Lb(e, 22, 0) // 2
    return idk(t // (M * M * M), t // (M * M) % M, t // M % M, t % M, Ll(e) // M, Ll(e) % M) if w == 0 else 0 if 0 < sgk(t // (M * M * M), t // (M * M) % M, t // M % M, t % M, Ll(e) // M, Ll(e) % M) else 1

def vp(a: Nat, e: Nat) -> Nat:
    return xp(a, Li(e, 0)) if Li(e, 1) == 0 else xn(a, Li(e, 0))

def vm(a: Nat, e: Nat) -> Nat:
    return xn(a, Li(e, 0)) if Li(e, 1) == 0 else xp(a, Li(e, 0))
assert all(t3(p, q, r) == t3(q, p, r) and t3(p, q, r) == t3(p, r, q) for p in range(M) for q in range(M) for r in range(M))
@table(NV * NL)
def pk(e: Nat) -> Nat:
    return Ll(e % NL) + 8192 * (vp(e // NL, e % NL) + 33554432 * vm(e // NL, e % NL))
assert all(not (y < z if k == 0 else x < y if k == 1 else x < y and y < z) or all(all(Lf(key(k, x, y, z, c)) + t < NL and Li(Lf(key(k, x, y, z, c)) + t, 0) == idk(k, x, y, z, Ll(Lf(key(k, x, y, z, c)) + t) // M, Ll(Lf(key(k, x, y, z, c)) + t) % M) and (1 if Li(Lf(key(k, x, y, z, c)) + t, 1) == 0 else -1) == sgk(k, x, y, z, Ll(Lf(key(k, x, y, z, c)) + t) // M, Ll(Lf(key(k, x, y, z, c)) + t) % M) for t in range(Lnf(key(k, x, y, z, c)))) and all(pcl(r * M + s) != c or idk(k, x, y, z, r, s) == 0 or sum(1 if Ll(Lf(key(k, x, y, z, c)) + t) == r * M + s else 0 for t in range(Lnf(key(k, x, y, z, c)))) == 1 for r in range(M) for s in range(M)) for c in range(2)) for k in range(3) for z in range(M) for x in range(M) for y in range(M))
def Bn(a: Nat, b: Nat, c: Nat, d: Nat, e: Nat) -> Nat:
    return bN(a) + bN(b) + bN(c) + bN(d) + bN(e)
def Bd(d: Nat) -> Nat:
    return Bn(dt(0, d), dt(1, d), dt(2, d), dt(3, d), dt(4, d))
assert all(dt(0, d) < dt(1, d) and dt(1, d) < dt(2, d) and dt(2, d) < M and dt(3, d) < dt(4, d) and dt(4, d) < M and idd(dt(0, d), dt(1, d), dt(2, d), dt(3, d), dt(4, d)) == d + 1 and bZ <= Bd(d) + bG and (bZ < Bd(d) or d == df(0) or d == df(1) or d == df(2) or d == df(3)) for d in range(ND))
assert all(bZ < Bn(a, b, c, d, e) if idd(a, b, c, d, e) == 0 else idd(a, b, c, d, e) - 1 < ND and dt(0, idd(a, b, c, d, e) - 1) == a and dt(1, idd(a, b, c, d, e) - 1) == b and dt(2, idd(a, b, c, d, e) - 1) == c and dt(3, idd(a, b, c, d, e) - 1) == d and dt(4, idd(a, b, c, d, e) - 1) == e for c in range(M) for b in range(c) for a in range(b) for e in range(M) for d in range(e))
assert 4 <= NV and all(df(k) < ND and all(xv(a, df(k) + 1) == (real(1) if a == k else 0) for a in range(4)) for k in range(4))
@table(NV, NK)
def Fs(v: Nat, w: Nat) -> Nat:
    return 137438953472 * sum(vp(v, Lf(w) + t) + vm(v, Lf(w) + t) for t in range(Lnf(w)))
def tm(b: Nat, x: Nat) -> Nat:
    k = KF(b + x % 8192)
    return k * (x // 8192 % 33554432) + (274877906944 - k) * (x // 274877906944)
def Fq(b: Nat, l: Nat, m: Nat) -> Nat:
    return sum(tm(b, pk(l + t)) for t in range(m))
def Fr(o: Nat, v: Nat, w: Nat, a: Nat) -> Nat:
    return 0 if Fs(v, w) == 0 else Fq((o * MM + a) * MM, v * NL + Lf(w), Lnf(w))
def Fp(o: Nat, v: Nat, k: Nat, x: Nat, y: Nat, z: Nat, p: Nat, q: Nat) -> Nat:
    return Fr(o, v, key(k, x, y, z, pcl(p * M + q)), p * M + q)
def Fn(v: Nat, k: Nat, x: Nat, y: Nat, z: Nat, p: Nat, q: Nat) -> Nat:
    return Fs(v, key(k, x, y, z, pcl(p * M + q)))
def Pp(o: Nat, v: Nat, a: Nat, b: Nat, c: Nat, d: Nat, e: Nat) -> Nat:
    return Fp(o, v, 0, c, d, e, a, b) + Fn(v, 0, b, d, e, a, c) + Fp(o, v, 1, b, c, e, a, d) + Fn(v, 1, b, c, d, a, e) + Fp(o, v, 0, a, d, e, b, c) + Fn(v, 1, a, c, e, b, d) + Fp(o, v, 1, a, c, d, b, e) + Fp(o, v, 1, a, b, e, c, d) + Fn(v, 1, a, b, d, c, e) + Fp(o, v, 2, a, b, c, d, e)
def Pn(o: Nat, v: Nat, a: Nat, b: Nat, c: Nat, d: Nat, e: Nat) -> Nat:
    return Fn(v, 0, c, d, e, a, b) + Fp(o, v, 0, b, d, e, a, c) + Fn(v, 1, b, c, e, a, d) + Fp(o, v, 1, b, c, d, a, e) + Fn(v, 0, a, d, e, b, c) + Fp(o, v, 1, a, c, e, b, d) + Fn(v, 1, a, c, d, b, e) + Fn(v, 1, a, b, e, c, d) + Fp(o, v, 1, a, b, d, c, e) + Fn(v, 2, a, b, c, d, e)
def sqq(p: Nat, q: Nat, w: Nat) -> Nat:
    x = ((p - q) + (q - p)) // 1048576 + 1
    return x * x // w + 1
def pis(s: Nat, i: Nat, t: Nat, v: Nat) -> Real: ...
def need(o: Nat, v: Nat) -> Nat: ...
def sq5(o: Nat, v: Nat, a: Nat, b: Nat, c: Nat, d: Nat, e: Nat) -> Nat:
    z0 = key(0, c, d, e, pcl(a * M + b))
    y0 = Fs(v, z0)
    z1 = key(0, b, d, e, pcl(a * M + c))
    y1 = Fs(v, z1)
    z2 = key(1, b, c, e, pcl(a * M + d))
    y2 = Fs(v, z2)
    z3 = key(1, b, c, d, pcl(a * M + e))
    y3 = Fs(v, z3)
    z4 = key(0, a, d, e, pcl(b * M + c))
    y4 = Fs(v, z4)
    z5 = key(1, a, c, e, pcl(b * M + d))
    y5 = Fs(v, z5)
    z6 = key(1, a, c, d, pcl(b * M + e))
    y6 = Fs(v, z6)
    z7 = key(1, a, b, e, pcl(c * M + d))
    y7 = Fs(v, z7)
    z8 = key(1, a, b, d, pcl(c * M + e))
    y8 = Fs(v, z8)
    z9 = key(2, a, b, c, pcl(d * M + e))
    y9 = Fs(v, z9)
    return sqq((0 if y0 == 0 else Fq((o * MM + (a * M + b)) * MM, v * NL + Lf(z0), Lnf(z0))) + y1 + (0 if y2 == 0 else Fq((o * MM + (a * M + d)) * MM, v * NL + Lf(z2), Lnf(z2))) + y3 + (0 if y4 == 0 else Fq((o * MM + (b * M + c)) * MM, v * NL + Lf(z4), Lnf(z4))) + y5 + (0 if y6 == 0 else Fq((o * MM + (b * M + e)) * MM, v * NL + Lf(z6), Lnf(z6))) + (0 if y7 == 0 else Fq((o * MM + (c * M + d)) * MM, v * NL + Lf(z7), Lnf(z7))) + y8 + (0 if y9 == 0 else Fq((o * MM + (d * M + e)) * MM, v * NL + Lf(z9), Lnf(z9))), y0 + (0 if y1 == 0 else Fq((o * MM + (a * M + c)) * MM, v * NL + Lf(z1), Lnf(z1))) + y2 + (0 if y3 == 0 else Fq((o * MM + (a * M + e)) * MM, v * NL + Lf(z3), Lnf(z3))) + y4 + (0 if y5 == 0 else Fq((o * MM + (b * M + d)) * MM, v * NL + Lf(z5), Lnf(z5))) + y6 + y7 + (0 if y8 == 0 else Fq((o * MM + (c * M + e)) * MM, v * NL + Lf(z8), Lnf(z8))) + y9, Bn(a, b, c, d, e) - bZ)
@table(3, NV, M)
def OF0(o: Nat, v: Nat, c: Nat) -> Nat:
    return sum(sq5(o, v, a, b, c, d, e) if idd(a, b, c, d, e) == 0 else 0 for b in range(c) for a in range(b) for e in range(M) for d in range(e)) if need(o, v) == 1 else 0
@table(3, NV)
def OFF(o: Nat, v: Nat) -> Real:
    return sum(OF0(o, v, c) for c in range(M)) / 70368744177664
@table(6, NV, ND)
def VV(o: Nat, v: Nat, d: Nat) -> Real:
    return (real(Pp(o, v, dt(0, d), dt(1, d), dt(2, d), dt(3, d), dt(4, d))) - Pn(o, v, dt(0, d), dt(1, d), dt(2, d), dt(3, d), dt(4, d))) / 140737488355328
def xm(s: Nat, i: Nat, k: Nat, v: Nat) -> Real: ...
@table(ND)
def iw(d: Nat) -> Real:
    return 256 / (real(Bd(d)) - bZ) if bZ < Bd(d) else 0
@table(2, NE, 4, ND, 3)
def XI(s: Nat, i: Nat, k: Nat, d: Nat, w: Nat) -> Real:
    return sum(xm(s, i, k, v) * (xv(v, d + 1) if w == 0 else VV(0, v, d) if w == 1 else mix(s, i) * VV(3, v, d) + (1 - mix(s, i)) * VV(4, v, d)) for v in range(NV))
def FM(s: Nat, i: Nat, E: Real, k: Nat, l: Nat) -> Real:
    c = C0 - E
    g = CG - E
    t = mix(s, i)
    u = 1 - t
    h = C0 - E - lme(t) * bnd(s)
    def lz(a: Nat, d: Nat) -> Real:
        return VV(0, a, d) + t * VV(1, a, d) + u * VV(2, a, d) + h * xv(a, d + 1)
    def lx(a: Nat, d: Nat) -> Real:
        return XI(s, i, a, d, 1) + c * XI(s, i, a, d, 0)
    def term(d: Nat) -> Real:
        z = lz(k, d)
        x = lx(k, d)
        return (z - 2 * x) * xv(l, d + 1) + (x - 1.000001 * (XI(s, i, k, d, 2) + g * XI(s, i, k, d, 0))) * XI(s, i, l, d, 0) - iw(d) * (z - x) * (lz(l, d) - lx(l, d))
    return sum(term(d) for d in range(ND)) - sum(OFF(0, v) / pis(s, i, 0, v) * ((real(1) if v == k else 0) - xm(s, i, k, v)) * ((real(1) if v == l else 0) - xm(s, i, l, v)) for v in range(NV)) - (t ** 2 * OFF(1, k) / pis(s, i, 1, k) + u ** 2 * OFF(2, k) / pis(s, i, 2, k) if k == l else 0)
assert all(all(need(0, v) == 1 and 0 < pis(s, i, 0, v) for v in range(NV)) and all((need(1, k) == 1 and 0 < pis(s, i, 1, k)) and need(2, k) == 1 and 0 < pis(s, i, 2, k) for k in range(4)) and sum(pis(s, i, 0, v) for v in range(NV)) + (sum(pis(s, i, 1, k) for k in range(4)) + sum(pis(s, i, 2, k) for k in range(4))) <= 1 for s in range(2) for i in range(NE))
assert sum(xv(0, d + 1) * (VV(5, 0, d) + (CG - Ev(NE)) * xv(0, d + 1)) for d in range(ND)) < 0 and all(Dd(2, p, q) == 0 for p in range(M) for q in range(M))
assert all(psd(4, lambda k, l: FM(s, i, Ev(i), k, l)) and psd(4, lambda k, l: FM(s, i, Ev(i + 1), k, l)) for s in range(2) for i in range(NE))
assert all(Ev(i) <= Ev(NE) for i in range(NE + 1))
assert all(Ll(e) < M * M and pk(v * NL + e) % 8192 == Ll(e) and pk(v * NL + e) // 8192 % 33554432 == vp(v, e) and pk(v * NL + e) // 274877906944 == vm(v, e) for v in range(NV) for e in range(NL))
assert all(pcl(r * M + s) == pcl(p * M + q) or KN(c, p * M + q, r * M + s) == 137438953472 for c in range(6) for p in range(M) for q in range(M) for r in range(M) for s in range(M))
assert NH == 12 * (NH // 12)
assert all(gc(oU + u, 2) == 0 for u in range(NU)) and all(mj(mj(m)) == m and l1(mj(m)) == l1(m) and gl(ix(mj(m))) == gl(ix(m)) and (mj(m) == m or gc(ix(mj(m)), 0) == gc(ix(m), 0)) and (mj(m) == m or gc(ix(mj(m)), 1) == gc(ix(m), 1)) and gc(ix(mj(m)), 2) == -gc(ix(m), 2) for m in range(N1))
assert all(i < n and mi(i) == i for i in range(nz()))
def mh(j: Nat) -> Nat:
    return mj(2 * nP + oU + j) - (2 * nP + oU)
assert all(mh(j) < NH and mh(mh(j)) == j and gl(oU + mh(j)) == gl(oU + j) and (mh(j) == j or gc(oU + mh(j), 0) == gc(oU + j, 0)) and (mh(j) == j or gc(oU + mh(j), 1) == gc(oU + j, 1)) and gc(oU + mh(j), 2) == -gc(oU + j, 2) and am1(mh(j)) * gh(oU + j) * 16777216 <= real(ap(j)) - an(j) and am2(mh(j)) * gh(oU + j) * 16777216 <= aq(j) for j in range(NH))
```

The certificate's arrays, by value or by size: gl: 2732; gd: 2732 × 3; gn: 2732; cu: 3 × 61; cu0: 3 × 3; lal = [-0.0018627654747712544, 0.0028999599344805903, 0.0028999599344805903]; ltw = [2e-06, 1e-05, 1e-05]; lte = [0.003, 0.004, 0.004]; wc = [663.0928741104437, 7842.07265193728, 341686.7238359594]; ws = [121.70035742643934, 1049.3815460057076, 23717.973998575002]; w0 = 0.006; oc = [0.01254324105811823, -75.69643349672332, 266.4329183627496, -570.2388638613038, 981.2552904230902, -753.6310050311986]; ogd: 6; o0 = 151.86556036834213; ogr: 3914; bl: 1955; lev = 0.09043391387083259; th = 0.2851470045089722; nx: 4396; na: 4396; nv: 4396; nb = [1, 11, 4]; br: 3 × 12; bs: 3 × 11 × 4; bm: 3 × 11 × 4; Cd: 72 × 136; mi: 136; ep: 72; par: 72; lam = [0.235, -0.35]; kap = [0.08653707259047323, 0.5245370725904732]; sIc = [6.7345932060911695e-06, 0.00015051154934366415, 0.0015489360484864246, 0.011256585937035393, 0.06525317425770501]; sIt = [0.0, 5.118636737606101e-05, 0.0008258896827944375, 0.007265577955909205, 0.04849000105139406]; nA = [3, 4]; sAc: 2 × 8; sAt: 2 × 8; sAu: 2 × 8; mg: 2 × 2601; XT: 2 × 251 × 251; XF: 2 × 2648 × 251; XP: 2 × 144 × 251; XS: 2 × 2648; hl: 72 × 72; Ah: 2 × 72 × 72; Dd: 3 × 72 × 72; Et: 549 × 72; Atd: 150975; jl: 136; uo: 137; ui: 5917; uj: 5917; aw: 136 × 136; eo: 5918; qo: 5918; tk: 9316; tj: 9316; ym: 20 × 549; pa: 4 × 1557; qa: 4 × 1557; Wsh: 4 × 1557; ii: 4 × 72 × 72; bu: 4 × 72 × 72; bv: 4 × 72 × 72; Rm: 4 × 1557; Yt: 1557 × 20; bn = [1557, 1071, 1485, 1071]; bsg = [1.0, 1.0, -1.0, -1.0]; bo = [0, 1212903, 1786959, 2890314, 3464370]; Wd8: 4 × 3464370; sz: 26; Zd8: 3 × 2 × 2 × 2 × 400 × 1678; Zr = [400, 283]; zq = [0.11426031020726606, 0.11079599520101534]; gi: 72 × 72; gb: 72 × 72; gz = [1678, 1092]; bN: 72; Ev: 9; xm: 2 × 8 × 4 × 10; mix = [[1.0, 1.0, 1.0, 1.0, 0.9375, 0.875, 0.8125, 0.75], [0.0, 0.0, 0.0, 0.0, 0.0, 0.0, 0.0, 0.0]]; ….

## Proof

Comments that start with `-->` or `/->` are Lean's own output: what is new in the first goal and its hypotheses before the next tactic, apart from very long entries. In them, … is a subterm that hasn't changed since that goal or hypothesis was last shown.

```lean
-- Left out here: 39 repetitive declarations (f0, f1, f2, …, f38).
theorem Pf.f39 (h : Facts) : (Numerics.«NH» = ((12 : ℕ) * (Numerics.«NH» / (12 : ℕ)))) := h.2.2.2.2.2.2.2.2.2.2.2.2.2.2.2.2.2.2.2.2.2.2.2.2.2.2.2.2.2.2.2.2.2.2.2.2.2.2.2.1

-- Left out here: 10 repetitive declarations (f40, f41, f42, …, usum).
noncomputable section
namespace Pf
open MeasureTheory Real SchwartzMap Filter Topology
section
variable {α : Type*} [MeasureSpace α] {f g : α → ℝ} {a b : ℝ}
lemma HI.cg (h : HI f a) (k : ∀ x, f x = g x) (e : a = b) : HI g b := by
  rw [← funext k, ← e]; exact h
lemma HI.lea (h : HI f a) (k : HI g b) (l : ∀ᵐ x, f x ≤ g x) : a ≤ b := by
  rw [← h.2, ← k.2]; exact integral_mono_ae h.1 k.1 l
lemma HI.le (h : HI f a) (k : HI g b) (l : ∀ x, f x ≤ g x) : a ≤ b := h.lea k (.of_forall l)
lemma HI.eq (h : HI f a) (k : HI g b) (l : ∀ x, f x = g x) : a = b := (h.cg l rfl).2.symm.trans k.2
lemma HI.nn (h : HI f a) (l : ∀ x, 0 ≤ f x) : 0 ≤ a := h.2 ▸ integral_nonneg l
end

lemma exists_cut : ∃ h : 𝓢(ℝ, ℝ), ∀ t, 0 ≤ t → h t = exp (-t) := …  -- left out, as it's proved elsewhere

section
variable {E : Type*} [NormedAddCommGroup E] [NormedSpace ℝ E]
lemma exists_exp (q : E → ℝ) (hq : q.HasTemperateGrowth) (h0 : ∀ x, 0 ≤ q x) (C : ℝ)
    (h : ∀ x, ‖x‖ ≤ C * (1 + q x)) : ∃ f : 𝓢(E, ℝ), ∀ x, f x = exp (-q x) := by
  obtain ⟨g, hg⟩ := exists_cut
  --> g : 𝓢(ℝ, ℝ);  hg : ∀ (t : ℝ), 0 ≤ t → g t = rexp (-t)
  exact ⟨compCLM ℝ hq ⟨1, C, fun x => by simpa [abs_of_nonneg (h0 x)] using h x⟩ g, fun x => hg _ (h0 x)⟩
def Dv (v : E) : 𝓢(E, ℝ) →ₗ[ℝ] 𝓢(E, ℝ) := (LineDeriv.lineDerivOpCLM ℝ 𝓢(E, ℝ) v).toLinearMap
lemma Dv_ap (v : E) (f : 𝓢(E, ℝ)) (x) : Dv v f x = fderiv ℝ f x v := rfl
lemma sbd (f : 𝓢(E, ℝ)) : ∃ C, ∀ x, ‖f x‖ ≤ C := ⟨_, norm_le_seminorm ℝ f⟩
@[simp] lemma ssum {ι} (s : Finset ι) (f : ι → 𝓢(E, ℝ)) (x) : (∑ i ∈ s, f i) x = ∑ i ∈ s, f i x := by
  classical
  induction s using Finset.induction_on <;> simp [*]
lemma sadd (f g : 𝓢(E, ℝ)) (x) : (f + g) x = f x + g x := rfl
lemma ssub (f g : 𝓢(E, ℝ)) (x) : (f - g) x = f x - g x := rfl
lemma ssmul (c : ℝ) (f : 𝓢(E, ℝ)) (x) : (c • f) x = c * f x := rfl
end

abbrev S3 := 𝓢(Space, ℝ)
def ek (k : Fin 3) : Space := EuclideanSpace.single k 1
lemma nsq (x : Space) : ‖x‖ ^ 2 = x 0 ^ 2 + x 1 ^ 2 + x 2 ^ 2 := by
  simp [EuclideanSpace.norm_sq_eq, Fin.sum_univ_three]
lemma int_mul (f g : S3) : Integrable fun x => f x * g x :=
  g.integrable.bdd_mul f.continuous.aestronglyMeasurable (.of_forall (sbd f).choose_spec)

def wform {E : Type*} [NormedAddCommGroup E] [NormedSpace ℝ E] [MeasureSpace E] (w : E → ℝ)
    (h : ∀ f g : 𝓢(E, ℝ), Integrable fun x => w x * (f x * g x)) : LinearMap.BilinForm ℝ 𝓢(E, ℝ) :=
  LinearMap.mk₂ ℝ (fun f g => ∫ x, w x * (f x * g x))
    (fun f k g => (HI.of (h _ _)).eq ((HI.of (h _ _)).add (HI.of (h _ _))) fun x => by rw [sadd]; /-> ⊢ w x * ((f x + k x) * g x) = w x * (f x * g x) + w x * (k x * g x) -/ ring)
    (fun c f g => (HI.of (h _ _)).eq ((HI.of (h _ _)).mul c) fun x => by rw [ssmul]; /-> ⊢ w x * (c * f x * g x) = c * (w x * (f x * g x)) -/ ring)
    (fun f k g => (HI.of (h _ _)).eq ((HI.of (h _ _)).add (HI.of (h _ _))) fun x => by rw [sadd]; /-> ⊢ w x * (f x * (k x + g x)) = w x * (f x * k x) + w x * (f x * g x) -/ ring)
    (fun c f g => (HI.of (h _ _)).eq ((HI.of (h _ _)).mul c) fun x => by rw [ssmul]; /-> ⊢ w x * (f x * (c * g x)) = c * (w x * (f x * g x)) -/ ring)
def ip : LinearMap.BilinForm ℝ S3 := wform (fun _ => 1) fun f g => (int_mul f g).const_mul 1
lemma hip (f g : S3) : HI (fun x => f x * g x) (ip f g) := ⟨int_mul f g, by simp [ip, wform]⟩
lemma ip_comm (f g : S3) : ip f g = ip g f := (hip f g).eq (hip g f) fun _ => mul_comm _ _
def Tk : LinearMap.BilinForm ℝ S3 := (1 / 2 : ℝ) • ∑ k, ip.compl₁₂ (Dv (ek k)) (Dv (ek k))
lemma Tk_ap (f g : S3) : Tk f g = 1 / 2 * ∑ k, ip (Dv (ek k) f) (Dv (ek k) g) := by simp [Tk]
lemma hTk (f g : S3) : HI (fun x => 1 / 2 * ∑ k, Dv (ek k) f x * Dv (ek k) g x) (Tk f g) :=
  Tk_ap f g ▸ (HI.usum fun k => hip _ _).mul _
lemma Tk_comm (f g : S3) : Tk f g = Tk g f := by simp only [Tk_ap, ip_comm]

def ng (s d : ℝ) : ℝ := exp (-d / s) / (π * s * √(π * s))
lemma ng_pos {s} (h : 0 < s) (d) : 0 < ng s d := by unfold ng; positivity
lemma norm_le_q {s : ℝ} (h : 0 < s) (x c : Space) : ‖x‖ ≤ (‖c‖ + 1 + s) * (1 + ‖x - c‖ ^ 2 / s) := by
  have h1 := norm_sub_norm_le x c
  --> h1 : ‖x‖ - ‖c‖ ≤ ‖x - c‖
  have h2 : s * (‖x - c‖ ^ 2 / s) = ‖x - c‖ ^ 2 := by field_simp
  have h3 : 0 ≤ (‖c‖ + 1) * (‖x - c‖ ^ 2 / s) := by positivity
  nlinarith [sq_nonneg (‖x - c‖ - 1), norm_nonneg (x - c)]
lemma temp_q (s : ℝ) (c : Space) : Function.HasTemperateGrowth fun x : Space => ‖x - c‖ ^ 2 / s := by
  simp only [div_eq_mul_inv]
  --> ⊢ Function.HasTemperateGrowth fun x => ‖x - c‖ ^ 2 * s⁻¹
  exact ((Function.hasTemperateGrowth_norm_sq Space).comp (f := fun x => x - c) (by fun_prop)).mul (.const _)
lemma exists_N (s : ℝ) (c : Space) : ∃ f : S3, 0 < s → ∀ x, f x = ng s (‖x - c‖ ^ 2) := by
  by_cases h : 0 < s
  · obtain ⟨f, hf⟩ := exists_exp _ (temp_q s c) (fun x => by positivity) _ (norm_le_q h · c)
    exact ⟨(π * s * √(π * s))⁻¹ • f, fun _ x => by rw [ssmul, hf, ng, neg_div]; ring⟩
  · exact ⟨0, fun k => absurd k h⟩
def N (s : ℝ) (c : Space) : S3 := (exists_N s c).choose
lemma N_ap {s} (h : 0 < s) (c x) : N s c x = ng s (‖x - c‖ ^ 2) := (exists_N s c).choose_spec h x
lemma N_pos {s} (h : 0 < s) (c x) : 0 < N s c x := N_ap h c x ▸ ng_pos h _
lemma r32 {x : ℝ} (h : 0 < x) : x ^ (3 / 2 : ℝ) = x * √x := by
  rw [show (3 / 2 : ℝ) = 1 + 1 / 2 by norm_num, rpow_add h, rpow_one, sqrt_eq_rpow]
lemma hN {s} (h : 0 < s) (c) : HI (fun x => N s c x) 1 := by
  refine ⟨(N s c).integrable, ?_⟩
  --> ⊢ ∫ (x : Space), (fun x => (N s c) x) x = 1
  simp only [N_ap h]
  --> ⊢ ∫ (x : Space), ng s (‖x - c‖ ^ 2) = 1
  rw [integral_sub_right_eq_self (fun x : Space => ng s (‖x‖ ^ 2))]
  --> ⊢ ∫ (x : Space), ng s (‖x‖ ^ 2) ∂volume = 1
  simp only [ng, integral_div, show ∀ d, -d / s = -s⁻¹ * d by intro d; /-> d : ℝ -/ ring]
  --> ⊢ (∫ (a : Space), rexp (-s⁻¹ * ‖a‖ ^ 2) ∂volume) / (π * s * √(π * s)) = 1
  rw [GaussianFourier.integral_rexp_neg_mul_sq_norm (inv_pos.2 h)]
  --> ⊢ (π / s⁻¹) ^ (↑(Module.finrank ℝ Space) / 2) / (π * s * √(π * s)) = 1
  simp only [finrank_euclideanSpace_fin, div_inv_eq_mul, Nat.cast_ofNat]
  --> ⊢ (π * s) ^ (3 / 2) / (π * s * √(π * s)) = 1
  rw [r32 (by positivity), div_self (by positivity)]
def ps (s t : ℝ) := s * t / (s + t)
def pc (s t : ℝ) (c d : Space) : Space := (s + t)⁻¹ • (t • c + s • d)
lemma pc_ap (s t c d k) : pc s t c d k = (t * c k + s * d k) / (s + t) := by simp [pc]; ring
lemma ps_pos {s t} (h : 0 < s) (k : 0 < t) : 0 < ps s t := by unfold ps; positivity
lemma N_mul {s t} (h : 0 < s) (k : 0 < t) (c d x) :
    N s c x * N t d x = ng (s + t) (‖c - d‖ ^ 2) * N (ps s t) (pc s t c d) x := by
  simp only [N_ap h, N_ap k, N_ap (ps_pos h k), ng]
  --> ⊢ rexp (-‖x - c‖ ^ 2 / s) / (π * s * √(π * s)) * (rexp (-‖x - d‖ ^ 2 / t) / (π * t * √(π * t))) = rexp (-‖c - d‖ ^ 2 / (s + t)) / (π * (s + t) * √(π * (s + t))) * (rexp (-‖x - pc s t c d‖ ^ 2 / ps s t) / (π * ps s t * √(π * ps s t)))
  rw [div_mul_div_comm, div_mul_div_comm, ← exp_add, ← exp_add]
  --> ⊢ rexp (-‖x - c‖ ^ 2 / s + -‖x - d‖ ^ 2 / t) / (π * s * √(π * s) * (π * t * √(π * t))) = rexp (-‖c - d‖ ^ 2 / (s + t) + -‖x - pc s t c d‖ ^ 2 / ps s t) / (π * (s + t) * √(π * (s + t)) * (π * ps s t * √(π * ps s t)))
  congr 1
  --> ⊢ rexp (-‖x - c‖ ^ 2 / s + -‖x - d‖ ^ 2 / t) = rexp (-‖c - d‖ ^ 2 / (s + t) + -‖x - pc s t c d‖ ^ 2 / ps s t)
  · congr 1; simp only [nsq, PiLp.sub_apply, pc_ap, ps]; field_simp; ring
  --> ⊢ π * s * √(π * s) * (π * t * √(π * t)) = π * (s + t) * √(π * (s + t)) * (π * ps s t * √(π * ps s t))
  · have e : π * s * (π * t) = π * (s + t) * (π * ps s t) := by unfold ps; /-> ⊢ π * s * (π * t) = π * (s + t) * (π * (s * t / (s + t))) -/ field_simp
    rw [mul_mul_mul_comm, ← sqrt_mul (by positivity), e, sqrt_mul (by positivity)]; /-> ⊢ π * (s + t) * (π * ps s t) * (√(π * (s + t)) * √(π * ps s t)) = … -/ ring
lemma ip_N {s t} (h : 0 < s) (k : 0 < t) (c d) : ip (N s c) (N t d) = ng (s + t) (‖c - d‖ ^ 2) := by
  simpa using (hip _ _).eq ((hN (ps_pos h k) _).mul _) (N_mul h k c d)

lemma fd_nsq (c x : Space) : HasFDerivAt (fun x : Space => ‖x - c‖ ^ 2) ((2:ℝ) • innerSL ℝ (x - c)) x := by
  refine ((hasFDerivAt_id x).sub_const c).norm_sq.congr_fderiv ?_
  ext v; simp
lemma D_N {s} (h : 0 < s) (c x k) : Dv (ek k) (N s c) x = -2 * (x k - c k) / s * N s c x := by
  have : HasDerivAt (ng s) (-1 / s * ng s (‖x - c‖ ^ 2)) (‖x - c‖ ^ 2) :=
    ((((hasDerivAt_id' _).neg.div_const s).exp).div_const _).congr_deriv (by simp only [ng, Pi.neg_apply]; /-> ⊢ rexp (-‖x - c‖ ^ 2 / s) * (-1 / s) / (π * s * √(π * s)) = -1 / s * (rexp (-‖x - c‖ ^ 2 / s) / (π * s * √(π * s))) -/ ring)
  have e : ⇑(N s c) = ng s ∘ fun x => ‖x - c‖ ^ 2 := funext (N_ap h c)
  rw [Dv_ap, N_ap h, e, (this.comp_hasFDerivAt x (fd_nsq c x)).fderiv]
  --> ⊢ ((-1 / s * ng s (‖x - c‖ ^ 2)) • 2 • (innerSL ℝ) (x - c)) (ek k) = -2 * (x.ofLp k - c.ofLp k) / s * ng s (‖x - c‖ ^ 2)
  simp [ek, EuclideanSpace.inner_single_right]; /-> ⊢ -1 / s * ng s (‖x - c‖ ^ 2) * (2 * (x.ofLp k - c.ofLp k)) = -(2 * (x.ofLp k - c.ofLp k)) / s * ng s (‖x - c‖ ^ 2) -/ ring
lemma ibp (f : Space → ℝ) (g : S3) (v : Space) (f' : Space → ℝ) (hf : f.HasTemperateGrowth)
    (hf' : f'.HasTemperateGrowth) (e : ∀ x, fderiv ℝ f x v = f' x) :
    HI (fun x => f x * Dv v g x) (-∫ x, f' x * g x) := by
  have I : ∀ f : Space → ℝ, f.HasTemperateGrowth → ∀ g : S3, Integrable fun x => f x * g x := fun f hf g =>
    (smulLeftCLM ℝ f g).integrable.congr (.of_forall fun x => by simp [hf])
  refine ⟨I f hf _, ?_⟩
  --> ⊢ ∫ (x : Space), (fun x => f x * ((Dv v) g) x) x = -∫ (x : Space), f' x * g x
  simp only [← e]
  --> ⊢ ∫ (x : Space), f x * ((Dv v) g) x = -∫ (x : Space), (fderiv ℝ f x) v * g x
  exact integral_mul_fderiv_eq_neg_fderiv_mul_of_integrable (by simpa only [e] using I f' hf' g)
    (I f hf (Dv v g)) (I f hf g) (fun x _ => hf.1.differentiable (by simp) x) (fun x _ => g.differentiableAt)
lemma mom {s} (h : 0 < s) (c : Space) (k) (a : ℝ) : HI (fun x : Space => (x k - a) * (x k - c k) * N s c x) (s / 2) := by
  have := ibp (fun x => EuclideanSpace.proj k x - a) (N s c) (ek k) (fun _ => 1)
    ((ContinuousLinearMap.hasTemperateGrowth _).sub (.const _)) (.const _)
    (fun x => by rw [fderiv_sub_const, ContinuousLinearMap.fderiv]; /-> x : Space  ⊢ (EuclideanSpace.proj k) (ek k) = 1 -/ simp [ek])
  --> this : HI (fun x => ((EuclideanSpace.proj k) x - a) * ((Dv (ek k)) (N s c)) x) (-∫ (x : Space), 1 * (N s c) x)
  refine (this.mul (-s / 2)).cg (fun x => ?_) ?_
  --> x : Space  ⊢ -s / 2 * (((EuclideanSpace.proj k) x - a) * ((Dv (ek k)) (N s c)) x) = …
  · rw [D_N h]; simp; /-> ⊢ -s / 2 * ((x.ofLp k - a) * (-(2 * (x.ofLp k - c.ofLp k)) / s * (N s c) x)) = … -/ field_simp
  --> ⊢ -s / 2 * -∫ (x : Space), 1 * (N s c) x = s / 2
  · simp [(hN h c).2]; /-> ⊢ -(-s / 2) = s / 2 -/ ring
lemma mom2 {s} (h : 0 < s) (c : Space) (k) (a b : ℝ) :
    HI (fun x : Space => (x k - a) * (x k - b) * N s c x) (s / 2 + (c k - a) * (c k - b)) :=
  ((mom h c k (a + b - c k)).add ((hN h c).mul ((c k - a) * (c k - b)))).cg (fun x => by ring) (by ring)
def tg (s d : ℝ) := ng s d * (3 - 2 * d / s) / s
lemma Tk_N {s t} (h : 0 < s) (k : 0 < t) (c d) : Tk (N s c) (N t d) = tg (s + t) (‖c - d‖ ^ 2) := by
  rw [(hTk _ _).eq ((HI.usum fun i => mom2 (ps_pos h k) (pc s t c d) i (c i) (d i)).mul
    (2 / s / t * ng (s + t) (‖c - d‖ ^ 2)))]
  --> ⊢ 2 / s / t * ng (s + t) (‖c - d‖ ^ 2) * ∑ i, (ps s t / 2 + ((pc s t c d).ofLp i - c.ofLp i) * ((pc s t c d).ofLp i - d.ofLp i)) = tg (s + t) (‖c - d‖ ^ 2)
  · unfold tg; generalize ng _ _ = z
    --> z : ℝ  ⊢ 2 / s / t * z * … = z * (3 - 2 * ‖c - d‖ ^ 2 / (s + t)) / (s + t)
    simp only [Fin.sum_univ_three, nsq, pc_ap, ps, PiLp.sub_apply]; field_simp; ring
  --> ⊢ ∀ (x : Space), 1 / 2 * ∑ k, ((Dv (ek k)) (N s c)) x * ((Dv (ek k)) (N t d)) x = 2 / s / t * ng (s + t) (‖c - d‖ ^ 2) * ∑ i, (x.ofLp i - c.ofLp i) * (x.ofLp i - d.ofLp i) * (N (ps s t) (pc s t c d)) x
  · intro x; simp only [Finset.mul_sum, D_N h, D_N k]
    --> x : Space
    --> ⊢ ∑ i, 1 / 2 * (-2 * (x.ofLp i - c.ofLp i) / s * (N s c) x * (-2 * (x.ofLp i - d.ofLp i) / t * (N t d) x)) = ∑ i, … * (… * (N (ps s t) (pc s t c d)) x)
    refine Finset.sum_congr rfl fun i _ => ?_
    --> i : Fin 3;  x✝ : i ∈ Finset.univ
    --> ⊢ 1 / 2 * (-2 * (x.ofLp i - c.ofLp i) / s * (N s c) x * (-2 * (x.ofLp i - d.ofLp i) / t * (N t d) x)) = 2 / s / t * ng (s + t) (‖c - d‖ ^ 2) * ((x.ofLp i - c.ofLp i) * (x.ofLp i - d.ofLp i) * (N (ps s t) (pc s t c d)) x)
    linear_combination (2 / s / t * (x i - c i) * (x i - d i)) * N_mul h k c d x

def kg (g s d : ℝ) := exp (-g * d / (1 + g * s)) / ((1 + g * s) * √(1 + g * s))
lemma kg_ng {g s} (hg : 0 < g) (h : 0 ≤ s) (d) : kg g s d = (π / g * √(π / g)) * ng (s + g⁻¹) d := by
  unfold kg ng
  --> ⊢ rexp (-g * d / (1 + g * s)) / ((1 + g * s) * √(1 + g * s)) = π / g * √(π / g) * (rexp (-d / (s + g⁻¹)) / (π * (s + g⁻¹) * √(π * (s + g⁻¹))))
  rw [show π * (s + g⁻¹) = π / g * (1 + g * s) by field_simp; ring, sqrt_mul (by positivity) (1 + g * s),
    show -d / (s + g⁻¹) = -g * d / (1 + g * s) by field_simp; /-> ⊢ -(d * (1 + s * g)) = -(d * (s * g + 1)) -/ ring]
  --> ⊢ … = π / g * √(π / g) * (rexp (-g * d / (1 + g * s)) / (π / g * (1 + g * s) * (√(π / g) * √(1 + g * s))))
  field_simp
lemma hkg {g s t} (hg : 0 ≤ g) (h : 0 < s) (ht : 0 ≤ t) (c d : Space) :
    HI (fun x => N s c x * kg g t (‖x - d‖ ^ 2)) (kg g (s + t) (‖c - d‖ ^ 2)) := by
  rcases hg.eq_or_lt with rfl | hg
  --> hg : 0 ≤ 0  ⊢ HI (fun x => (N s c) x * kg 0 t (‖x - d‖ ^ 2)) (kg 0 (s + t) (‖c - d‖ ^ 2))
  · simpa [kg] using hN h c
  --> hg : 0 < g
  have p : 0 < t + g⁻¹ := by positivity
  refine ((hip (N s c) (N (t + g⁻¹) d)).mul (π / g * √(π / g))).cg (fun x => ?_) ?_
  --> x : Space  ⊢ π / g * √(π / g) * ((N s c) x * (N (t + g⁻¹) d) x) = (N s c) x * kg g t (‖x - d‖ ^ 2)
  · rw [kg_ng hg ht, N_ap p]; /-> ⊢ π / g * √(π / g) * ((N s c) x * ng (t + g⁻¹) (‖x - d‖ ^ 2)) = (N s c) x * (π / g * √(π / g) * ng (t + g⁻¹) (‖x - d‖ ^ 2)) -/ ring
  --> ⊢ π / g * √(π / g) * (ip (N s c)) (N (t + g⁻¹) d) = kg g (s + t) (‖c - d‖ ^ 2)
  · rw [kg_ng hg (by positivity), ip_N h p, add_assoc]
lemma hkg1 {g s} (hg : 0 ≤ g) (h : 0 < s) (c d : Space) :
    HI (fun x => N s c x * exp (-g * ‖x - d‖ ^ 2)) (kg g s (‖c - d‖ ^ 2)) :=
  (hkg hg h le_rfl c d).cg (fun x => by simp [kg]) (by simp)
lemma tonelli {α β} [MeasurableSpace α] [MeasurableSpace β] {μ : Measure α} {ν : Measure β} [SFinite ν]
    {f : α × β → ℝ} (m : Measurable f) (p : ∀ z, 0 ≤ f z) {g : α → ℝ}
    (h : ∀ x, Integrable (fun y => f (x, y)) ν ∧ ∫ y, f (x, y) ∂ν = g x) (k : Integrable g μ) :
    Integrable f (μ.prod ν) := …  -- left out, as it's much like another proof
@[fun_prop] lemma smeas (f : S3) : Measurable f := f.continuous.measurable
lemma hkg2 {g s t} (hg : 0 ≤ g) (h : 0 < s) (ht : 0 < t) (c d : Space) :
    HI (fun z : Space × Space => N s c z.1 * N t d z.2 * exp (-g * ‖z.1 - z.2‖ ^ 2)) (kg g (s + t) (‖c - d‖ ^ 2)) := by
  have A : ∀ x, HI (fun y => N s c x * N t d y * exp (-g * ‖x - y‖ ^ 2)) (N s c x * kg g t (‖x - d‖ ^ 2)) := fun x =>
    ((hkg1 hg ht d x).mul (N s c x)).cg (fun y => by rw [norm_sub_rev]; ring) (by rw [norm_sub_rev])
  have B := hkg hg h ht.le c d
  --> B : HI (fun x => (N s c) x * kg g t (‖x - d‖ ^ 2)) (kg g (s + t) (‖c - d‖ ^ 2))
  have I := tonelli (f := fun z : Space × Space => N s c z.1 * N t d z.2 * exp (-g * ‖z.1 - z.2‖ ^ 2)) (by fun_prop)
    (fun z => by have := N_pos h c z.1; have := N_pos ht d z.2; positivity) A B.1
  --> I : Integrable (fun z => (N s c) z.1 * (N t d) z.2 * rexp (-g * ‖z.1 - z.2‖ ^ 2)) (volume.prod volume)
  refine ⟨I, (integral_prod _ I).trans ?_⟩
  --> ⊢ ∫ (x : Space), ∫ (y : Space), (N s c) (x, y).1 * (N t d) (x, y).2 * rexp (-g * ‖(x, y).1 - (x, y).2‖ ^ 2) ∂volume ∂volume = kg g (s + t) (‖c - d‖ ^ 2)
  simp only [(A _).2, B.2]

def Phi (d u : ℝ) := ∫ v in (0:ℝ)..u, exp (-d * v ^ 2)
lemma dPhi (d u) : HasDerivAt (Phi d) (exp (-d * u ^ 2)) u :=
  ((by fun_prop : Continuous fun v => exp (-d * v ^ 2)).integral_hasStrictDerivAt 0 u).hasDerivAt
def kc (s d : ℝ) := 2 / √π * Phi d (1 / √s)
def kr (s d : ℝ) := √s * exp (-d / s) / √π + (d + s / 2) * kc s d
def uu (s t : ℝ) := t / √(1 + t ^ 2 * s)
lemma dsq {s} (h : 0 < s) (t : ℝ) : HasDerivAt (fun t => √(1 + t ^ 2 * s)) (t * s / √(1 + t ^ 2 * s)) t :=
  ((((hasDerivAt_pow 2 t).mul_const s).const_add 1).sqrt (by positivity)).congr_deriv (by simp; ring)
lemma duu {s} (h : 0 < s) (t) : HasDerivAt (uu s) (1 / ((1 + t ^ 2 * s) * √(1 + t ^ 2 * s))) t := by
  refine ((hasDerivAt_id' t).div (dsq h t) (by positivity)).congr_deriv ?_
  --> ⊢ (1 * √(1 + t ^ 2 * s) - t * (t * s / √(1 + t ^ 2 * s))) / √(1 + t ^ 2 * s) ^ 2 = 1 / …
  have e := sq_sqrt (show 0 ≤ 1 + t ^ 2 * s by positivity)
  --> e : √(1 + t ^ 2 * s) ^ 2 = 1 + t ^ 2 * s
  rw [e]; field_simp; /-> ⊢ √(1 + t ^ 2 * s) ^ 2 - t ^ 2 * s = 1 -/ linarith
lemma uu_sq {s} (h : 0 < s) (d t) : -d * uu s t ^ 2 = -t ^ 2 * d / (1 + t ^ 2 * s) := by
  rw [uu, div_pow, sq_sqrt (by positivity)]; /-> ⊢ -d * (t ^ 2 / (1 + t ^ 2 * s)) = -t ^ 2 * d / (1 + t ^ 2 * s) -/ ring
lemma dPu {s} (h : 0 < s) (d t) : HasDerivAt (fun t => Phi d (uu s t)) (kg (t ^ 2) s d) t :=
  ((dPhi d _).comp t (duu h t)).congr_deriv (by rw [uu_sq h, kg, mul_one_div])
lemma luu {s} (h : 0 < s) : Tendsto (uu s) atTop (𝓝 (1 / √s)) := …  -- left out, as it's proved elsewhere
lemma ikc {s} (h : 0 < s) (d) : IntegrableOn (fun t => kg (t ^ 2) s d) (Set.Ioi 0) ∧
    ∫ t in Set.Ioi 0, kg (t ^ 2) s d = Phi d (1 / √s) := by
  have l := (dPhi d _).continuousAt.tendsto.comp (luu h)
  --> l : Tendsto (Phi d ∘ uu s) atTop (𝓝 (Phi d (1 / √s)))
  have p : ∀ t ∈ Set.Ioi (0:ℝ), 0 ≤ kg (t ^ 2) s d := fun t _ => by unfold kg; /-> t : ℝ;  x✝ : t ∈ Set.Ioi 0  ⊢ 0 ≤ rexp (-t ^ 2 * d / (1 + t ^ 2 * s)) / ((1 + t ^ 2 * s) * √(1 + t ^ 2 * s)) -/ positivity
  refine ⟨integrableOn_Ioi_deriv_of_nonneg' (fun t _ => dPu h d t) p l, ?_⟩
  --> ⊢ ∫ (t : ℝ) in Set.Ioi 0, kg (t ^ 2) s d = Phi d (1 / √s)
  rw [integral_Ioi_of_hasDerivAt_of_nonneg' (fun t _ => dPu h d t) p l]; /-> ⊢ Phi d (1 / √s) - Phi d (uu s 0) = Phi d (1 / √s) -/ simp [uu, Phi]
lemma ikr0 (F P k : ℝ → ℝ) (a b : ℝ) (F0 : F 0 = 1) (F1 : HasDerivAt F 0 0) (P0 : P 0 = 0) (P1 : ContinuousAt P 0)
    (hd : ∀ t ∈ Set.Ioi 0, HasDerivAt (fun t => (F t - 1) / t + P t) (k t) t) (p : ∀ t ∈ Set.Ioi 0, 0 ≤ k t)
    (l1 : Tendsto (fun t => F t / t) atTop (𝓝 a)) (l2 : Tendsto P atTop (𝓝 b)) :
    IntegrableOn k (Set.Ioi 0) ∧ ∫ t in Set.Ioi 0, k t = a + b := by
  have l : Tendsto (fun t => (F t - 1) / t + P t) atTop (𝓝 (a + b)) := by
    simpa [sub_div] using (l1.sub tendsto_inv_atTop_zero).add l2
  have c : ContinuousAt (fun t => (F t - 1) / t + P t) 0 := by
    refine ContinuousAt.add ?_ P1
    --> ⊢ ContinuousAt (fun t => (F t - 1) / t) 0
    rw [← continuousWithinAt_compl_self, ContinuousWithinAt]
    --> ⊢ Tendsto (fun t => (F t - 1) / t) (𝓝[≠] 0) (𝓝 ((F 0 - 1) / 0))
    simpa [F0, div_eq_inv_mul] using F1.tendsto_slope_zero
  refine ⟨integrableOn_Ioi_deriv_of_nonneg c.continuousWithinAt hd p l, ?_⟩
  --> ⊢ ∫ (t : ℝ) in Set.Ioi 0, k t = a + b
  rw [integral_Ioi_of_hasDerivAt_of_nonneg c.continuousWithinAt hd p l]; /-> ⊢ a + b - ((F 0 - 1) / 0 + P 0) = a + b -/ simp [P0]
lemma kg_le {g s d : ℝ} (hg : 0 ≤ g) (h : 0 ≤ s) (hd : 0 ≤ d) : kg g s d ≤ 1 := by
  have a : 1 ≤ 1 + g * s := by nlinarith
  refine div_le_one_of_le₀ ((exp_le_one_iff.2 ?_).trans (one_le_mul_of_one_le_of_one_le a (one_le_sqrt.2 a))) (by positivity)
  --> ⊢ -g * d / (1 + g * s) ≤ 0
  exact div_nonpos_of_nonpos_of_nonneg (by nlinarith) (by positivity)
lemma ikr {s d} (h : 0 < s) (hd : 0 ≤ d) : IntegrableOn (fun t => (1 - kg (t ^ 2) s d) / t ^ 2) (Set.Ioi 0) ∧
    ∫ t in Set.Ioi 0, (1 - kg (t ^ 2) s d) / t ^ 2 =
      exp (-d * (1 / √s) ^ 2) / (1 / √s) + (2 * d + s) * Phi d (1 / √s) := by
  have D := fun t => ((((duu h t).fun_pow 2).const_mul (-d)).exp).fun_mul (dsq h t)
  --> D : ∀ (t : ℝ), HasDerivAt (fun i => rexp (-d * uu s i ^ 2) * √(1 + i ^ 2 * s)) (rexp (-d * uu s t ^ 2) * (-d * (↑2 * uu s t ^ (2 - 1) * (1 / ((1 + t ^ 2 * s) * √(1 + t ^ 2 * s))))) * √(1 + t ^ 2 * s) + rexp (-d * uu s t ^ 2) * (t * s / √(1 + t ^ 2 * s))) t
  refine ikr0 (fun t => exp (-d * uu s t ^ 2) * √(1 + t ^ 2 * s)) (fun t => (2 * d + s) * Phi d (uu s t)) _ _ _
    (by simp [uu]) ((D 0).congr_deriv (by simp [uu])) (by simp [uu, Phi]) ((dPu h d 0).const_mul _).continuousAt
    (fun t ht => ?_) (fun t _ => div_nonneg (sub_nonneg.2 (kg_le (sq_nonneg _) h.le hd)) (sq_nonneg _)) ?_
    (((dPhi d _).continuousAt.tendsto.comp (luu h)).const_mul _)
  --> t : ℝ;  ht : t ∈ Set.Ioi 0
  --> ⊢ HasDerivAt (fun t => (rexp (-d * uu s t ^ 2) * √(1 + t ^ 2 * s) - 1) / t + (2 * d + s) * Phi d (uu s t)) ((1 - kg (t ^ 2) s d) / t ^ 2) t
  · have ht : 0 < t := ht
    refine ((((D t).sub_const 1).fun_div (hasDerivAt_id' t) ht.ne').fun_add ((dPu h d t).const_mul _)).congr_deriv ?_
    --> ⊢ ((rexp (-d * uu s t ^ 2) * (-d * (↑2 * uu s t ^ (2 - 1) * (1 / ((1 + t ^ 2 * s) * √(1 + t ^ 2 * s))))) * √(1 + t ^ 2 * s) + rexp (-d * uu s t ^ 2) * (t * s / √(1 + t ^ 2 * s))) * t - … * 1) / t ^ 2 + (2 * d + s) * kg (t ^ 2) s d = (1 - kg (t ^ 2) s d) / t ^ 2
    rw [kg, ← uu_sq h]; generalize exp _ = z
    --> z : ℝ
    --> ⊢ ((z * … * √(1 + t ^ 2 * s) + z * (t * s / √(1 + t ^ 2 * s))) * t - (z * √(1 + t ^ 2 * s) - 1) * 1) / t ^ 2 + (2 * d + s) * (z / ((1 + t ^ 2 * s) * √(1 + t ^ 2 * s))) = (1 - z / ((1 + t ^ 2 * s) * √(1 + t ^ 2 * s))) / t ^ 2
    have e := sq_sqrt (show 0 ≤ 1 + t ^ 2 * s by positivity)
    --> e : √(1 + t ^ 2 * s) ^ 2 = 1 + t ^ 2 * s
    have p : 0 < √(1 + t ^ 2 * s) := by positivity
    unfold uu; generalize √(1 + t ^ 2 * s) = w at *
    --> w : ℝ;  e : w ^ 2 = 1 + t ^ 2 * s;  p : 0 < w
    --> ⊢ ((z * (-d * (↑2 * (t / w) ^ (2 - 1) * (1 / ((1 + t ^ 2 * s) * w)))) * w + z * (t * s / w)) * t - (z * w - 1) * 1) / t ^ 2 + (2 * d + s) * (z / ((1 + t ^ 2 * s) * w)) = (1 - z / ((1 + t ^ 2 * s) * w)) / t ^ 2
    rw [← e, show s = (w ^ 2 - 1) / t ^ 2 by rw [e]; field_simp; /-> ⊢ s * t ^ 2 = 1 + s * t ^ 2 - 1 -/ ring]
    --> ⊢ ((z * (-d * (↑2 * (t / w) ^ (2 - 1) * (1 / (w ^ 2 * w)))) * w + z * (t * ((w ^ 2 - 1) / t ^ 2) / w)) * t - (z * w - 1) * 1) / t ^ 2 + (2 * d + (w ^ 2 - 1) / t ^ 2) * (z / (w ^ 2 * w)) = (1 - z / (w ^ 2 * w)) / t ^ 2
    simp only [Nat.cast_ofNat, Nat.add_one_sub_one, pow_one]; field_simp; /-> ⊢ z * (-(d * 2 * t ^ 2) + w ^ 2 * (w ^ 2 - 1)) - w ^ 3 * (z * w - 1) + z * (d * 2 * t ^ 2 + (w ^ 2 - 1)) = w ^ 3 - z -/ ring
  --> ⊢ Tendsto (fun t => rexp (-d * uu s t ^ 2) * √(1 + t ^ 2 * s) / t) atTop (𝓝 (rexp (-d * (1 / √s) ^ 2) / (1 / √s)))
  · refine (((((luu h).pow 2).const_mul (-d)).rexp).div (luu h) (by positivity)).congr fun t => ?_
    --> t : ℝ  ⊢ ((fun x => rexp (-d * uu s x ^ 2)) / uu s) t = rexp (-d * uu s t ^ 2) * √(1 + t ^ 2 * s) / t
    simp only [Pi.div_apply]; generalize exp _ = z; /-> z : ℝ  ⊢ z / uu s t = z * √(1 + t ^ 2 * s) / t -/ rw [uu, div_div_eq_mul_div]
lemma igs {r : ℝ} (h : 0 < r) : ∫ t in Set.Ioi 0, exp (-r ^ 2 * t ^ 2) = √π / 2 / r := by
  rw [integral_gaussian_Ioi, sqrt_div pi_pos.le, sqrt_sq h.le]; ring
lemma irr {r : ℝ} (h : 0 < r) : ∫ t in Set.Ioi 0, (1 - exp (-r ^ 2 * t ^ 2)) / t ^ 2 = √π * r := by
  have D := fun t : ℝ => ((hasDerivAt_pow 2 t).const_mul (-r ^ 2)).exp
  --> D : ∀ (t : ℝ), HasDerivAt (fun x => rexp (-r ^ 2 * x ^ 2)) (rexp (-r ^ 2 * t ^ 2) * (-r ^ 2 * (↑2 * t ^ (2 - 1)))) t
  refine (ikr0 (fun t => exp (-r ^ 2 * t ^ 2)) (fun t => 2 * r ^ 2 * Phi (r ^ 2) t) _ 0 (2 * r ^ 2 * (√π / 2 / r))
    (by simp) ((D 0).congr_deriv (by simp)) (by simp [Phi]) ((dPhi _ 0).const_mul _).continuousAt
    (fun t ht => ?_) (fun t _ => div_nonneg (sub_nonneg.2 (exp_le_one_iff.2 (by nlinarith [sq_nonneg (r * t)]))) (sq_nonneg _)) ?_ ?_).2.trans (by field_simp; /-> ⊢ 0 + r * √π = r * √π -/ ring)
  --> t : ℝ;  ht : t ∈ Set.Ioi 0
  --> ⊢ HasDerivAt (fun t => (rexp (-r ^ 2 * t ^ 2) - 1) / t + 2 * r ^ 2 * Phi (r ^ 2) t) ((1 - rexp (-r ^ 2 * t ^ 2)) / t ^ 2) t
  · have ht : 0 < t := ht
    refine ((((D t).sub_const 1).fun_div (hasDerivAt_id' t) ht.ne').fun_add ((dPhi _ t).const_mul _)).congr_deriv ?_
    --> ⊢ (rexp (-r ^ 2 * t ^ 2) * (-r ^ 2 * (↑2 * t ^ (2 - 1))) * t - (rexp (-r ^ 2 * t ^ 2) - 1) * 1) / t ^ 2 + 2 * r ^ 2 * rexp (-r ^ 2 * t ^ 2) = (1 - rexp (-r ^ 2 * t ^ 2)) / t ^ 2
    generalize exp _ = z
    --> z : ℝ
    --> ⊢ (z * (-r ^ 2 * (↑2 * t ^ (2 - 1))) * t - (z - 1) * 1) / t ^ 2 + 2 * r ^ 2 * z = (1 - z) / t ^ 2
    simp only [Nat.cast_ofNat, Nat.add_one_sub_one, pow_one]; field_simp; /-> ⊢ -(z * r ^ 2 * 2 * t ^ 2) - (z - 1) + z * r ^ 2 * 2 * t ^ 2 = 1 - z -/ ring
  --> ⊢ Tendsto (fun t => rexp (-r ^ 2 * t ^ 2) / t) atTop (𝓝 0)
  · exact (tendsto_exp_atBot.comp ((tendsto_pow_atTop two_ne_zero).const_mul_atTop_of_neg (by nlinarith))).div_atTop tendsto_id
  --> ⊢ Tendsto (fun t => 2 * r ^ 2 * Phi (r ^ 2) t) atTop (𝓝 (2 * r ^ 2 * (√π / 2 / r)))
  · rw [← igs h]
    --> ⊢ Tendsto … atTop (𝓝 (2 * r ^ 2 * ∫ (t : ℝ) in Set.Ioi 0, rexp (-r ^ 2 * t ^ 2)))
    exact (intervalIntegral_tendsto_integral_Ioi 0 (integrable_exp_neg_mul_sq (by positivity)).integrableOn tendsto_id).const_mul _
lemma subord {α} [MeasureSpace α] [SFinite (volume : Measure α)] {f : ℝ × α → ℝ} (m : Measurable f) (p : ∀ z, 0 ≤ f z) {g : ℝ → ℝ} {v}
    (h : ∀ t, HI (fun y => f (t, y)) (g t)) (k : IntegrableOn g (Set.Ioi 0) ∧ ∫ t in Set.Ioi 0, g t = v)
    (F : α → ℝ) (e : ∀ᵐ y, ∫ t in Set.Ioi 0, f (t, y) = F y) : HI F v := by
  have I := tonelli m p h k.1
  --> I : Integrable f ((volume.restrict (Set.Ioi 0)).prod volume)
  refine ⟨I.integral_prod_right.congr e, ?_⟩
  --> ⊢ ∫ (x : α), F x = v
  rw [← integral_congr_ae e, ← integral_prod_symm _ I, integral_prod _ I]
  --> ⊢ ∫ (x : ℝ) in Set.Ioi 0, ∫ (y : α), f (x, y) ∂volume = v
  simp only [(h _).2, k.2]
lemma hkcr {α} [MeasureSpace α] [SFinite (volume : Measure α)] {w r : α → ℝ} (mw : Measurable w) (mr : Measurable r)
    (pw : ∀ x, 0 ≤ w x) (pr : ∀ᵐ x, 0 < r x) {s d} (hs : 0 < s) (hd : 0 ≤ d)
    (h : ∀ g, 0 ≤ g → HI (fun x => w x * exp (-g * r x ^ 2)) (kg g s d)) :
    HI (fun x => w x / r x) (kc s d) ∧ HI (fun x => w x * r x) (kr s d) := by
  have h' : ∀ t : ℝ, HI (fun x => w x * exp (-r x ^ 2 * t ^ 2)) (kg (t ^ 2) s d) := fun t =>
    (h _ (sq_nonneg t)).cg (fun x => by ring_nf) rfl
  constructor
  --> ⊢ HI (fun x => w x / r x) (kc s d)
  · have := subord (f := fun z : ℝ × α => w z.2 * exp (-r z.2 ^ 2 * z.1 ^ 2)) (by fun_prop)
      (fun z => mul_nonneg (pw _) (exp_pos _).le) h' (ikc hs d) (fun x => w x * (√π / 2 / r x))
      (pr.mono fun x hx => by simp only [integral_const_mul, igs hx])
    --> this : HI (fun x => w x * (√π / 2 / r x)) (Phi d (1 / √s))
    exact (this.mul (2 / √π)).cg (fun x => by field_simp) rfl
  --> ⊢ HI (fun x => w x * r x) (kr s d)
  · have := subord (f := fun z : ℝ × α => w z.2 * ((1 - exp (-r z.2 ^ 2 * z.1 ^ 2)) / z.1 ^ 2)) (by fun_prop)
      (fun z => mul_nonneg (pw _) (div_nonneg (sub_nonneg.2 (exp_le_one_iff.2 (by nlinarith [sq_nonneg (r z.2 * z.1)]))) (sq_nonneg _)))
      (fun t => (((h 0 le_rfl).sub (h' t)).mul (1 / t ^ 2)).cg (fun x => by simp; ring) (by
        --> t : ℝ  ⊢ 1 / t ^ 2 * (kg 0 s d - kg (t ^ 2) s d) = (1 - kg (t ^ 2) s d) / t ^ 2
        rw [show kg 0 s d = 1 by simp [kg]]; ring)) (ikr hs hd) (fun x => w x * (√π * r x))
      (pr.mono fun x hx => by simp only [integral_const_mul, irr hx])
    --> this : HI (fun x => w x * (√π * r x)) (rexp (-d * (1 / √s) ^ 2) / (1 / √s) + (2 * d + s) * Phi d (1 / √s))
    refine (this.mul (1 / √π)).cg (fun x => by field_simp) ?_
    --> ⊢ 1 / √π * (rexp (-d * (1 / √s) ^ 2) / (1 / √s) + (2 * d + s) * Phi d (1 / √s)) = kr s d
    rw [kr, kc, div_pow, sq_sqrt hs.le, one_pow, mul_one_div]; generalize Phi _ _ = z; generalize exp _ = y; /-> z y : ℝ  ⊢ 1 / √π * (y / (1 / √s) + (2 * d + s) * z) = √s * y / √π + (d + s / 2) * (2 / √π * z) -/ field_simp
lemma ae_ne (c : Space) : ∀ᵐ x : Space, 0 < ‖x - c‖ := by
  filter_upwards [compl_mem_ae_iff.2 (measure_singleton (μ := volume) c)] with x hx
  exact norm_pos_iff.2 (sub_ne_zero.2 hx)
lemma hkc1 {s} (h : 0 < s) (c d : Space) : HI (fun x => N s c x / ‖x - d‖) (kc s (‖c - d‖ ^ 2)) :=
  (hkcr (by fun_prop) (by fun_prop) (fun x => (N_pos h c x).le) (ae_ne d) h (sq_nonneg _) fun g hg => hkg1 hg h c d).1
lemma hkc2 {s t} (h : 0 < s) (k : 0 < t) (c d : Space) :
    HI (fun z : Space × Space => N s c z.1 * N t d z.2 / ‖z.1 - z.2‖) (kc (s + t) (‖c - d‖ ^ 2)) ∧
    HI (fun z : Space × Space => N s c z.1 * N t d z.2 * ‖z.1 - z.2‖) (kr (s + t) (‖c - d‖ ^ 2)) :=
  hkcr (by fun_prop) (by fun_prop) (fun x => (mul_pos (N_pos h c _) (N_pos k d _)).le)
    ((Measure.ae_prod_iff_ae_ae (measurableSet_lt (by fun_prop) (by fun_prop))).2
      (.of_forall fun x => by simpa only [norm_sub_rev] using ae_ne x))
    (add_pos h k) (sq_nonneg _) fun g hg => hkg2 hg h k c d
end Pf
end
noncomputable section
namespace Pf
open MeasureTheory Real SchwartzMap Filter Topology FourierTransform

def cx : S3 →L[ℝ] 𝓢(Space, ℂ) := postcompCLM Complex.ofRealCLM
def hat (k : Space) : S3 →ₗ[ℝ] ℂ where
  toFun f := 𝓕 (cx f) k
  map_add' f g := by simp
  map_smul' c f := by simp
lemma hat_eq (k) (f : S3) : hat k f = 𝓕 (fun x => (f x : ℂ)) k := rfl
def dens (f g : S3) (k : Space) : ℝ := (hat k f).re * (hat k g).re + (hat k f).im * (hat k g).im
lemma hdens (f g : S3) : HI (dens f g) (ip f g) := by
  have I : Integrable fun k => inner ℂ (𝓕 (cx f) k) (𝓕 (cx g) k) := by
    simp only [RCLike.inner_apply]
    --> ⊢ Integrable (fun k => (𝓕 (cx g)) k * (starRingEnd ℂ) ((𝓕 (cx f)) k)) volume
    exact (𝓕 (cx g)).integrable.mul_bdd (Complex.continuous_conj.comp (𝓕 (cx f)).continuous).aestronglyMeasurable
      (.of_forall fun x => by rw [RCLike.norm_conj]; /-> x : Space  ⊢ ‖(𝓕 (cx f)) x‖ ≤ ?m.54 -/ exact norm_le_seminorm ℝ _ x)
  have : HI (fun k => RCLike.re (inner ℂ (𝓕 (cx f) k) (𝓕 (cx g) k))) (ip f g) := by
    refine ⟨I.re, ?_⟩
    --> ⊢ ∫ (x : Space), (fun k => RCLike.re (inner ℂ ((𝓕 (cx f)) k) ((𝓕 (cx g)) k))) x = (ip f) g
    rw [integral_re I, integral_inner_fourier_fourier, ← (hip f g).2]
    --> ⊢ RCLike.re (∫ (x : Space), inner ℂ ((cx f) x) ((cx g) x)) = ∫ (x : Space), (fun x => f x * g x) x
    have : ∀ x, inner ℂ (cx f x) (cx g x) = ((f x * g x : ℝ) : ℂ) := fun x => by simp [cx, mul_comm]
    simp only [this, integral_complex_ofReal]; /-> ⊢ RCLike.re ↑(∫ (x : Space), f x * g x) = ∫ (x : Space), f x * g x -/ rfl
  exact this.cg (fun k => by simp [dens, hat]; ring) rfl
def mo (k : Space) (i : Fin 3) := 2 * π * k i
def p2 (k : Space) := mo k 0 ^ 2 + mo k 2 ^ 2 + mo k 1 ^ 2
lemma hat_D (k i) (f : S3) : hat k (Dv (ek i) f) = Complex.I * (mo k i : ℝ) * hat k f := by
  have : cx (Dv (ek i) f) = LineDeriv.lineDerivOp (ek i) (cx f) := by
    ext x
    --> x : Space  ⊢ (cx ((Dv (ek i)) f)) x = (LineDeriv.lineDerivOp (ek i) (cx f)) x
    rw [lineDerivOp_apply_eq_fderiv, show ⇑(cx f) = Complex.ofRealCLM ∘ f from rfl,
      (Complex.ofRealCLM.hasFDerivAt.comp x f.differentiableAt.hasFDerivAt).fderiv]; /-> ⊢ (cx ((Dv (ek i)) f)) x = (Complex.ofRealCLM ∘SL fderiv ℝ (⇑f) x) (ek i) -/ rfl
  have t : (fun x : Space => inner ℝ x (ek i)).HasTemperateGrowth := by fun_prop
  simp only [hat, LinearMap.coe_mk, AddHom.coe_mk, this, fourier_lineDerivOp_eq]
  --> ⊢ ((2 * ↑π * Complex.I) • (smulLeftCLM ℂ fun x => inner ℝ x (ek i)) (𝓕 (cx f))) k = Complex.I * ↑(mo k i) * (𝓕 (cx f)) k
  simp [t]
  --> ⊢ 2 * ↑π * Complex.I * (↑(inner ℝ k (ek i)) * (𝓕 (cx f)) k) = Complex.I * ↑(mo k i) * (𝓕 (cx f)) k
  simp [ek, EuclideanSpace.inner_single_right, mo]; /-> ⊢ 2 * ↑π * Complex.I * (↑(k.ofLp i) * (𝓕 (cx f)) k) = Complex.I * (2 * ↑π * ↑(k.ofLp i)) * (𝓕 (cx f)) k -/ ring
lemma hdT (f g : S3) : HI (fun k => p2 k / 2 * dens f g k) (Tk f g) :=
  ((HI.usum fun i => hdens (Dv (ek i) f) (Dv (ek i) g)).mul (1 / 2)).cg
    (fun k => by simp [dens, hat_D, Fin.sum_univ_three, p2]; ring) (Tk_ap f g).symm
def Sh (c : Space) : S3 →ₗ[ℝ] S3 := (compSubConstCLM ℝ c).toLinearMap
lemma Sh_ap (c f x) : Sh c f x = f (x - c) := rfl
lemma hat_Sh (k c f) : hat k (Sh c f) = Complex.exp ((-(2 * π * inner ℝ c k) : ℝ) * Complex.I) * hat k f := by
  simp only [hat_eq, Sh_ap, Real.fourier_eq']
  --> ⊢ ∫ (v : Space), Complex.exp (↑(-2 * π * inner ℝ v k) * Complex.I) • ↑(f (v - c)) = … * ∫ (v : Space), Complex.exp (↑(-2 * π * inner ℝ v k) * Complex.I) • ↑(f v)
  rw [← integral_add_right_eq_self _ c, ← integral_const_mul]
  --> ⊢ ∫ (x : Space), Complex.exp (↑(-2 * π * inner ℝ (x + c) k) * Complex.I) • ↑(f (x + c - c)) ∂volume = ∫ (a : Space), … * Complex.exp (↑(-2 * π * inner ℝ a k) * Complex.I) • ↑(f a)
  congr 1; ext x
  --> x : Space  ⊢ … = … * Complex.exp (↑(-2 * π * inner ℝ x k) * Complex.I) • ↑(f x)
  simp only [add_sub_cancel_right, smul_eq_mul, ← mul_assoc, ← Complex.exp_add, inner_add_left]
  --> ⊢ Complex.exp (↑(-2 * π * (inner ℝ x k + inner ℝ c k)) * Complex.I) * ↑(f x) = Complex.exp (↑(-(2 * π * inner ℝ c k)) * Complex.I + ↑(-2 * π * inner ℝ x k) * Complex.I) * ↑(f x)
  congr 2; push_cast; /-> ⊢ -2 * ↑π * (↑(inner ℝ x k) + ↑(inner ℝ c k)) * Complex.I = -(2 * ↑π * ↑(inner ℝ c k)) * Complex.I + -2 * ↑π * ↑(inner ℝ x k) * Complex.I -/ ring
def sv : Space := !₂[0, 1.5, 0]
def Ao : S3 →ₗ[ℝ] S3 := (1 / 2 : ℝ) • (Sh sv + Sh (-sv))
lemma Ao_eq (f) : Ao f = (1 / 2 : ℝ) • (Sh sv f + Sh (-sv) f) := rfl
lemma hat_A (k f) : hat k (Ao f) = cos (1.5 * mo k 1) • hat k f := by
  have : 2 * π * inner ℝ sv k = 1.5 * mo k 1 := by simp [sv, mo, inner, Fin.sum_univ_three]; /-> ⊢ 2 * π * (k.ofLp 1 * 1.5) = 1.5 * (2 * π * k.ofLp 1) -/ ring
  simp only [Ao_eq, map_smul, map_add, hat_Sh, inner_neg_left, mul_neg, this, Complex.real_smul, Complex.ofReal_cos, Complex.cos]
  --> ⊢ ↑(1 / 2) * (Complex.exp (↑(-(1.5 * mo k 1)) * Complex.I) * (hat k) f + Complex.exp (↑(- -(1.5 * mo k 1)) * Complex.I) * (hat k) f) = (Complex.exp (↑(1.5 * mo k 1) * Complex.I) + Complex.exp (-↑(1.5 * mo k 1) * Complex.I)) / 2 * (hat k) f
  simp; /-> ⊢ 2⁻¹ * (Complex.exp (-(1.5 * ↑(mo k 1) * Complex.I)) * (hat k) f + Complex.exp (1.5 * ↑(mo k 1) * Complex.I) * (hat k) f) = (Complex.exp (1.5 * ↑(mo k 1) * Complex.I) + Complex.exp (-(1.5 * ↑(mo k 1) * Complex.I))) / 2 * (hat k) f -/ ring
lemma hdA (f g : S3) : HI (fun k => cos (1.5 * mo k 1) * dens f g k) (ip (Ao f) g) :=
  (hdens _ _).cg (fun k => by simp only [dens, hat_A, Complex.smul_re, Complex.smul_im, smul_eq_mul]; ring) rfl
lemma A_comm (f g : S3) : ip (Ao f) g = ip (Ao g) f := (hdA f g).eq (hdA g f) fun k => by unfold dens; /-> ⊢ cos (1.5 * mo k 1) * (((hat k) f).re * ((hat k) g).re + ((hat k) f).im * ((hat k) g).im) = cos (1.5 * mo k 1) * (((hat k) g).re * ((hat k) f).re + ((hat k) g).im * ((hat k) f).im) -/ ring
lemma A_self (f : S3) : ∫ x, f x * f (x + sv) = ip (Ao f) f := by
  simp only [Ao_eq, map_smul, map_add, LinearMap.smul_apply, LinearMap.add_apply, smul_eq_mul]
  --> ⊢ ∫ (x : Space), f x * f (x + sv) = 1 / 2 * ((ip ((Sh sv) f)) f + (ip ((Sh (-sv)) f)) f)
  rw [← (hip _ _).2, ← (hip _ _).2, ← integral_add_right_eq_self (fun x => Sh sv f x * f x) sv]
  --> ⊢ ∫ (x : Space), f x * f (x + sv) = 1 / 2 * (∫ (x : Space), ((Sh sv) f) (x + sv) * f (x + sv) ∂volume + ∫ (x : Space), (fun x => ((Sh (-sv)) f) x * f x) x)
  simp [Sh_ap, mul_comm (f (_ + sv))]; /-> ⊢ ∫ (x : Space), f x * f (x + sv) = 2⁻¹ * (∫ (x : Space), f x * f (x + sv) ∂volume + ∫ (x : Space), f x * f (x + sv)) -/ ring
lemma Sh_N {s} (h : 0 < s) (c d) : Sh d (N s c) = N s (c + d) := by
  ext x; simp only [Sh_ap, N_ap h]; congr 3; /-> x : Space  ⊢ x - d - c = x - (c + d) -/ abel
lemma hat_N {s} (h : 0 < s) (c k) : hat k (N s c) =
    exp (-s * p2 k / 4) • Complex.exp ((-(2 * π * inner ℝ c k) : ℝ) * Complex.I) := by
  have e := Sh_N h 0 c
  --> e : (Sh c) (N s 0) = N s (0 + c)
  rw [zero_add] at e
  --> e : (Sh c) (N s 0) = N s c
  rw [← e, hat_Sh, Complex.real_smul, mul_comm]; congr 1
  --> ⊢ (hat k) (N s 0) = ↑(rexp (-s * p2 k / 4))
  have := fourier_gaussian_innerProductSpace (b := ((s⁻¹ : ℝ) : ℂ)) (by rw [Complex.ofReal_re]; positivity) k
  --> this : 𝓕 (fun v => Complex.exp (-↑s⁻¹ * ↑‖v‖ ^ 2)) k = (↑π / ↑s⁻¹) ^ (↑(Module.finrank ℝ Space) / 2) * Complex.exp (-↑π ^ 2 * ↑‖k‖ ^ 2 / ↑s⁻¹)
  have q : ((π : ℂ) / (s⁻¹ : ℝ)) ^ ((Module.finrank ℝ Space : ℂ) / 2) = (π * s * √(π * s) : ℝ) := by
    rw [← r32 (by positivity), Complex.ofReal_cpow (by positivity)]; /-> ⊢ (↑π / ↑s⁻¹) ^ (↑(Module.finrank ℝ Space) / 2) = ↑(π * s) ^ ↑(3 / 2) -/ simp
  have z : ((π * s * √(π * s) : ℝ) : ℂ) ≠ 0 := Complex.ofReal_ne_zero.2 (by positivity)
  rw [q] at this
  --> this : 𝓕 (fun v => Complex.exp (-↑s⁻¹ * ↑‖v‖ ^ 2)) k = ↑(π * s * √(π * s)) * Complex.exp (-↑π ^ 2 * ↑‖k‖ ^ 2 / ↑s⁻¹)
  simp only [hat_eq, N_ap h, ng, Real.fourier_eq', smul_eq_mul, Complex.ofReal_div, ← mul_div_assoc, integral_div] at this ⊢
  --> this : ∫ (v : Space), Complex.exp (↑(-2 * π * inner ℝ v k) * Complex.I) * Complex.exp (-↑s⁻¹ * ↑‖v‖ ^ 2) = …
  --> ⊢ (∫ (a : Space), Complex.exp (↑(-2 * π * inner ℝ a k) * Complex.I) * ↑(rexp (-‖a - 0‖ ^ 2 / s))) / ↑(π * s * √(π * s)) = ↑(rexp (-s * p2 k / 4))
  rw [div_eq_iff z]
  --> ⊢ ∫ (a : Space), … = ↑(rexp (-s * p2 k / 4)) * ↑(π * s * √(π * s))
  refine Eq.trans ?_ (this.trans ?_)
  --> ⊢ … = ∫ (v : Space), Complex.exp (↑(-2 * π * inner ℝ v k) * Complex.I) * Complex.exp (-↑s⁻¹ * ↑‖v‖ ^ 2)
  · congr 1; ext x; simp; /-> x : Space  ⊢ Complex.exp (-↑‖x‖ ^ 2 / ↑s) = Complex.exp (-((↑s)⁻¹ * ↑‖x‖ ^ 2)) -/ ring_nf
  --> ⊢ ↑(π * s * √(π * s)) * Complex.exp (-↑π ^ 2 * ↑‖k‖ ^ 2 / ↑s⁻¹) = ↑(rexp (-s * p2 k / 4)) * ↑(π * s * √(π * s))
  · rw [mul_comm]; congr 1; rw [← Complex.ofReal_pow ‖k‖, nsq]; simp [p2, mo]; /-> ⊢ Complex.exp (-(↑π ^ 2 * (↑(k.ofLp 0) ^ 2 + ↑(k.ofLp 1) ^ 2 + ↑(k.ofLp 2) ^ 2) * ↑s)) = Complex.exp (-(↑s * ((2 * ↑π * ↑(k.ofLp 0)) ^ 2 + (2 * ↑π * ↑(k.ofLp 2)) ^ 2 + (2 * ↑π * ↑(k.ofLp 1)) ^ 2)) / 4) -/ ring_nf
lemma hat_heat {s t} (h : 0 < s) (ht : 0 < t) (c k) : hat k (N (s + t) c) = exp (-t * p2 k / 4) • hat k (N s c) := by
  rw [hat_N h, hat_N (add_pos h ht), smul_smul, ← exp_add]; congr 2; /-> ⊢ -(s + t) * p2 k / 4 = -t * p2 k / 4 + -s * p2 k / 4 -/ ring
def mu (t u : ℝ) (k : Space) := exp (-|t| * (mo k 0 ^ 2 + mo k 2 ^ 2) / 4) * exp (-|u| * mo k 1 ^ 2 / 4)
lemma imu (t u f g) : Integrable fun k => mu t u k * dens f g k := by
  refine (hdens f g).1.bdd_mul (c := 1) (by unfold mu mo; fun_prop : Continuous _).aestronglyMeasurable (.of_forall fun k => ?_)
  --> k : Space  ⊢ ‖mu t u k‖ ≤ 1
  rw [mu, ← exp_add, norm_of_nonneg (exp_pos _).le, exp_le_one_iff]
  --> ⊢ -|t| * (mo k 0 ^ 2 + mo k 2 ^ 2) / 4 + -|u| * mo k 1 ^ 2 / 4 ≤ 0
  have : 0 ≤ |t| * (mo k 0 ^ 2 + mo k 2 ^ 2) + |u| * mo k 1 ^ 2 := by positivity
  linarith
def GF (t u : ℝ) : LinearMap.BilinForm ℝ S3 := LinearMap.mk₂ ℝ (fun f g => ∫ k, mu t u k * dens f g k)
  (fun f k g => (HI.of (imu ..)).eq ((HI.of (imu ..)).add (HI.of (imu ..))) fun x => by simp [dens]; /-> ⊢ mu t u x * ((((hat x) f).re + ((hat x) k).re) * ((hat x) g).re + (((hat x) f).im + ((hat x) k).im) * ((hat x) g).im) = mu t u x * (((hat x) f).re * ((hat x) g).re + ((hat x) f).im * ((hat x) g).im) + mu t u x * (((hat x) k).re * ((hat x) g).re + ((hat x) k).im * ((hat x) g).im) -/ ring)
  (fun c f g => (HI.of (imu ..)).eq ((HI.of (imu ..)).mul c) fun x => by simp [dens]; /-> ⊢ mu t u x * (c * ((hat x) f).re * ((hat x) g).re + c * ((hat x) f).im * ((hat x) g).im) = c * (mu t u x * (((hat x) f).re * ((hat x) g).re + ((hat x) f).im * ((hat x) g).im)) -/ ring)
  (fun f k g => (HI.of (imu ..)).eq ((HI.of (imu ..)).add (HI.of (imu ..))) fun x => by simp [dens]; /-> ⊢ mu t u x * (((hat x) f).re * (((hat x) k).re + ((hat x) g).re) + ((hat x) f).im * (((hat x) k).im + ((hat x) g).im)) = mu t u x * (((hat x) f).re * ((hat x) k).re + ((hat x) f).im * ((hat x) k).im) + mu t u x * (((hat x) f).re * ((hat x) g).re + ((hat x) f).im * ((hat x) g).im) -/ ring)
  (fun c f g => (HI.of (imu ..)).eq ((HI.of (imu ..)).mul c) fun x => by simp [dens]; /-> ⊢ mu t u x * (((hat x) f).re * (c * ((hat x) g).re) + ((hat x) f).im * (c * ((hat x) g).im)) = c * (mu t u x * (((hat x) f).re * ((hat x) g).re + ((hat x) f).im * ((hat x) g).im)) -/ ring)
lemma hGF (t u f g) : HI (fun k => mu t u k * dens f g k) (GF t u f g) := HI.of (imu ..)
lemma gauss_cos (b d : Fin 3 → ℝ) (hb : ∀ i, 0 < b i) :
    HI (fun k : Space => exp (-∑ i, π ^ 2 * b i * k i ^ 2) * cos (∑ i, 2 * π * d i * k i))
      (∏ i, exp (-d i ^ 2 / b i) / (√π * √(b i))) := by
  have p : ∀ i, 0 < ((π ^ 2 * b i : ℝ) : ℂ).re := fun i => by have := hb i; rw [Complex.ofReal_re]; /-> i : Fin 3;  this : 0 < b i  ⊢ 0 < π ^ 2 * b i -/ positivity
  have I := GaussianFourier.integrable_cexp_neg_sum_mul_add p (fun i => (2 * π * d i : ℝ) * Complex.I)
  --> I : Integrable (fun v => Complex.exp (-∑ i, ↑(π ^ 2 * b i) * ↑(v i) ^ 2 + ∑ i, ↑(2 * π * d i) * Complex.I * ↑(v i))) volume
  have J := GaussianFourier.integral_cexp_neg_sum_mul_add p (fun i => (2 * π * d i : ℝ) * Complex.I)
  --> J : ∫ (v : Fin 3 → ℝ), Complex.exp (-∑ i, ↑(π ^ 2 * b i) * ↑(v i) ^ 2 + ∑ i, ↑(2 * π * d i) * Complex.I * ↑(v i)) = ∏ i, (↑π / ↑(π ^ 2 * b i)) ^ (1 / 2) * Complex.exp ((↑(2 * π * d i) * Complex.I) ^ 2 / (4 * ↑(π ^ 2 * b i)))
  have K : HI (fun k : Fin 3 → ℝ => exp (-∑ i, π ^ 2 * b i * k i ^ 2) * cos (∑ i, 2 * π * d i * k i))
      (∏ i, exp (-d i ^ 2 / b i) / (√π * √(b i))) := by
    refine (HI.of I.re).cg (fun k => ?_) ?_
    --> k : Fin 3 → ℝ
    --> ⊢ RCLike.re (Complex.exp (-∑ i, ↑(π ^ 2 * b i) * ↑(k i) ^ 2 + ∑ i, ↑(2 * π * d i) * Complex.I * ↑(k i))) = …
    · simp [Complex.exp_re, sq]
    --> ⊢ ∫ (x : Fin 3 → ℝ), RCLike.re (Complex.exp (-∑ i, ↑(π ^ 2 * b i) * ↑(x i) ^ 2 + ∑ i, ↑(2 * π * d i) * Complex.I * ↑(x i))) = ∏ i, …
    · rw [integral_re I, J, ← Complex.ofReal_re (∏ i, _), Complex.ofReal_prod]
      --> ⊢ RCLike.re (∏ i, (↑π / ↑(π ^ 2 * b i)) ^ (1 / 2) * Complex.exp ((↑(2 * π * d i) * Complex.I) ^ 2 / (4 * ↑(π ^ 2 * b i)))) = (∏ i, ↑(rexp (-d i ^ 2 / b i) / (√π * √(b i)))).re
      refine congrArg Complex.re (Finset.prod_congr rfl fun i _ => ?_)
      --> i : Fin 3;  x✝ : i ∈ Finset.univ
      --> ⊢ (↑π / ↑(π ^ 2 * b i)) ^ (1 / 2) * Complex.exp ((↑(2 * π * d i) * Complex.I) ^ 2 / (4 * ↑(π ^ 2 * b i))) = ↑(rexp (-d i ^ 2 / b i) / (√π * √(b i)))
      have := hb i
      --> this : 0 < b i
      rw [show (1 / 2 : ℂ) = (1 / 2 : ℝ) by simp, ← Complex.ofReal_div, ← Complex.ofReal_cpow (by positivity), ← sqrt_eq_rpow,
        show π / (π ^ 2 * b i) = (π * b i)⁻¹ by field_simp, sqrt_inv, sqrt_mul pi_pos.le, div_eq_inv_mul (exp _), mul_pow, Complex.I_sq]
      --> ⊢ ↑(√π * √(b i))⁻¹ * Complex.exp (↑(2 * π * d i) ^ 2 * -1 / (4 * ↑(π ^ 2 * b i))) = ↑((√π * √(b i))⁻¹ * rexp (-d i ^ 2 / b i))
      push_cast; congr 2
      --> ⊢ (2 * ↑π * ↑(d i)) ^ 2 * -1 / (4 * (↑π ^ 2 * ↑(b i))) = -↑(d i) ^ 2 / ↑(b i)
      have : (b i : ℂ) ≠ 0 := by simpa using this.ne'
      field_simp; /-> ⊢ -(2 ^ 2 * ↑(d i) ^ 2) = -(↑(d i) ^ 2 * 4) -/ ring
  have m := PiLp.volume_preserving_ofLp (Fin 3)
  --> m : MeasurePreserving WithLp.ofLp volume volume
  exact ⟨m.integrable_comp_of_integrable K.1, (m.integral_comp (MeasurableEquiv.toLp 2 _).symm.measurableEmbedding _).trans K.2⟩
lemma GF_N {s r t u} (h : 0 < s) (k : 0 < r) (ht : 0 ≤ t) (hu : 0 ≤ u) (c d : Space) :
    GF t u (N s c) (N r d) = exp (-((c 0 - d 0) ^ 2 + (c 2 - d 2) ^ 2) / (s + r + t) + -(c 1 - d 1) ^ 2 / (s + r + u))
      / ((s + r + t) * √(s + r + u)) / (π * √π) := by
  rw [(hGF ..).eq (gauss_cos ![s + r + t, s + r + u, s + r + t] (fun i => c i - d i) (fun i => by fin_cases i <;> simp <;> positivity))]
  --> ⊢ ∏ i, rexp (-(c.ofLp i - d.ofLp i) ^ 2 / ![s + r + t, s + r + u, s + r + t] i) / (√π * √(![s + r + t, s + r + u, s + r + t] i)) = …
  · simp only [Fin.prod_univ_three, div_mul_div_comm, ← exp_add, div_div]; congr 1
    --> ⊢ rexp (-(c.ofLp 0 - d.ofLp 0) ^ 2 / ![s + r + t, s + r + u, s + r + t] 0 + -(c.ofLp 1 - d.ofLp 1) ^ 2 / ![s + r + t, s + r + u, s + r + t] 1 + -(c.ofLp 2 - d.ofLp 2) ^ 2 / ![s + r + t, s + r + u, s + r + t] 2) = …
    · simp; /-> ⊢ -(c.ofLp 0 - d.ofLp 0) ^ 2 / (s + r + t) + … + -(c.ofLp 2 - d.ofLp 2) ^ 2 / (s + r + t) = (-(c.ofLp 2 - d.ofLp 2) ^ 2 + -(c.ofLp 0 - d.ofLp 0) ^ 2) / (s + r + t) + -(c.ofLp 1 - d.ofLp 1) ^ 2 / (s + r + u) -/ ring
    --> ⊢ √π * √(![s + r + t, s + r + u, s + r + t] 0) * (√π * √(![s + r + t, s + r + u, s + r + t] 1)) * (√π * √(![s + r + t, s + r + u, s + r + t] 2)) = (s + r + t) * √(s + r + u) * (π * √π)
    · simp
      --> ⊢ √π * √(s + r + t) * (√π * √(s + r + u)) * (√π * √(s + r + t)) = (s + r + t) * √(s + r + u) * (π * √π)
      calc _ = (√(s + r + t) * √(s + r + t)) * √(s + r + u) * (√π * √π * √π) := by ring
        _ = _ := by rw [mul_self_sqrt pi_pos.le, mul_self_sqrt (by positivity)]
  --> ⊢ ∀ (x : Space), mu t u x * dens (N s c) (N r d) x = rexp (-∑ i, π ^ 2 * ![s + r + t, s + r + u, s + r + t] i * x.ofLp i ^ 2) * cos (∑ i, 2 * π * (c.ofLp i - d.ofLp i) * x.ofLp i)
  · intro x
    --> x : Space
    simp only [dens, hat_N h, hat_N k, Complex.smul_re, Complex.smul_im, Complex.exp_ofReal_mul_I_re, Complex.exp_ofReal_mul_I_im, smul_eq_mul, cos_neg, sin_neg]
    --> ⊢ mu t u x * (rexp (-s * p2 x / 4) * cos (2 * π * inner ℝ c x) * (rexp (-r * p2 x / 4) * cos (2 * π * inner ℝ d x)) + rexp (-s * p2 x / 4) * -sin (2 * π * inner ℝ c x) * (rexp (-r * p2 x / 4) * -sin (2 * π * inner ℝ d x))) = rexp (-∑ x_1, π ^ 2 * ![s + r + t, s + r + u, s + r + t] x_1 * x.ofLp x_1 ^ 2) * cos (∑ x_1, 2 * π * (c.ofLp x_1 - d.ofLp x_1) * x.ofLp x_1)
    rw [show ∑ i, 2 * π * (c i - d i) * x i = 2 * π * inner ℝ c x - 2 * π * inner ℝ d x by simp [inner, Fin.sum_univ_three]; ring, cos_sub,
      show exp (-∑ i, π ^ 2 * ![s + r + t, s + r + u, s + r + t] i * x i ^ 2) = mu t u x * exp (-s * p2 x / 4) * exp (-r * p2 x / 4) by
        simp [mu, ← exp_add, Fin.sum_univ_three, abs_of_nonneg ht, abs_of_nonneg hu, p2, mo]; /-> ⊢ -(π ^ 2 * (s + r + t) * x.ofLp 2 ^ 2) + (-(π ^ 2 * (s + r + u) * x.ofLp 1 ^ 2) + -(π ^ 2 * (s + r + t) * x.ofLp 0 ^ 2)) = -(t * ((2 * π * x.ofLp 0) ^ 2 + (2 * π * x.ofLp 2) ^ 2)) / 4 + -(u * (2 * π * x.ofLp 1) ^ 2) / 4 + -(s * ((2 * π * x.ofLp 0) ^ 2 + (2 * π * x.ofLp 2) ^ 2 + (2 * π * x.ofLp 1) ^ 2)) / 4 + -(r * ((2 * π * x.ofLp 0) ^ 2 + (2 * π * x.ofLp 2) ^ 2 + (2 * π * x.ofLp 1) ^ 2)) / 4 -/ ring]
    --> ⊢ … = mu t u x * rexp (-s * p2 x / 4) * rexp (-r * p2 x / 4) * (cos (2 * π * inner ℝ c x) * cos (2 * π * inner ℝ d x) + sin (2 * π * inner ℝ c x) * sin (2 * π * inner ℝ d x))
    ring
lemma dual_ineq {ι} (s : Finset ι) (c t u : ι → ℝ) (ρ l κ : ℝ)
    (h : ∀ x y : ℝ, 0 ≤ x → 0 < ρ * (x + y ^ 2) / 2 + l * cos (1.5 * y) + κ ∧
      1 ≤ (ρ * (x + y ^ 2) / 2 + l * cos (1.5 * y) + κ) * ∑ i ∈ s, c i * (exp (-|t i| * x / 4) * exp (-|u i| * y ^ 2 / 4))) (z e : S3) :
    0 ≤ 2 * ip z e + ρ * Tk e e + l * ip (Ao e) e + κ * ip e e + (∑ i ∈ s, c i • GF (t i) (u i)) z z := by
  simp only [LinearMap.sum_apply, LinearMap.smul_apply, smul_eq_mul]
  --> ⊢ 0 ≤ 2 * (ip z) e + ρ * (Tk e) e + l * (ip (Ao e)) e + κ * (ip e) e + ∑ x ∈ s, c x * ((GF (t x) (u x)) z) z
  refine ((((((hdens z e).mul 2).add ((hdT e e).mul ρ)).add ((hdA e e).mul l)).add ((hdens e e).mul κ)).add
    (HI.sum s fun i _ => (hGF (t i) (u i) z z).mul (c i))).nn fun k => ?_
  --> k : Space
  --> ⊢ 0 ≤ 2 * dens z e k + ρ * (p2 k / 2 * dens e e k) + l * (cos (1.5 * mo k 1) * dens e e k) + κ * dens e e k + ∑ i ∈ s, c i * (mu (t i) (u i) k * dens z z k)
  obtain ⟨a, b⟩ := h (mo k 0 ^ 2 + mo k 2 ^ 2) (mo k 1) (by positivity)
  --> a : 0 < ρ * (mo k 0 ^ 2 + mo k 2 ^ 2 + mo k 1 ^ 2) / 2 + l * cos (1.5 * mo k 1) + κ
  --> b : 1 ≤ (ρ * (mo k 0 ^ 2 + mo k 2 ^ 2 + mo k 1 ^ 2) / 2 + l * cos (1.5 * mo k 1) + κ) * ∑ i ∈ s, c i * (rexp (-|t i| * (mo k 0 ^ 2 + mo k 2 ^ 2) / 4) * rexp (-|u i| * mo k 1 ^ 2 / 4))
  change 1 ≤ _ * ∑ i ∈ s, c i * mu (t i) (u i) k at b
  --> b : 1 ≤ … * ∑ i ∈ s, c i * mu (t i) (u i) k
  simp only [← mul_assoc (c _), ← Finset.sum_mul]
  --> ⊢ 0 ≤ … + (∑ i ∈ s, c i * mu (t i) (u i) k) * dens z z k
  generalize ∑ i ∈ s, c i * mu (t i) (u i) k = S at *
  --> S : ℝ;  b : 1 ≤ (ρ * (mo k 0 ^ 2 + mo k 2 ^ 2 + mo k 1 ^ 2) / 2 + l * cos (1.5 * mo k 1) + κ) * S
  --> ⊢ 0 ≤ … + S * dens z z k
  have : ∀ m, 0 < m → 1 ≤ m * S → ∀ z e : ℝ, 0 ≤ 2 * z * e + m * e ^ 2 + S * z ^ 2 := fun m a b z e =>
    le_of_mul_le_mul_left (by nlinarith [sq_nonneg (z + m * e), mul_le_mul_of_nonneg_right b (sq_nonneg z)]) a
  unfold dens p2
  linarith [this _ a b (hat k z).re (hat k e).re, this _ a b (hat k z).im (hat k e).im]
lemma heat_ineq {t s : ℝ} (ht : 0 < t) (hs : 0 < s) (w v e : S3) (h : ∀ k, hat k v = (2 / t * (1 - exp (-t * p2 k / 4))) • hat k w) :
    0 ≤ 2 * (Tk w e - ip v e) + s * Tk e e + s⁻¹ * (Tk w w - ip v w) := by
  refine (((((hdT w e).sub (hdens v e)).mul 2).add ((hdT e e).mul s)).add (((hdT w w).sub (hdens v w)).mul s⁻¹)).nn fun k => ?_
  --> k : Space
  --> ⊢ 0 ≤ 2 * (p2 k / 2 * dens w e k - dens v e k) + s * (p2 k / 2 * dens e e k) + s⁻¹ * (p2 k / 2 * dens w w k - dens v w k)
  have p : 0 ≤ p2 k := by unfold p2; /-> ⊢ 0 ≤ mo k 0 ^ 2 + mo k 2 ^ 2 + mo k 1 ^ 2 -/ positivity
  have a : 0 ≤ 2 / t * (1 - exp (-t * p2 k / 4)) := mul_nonneg (by positivity) (sub_nonneg.2 (exp_le_one_iff.2 (by nlinarith)))
  have b : 0 ≤ p2 k / 2 - 2 / t * (1 - exp (-t * p2 k / 4)) := by
    rw [sub_nonneg, div_mul_eq_mul_div, div_le_iff₀ ht]; /-> ⊢ 2 * (1 - rexp (-t * p2 k / 4)) ≤ p2 k / 2 * t -/ linarith [add_one_le_exp (-t * p2 k / 4)]
  simp only [dens, h, Complex.smul_re, Complex.smul_im, smul_eq_mul]
  generalize 2 / t * (1 - exp (-t * p2 k / 4)) = m at *
  --> m : ℝ;  a : 0 ≤ m;  b : 0 ≤ p2 k / 2 - m
  --> ⊢ 0 ≤ 2 * (p2 k / 2 * (((hat k) w).re * ((hat k) e).re + ((hat k) w).im * ((hat k) e).im) - (m * ((hat k) w).re * ((hat k) e).re + m * ((hat k) w).im * ((hat k) e).im)) + s * (p2 k / 2 * (((hat k) e).re * ((hat k) e).re + ((hat k) e).im * ((hat k) e).im)) + s⁻¹ * (p2 k / 2 * (((hat k) w).re * ((hat k) w).re + ((hat k) w).im * ((hat k) w).im) - (m * ((hat k) w).re * ((hat k) w).re + m * ((hat k) w).im * ((hat k) w).im))
  have : ∀ w e : ℝ, 0 ≤ 2 * (p2 k / 2 - m) * w * e + s * p2 k / 2 * e ^ 2 + s⁻¹ * (p2 k / 2 - m) * w ^ 2 := fun w e =>
    le_of_le_of_eq (b := s⁻¹ * (p2 k / 2 - m) * (w + s * e) ^ 2 + s * m * e ^ 2) (by positivity) (by field_simp; /-> h : ∀ (k : Space), (hat k) v = (2 / t * (1 - rexp (-t * p2 k / 4))) • (hat k) w✝;  w e : ℝ  ⊢ (p2 k - 2 * m) * (w + s * e) ^ 2 + s ^ 2 * 2 * m * e ^ 2 = s * e * (2 * (p2 k - 2 * m) * w + s * p2 k * e) + (p2 k - 2 * m) * w ^ 2 -/ ring)
  linarith [this (hat k w).re (hat k e).re, this (hat k w).im (hat k e).im]

def Mu (f : S3) : S3 →ₗ[ℝ] S3 := (pairing (ContinuousLinearMap.mul ℝ ℝ) f).toLinearMap
lemma Mu_ap (f g x) : Mu f g x = f x * g x := rfl
lemma hardy0 (c : Space) (u : S3) (n : ℕ) : ∃ v ≤ Tk u u, HI (fun x => n / (1 + n * ‖x - c‖ ^ 2) * (u x ^ 2 / 8)) v := by
  let W : Space → ℝ := fun x => (1 + n * ‖x - c‖ ^ 2)⁻¹
  have tW : W.HasTemperateGrowth := by
    have := (Function.hasTemperateGrowth_one_add_norm_sq_rpow Space (-1)).comp (f := fun x => √n • (x - c)) (by fun_prop)
    --> this : Function.HasTemperateGrowth ((fun x => (1 + ‖x‖ ^ 2) ^ (-1)) ∘ fun x => √↑n • (x - c))
    simpa [Function.comp_def, W, norm_smul, mul_pow, rpow_neg_one] using this
  have tk : ∀ k, (fun x : Space => x k - c k).HasTemperateGrowth := fun k =>
    (EuclideanSpace.proj k : Space →L[ℝ] ℝ).hasTemperateGrowth.sub (.const _)
  have I : ∀ f : Space → ℝ, f.HasTemperateGrowth → HI (fun x => f x * Mu u u x) (∫ x, f x * Mu u u x) := fun f hf =>
    HI.of ((smulLeftCLM ℝ f (Mu u u)).integrable.congr (.of_forall fun x => by simp [hf]))
  have A : ∀ k, HI (fun x => (x k - c k) * W x * (2 * u x * Dv (ek k) u x) + (W x - 2 * n * ((x k - c k) * W x) ^ 2) * u x ^ 2) 0 := fun k => by
    --> k : Fin 3
    --> ⊢ HI (fun x => (x.ofLp k - c.ofLp k) * W x * (2 * u x * ((Dv (ek k)) u) x) + (W x - 2 * ↑n * ((x.ofLp k - c.ofLp k) * W x) ^ 2) * u x ^ 2) 0
    have t2 : (fun x => W x - 2 * n * ((x k - c k) * W x) ^ 2).HasTemperateGrowth :=
      tW.sub ((Function.HasTemperateGrowth.const (2 * n : ℝ)).mul (((tk k).mul tW).pow 2))
    refine ((ibp (fun x => (x k - c k) * W x) (Mu u u) (ek k) _ ((tk k).mul tW) t2 fun x => ?_).add (I _ t2)).cg (fun x => ?_) (by ring)
    --> x : Space
    --> ⊢ (fderiv ℝ (fun x => (x.ofLp k - c.ofLp k) * W x) x) (ek k) = W x - 2 * ↑n * ((x.ofLp k - c.ofLp k) * W x) ^ 2
    · have d1 : HasFDerivAt (fun x : Space => x k - c k) _ x := (EuclideanSpace.proj k : Space →L[ℝ] ℝ).hasFDerivAt.sub_const (c k)
      --> d1 : HasFDerivAt (fun x => x.ofLp k - c.ofLp k) (EuclideanSpace.proj k) x
      have d2 : HasFDerivAt W _ x := (hasDerivAt_inv (by positivity)).comp_hasFDerivAt x (((fd_nsq c x).const_mul (n:ℝ)).const_add 1)
      --> d2 : HasFDerivAt W (-((1 + ↑n * ‖x - c‖ ^ 2) ^ 2)⁻¹ • ↑n • 2 • (innerSL ℝ) (x - c)) x
      rw [(d1.fun_mul d2).fderiv]; simp [W, ek, EuclideanSpace.inner_single_right]; field_simp; /-> ⊢ -((x.ofLp k - c.ofLp k) ^ 2 * ↑n * 2) + (1 + ↑n * ‖x - c‖ ^ 2) = 1 + ↑n * ‖x - c‖ ^ 2 - (x.ofLp k - c.ofLp k) ^ 2 * ↑n * 2 -/ ring
    --> x : Space
    --> ⊢ (x.ofLp k - c.ofLp k) * W x * ((Dv (ek k)) ((Mu u) u)) x + … * ((Mu u) u) x = (x.ofLp k - c.ofLp k) * W x * (2 * u x * ((Dv (ek k)) u) x) + (W x - 2 * ↑n * ((x.ofLp k - c.ofLp k) * W x) ^ 2) * u x ^ 2
    · rw [Dv_ap _ (Mu u u), show ⇑(Mu u u) = fun x => u x * u x from rfl, fderiv_fun_mul u.differentiableAt u.differentiableAt]
      --> ⊢ (x.ofLp k - c.ofLp k) * W x * (u x • fderiv ℝ (⇑u) x + u x • fderiv ℝ (⇑u) x) (ek k) + … * (fun x => u x * u x) x = …
      simp [Dv_ap]; /-> ⊢ (x.ofLp k - c.ofLp k) * W x * (u x * (fderiv ℝ (⇑u) x) (ek k) + u x * (fderiv ℝ (⇑u) x) (ek k)) + … * (u x * u x) = (x.ofLp k - c.ofLp k) * W x * (2 * u x * (fderiv ℝ (⇑u) x) (ek k)) + … -/ ring
  have B : HI (fun x => n / (1 + n * ‖x - c‖ ^ 2) * (u x ^ 2 / 8)) _ := ((I W tW).mul (n / 8)).cg (fun x => by simp only [W, Mu_ap]; ring) rfl
  --> B : HI (fun x => ↑n / (1 + ↑n * ‖x - c‖ ^ 2) * (u x ^ 2 / 8)) (↑n / 8 * ∫ (x : Space), W x * ((Mu u) u) x)
  refine ⟨_, ?_, B⟩
  --> ⊢ ↑n / 8 * ∫ (x : Space), W x * ((Mu u) u) x ≤ (Tk u) u
  refine (B.le ((hTk u u).add ((HI.usum A).mul (n / 4))) fun x => ?_).trans (by simp)
  --> x : Space
  --> ⊢ ↑n / (1 + ↑n * ‖x - c‖ ^ 2) * (u x ^ 2 / 8) ≤ 1 / 2 * ∑ k, ((Dv (ek k)) u) x * ((Dv (ek k)) u) x + ↑n / 4 * ∑ i, ((x.ofLp i - c.ofLp i) * W x * (2 * u x * ((Dv (ek i)) u) x) + (W x - 2 * ↑n * ((x.ofLp i - c.ofLp i) * W x) ^ 2) * u x ^ 2)
  have e : W x * (1 + n * ‖x - c‖ ^ 2) = 1 := inv_mul_cancel₀ (by positivity)
  change n * W x * _ ≤ _
  --> ⊢ ↑n * W x * (u x ^ 2 / 8) ≤ …
  generalize W x = w at *
  --> w : ℝ;  e : w * (1 + ↑n * ‖x - c‖ ^ 2) = 1
  --> ⊢ ↑n * w * (u x ^ 2 / 8) ≤ … + ↑n / 4 * ∑ i, ((x.ofLp i - c.ofLp i) * w * (2 * u x * ((Dv (ek i)) u) x) + (w - 2 * ↑n * ((x.ofLp i - c.ofLp i) * w) ^ 2) * u x ^ 2)
  simp only [nsq, PiLp.sub_apply, Fin.sum_univ_three] at e ⊢
  --> e : w * (1 + ↑n * ((x.ofLp 0 - c.ofLp 0) ^ 2 + (x.ofLp 1 - c.ofLp 1) ^ 2 + (x.ofLp 2 - c.ofLp 2) ^ 2)) = 1
  --> ⊢ (long)
  have q := fun k => sq_nonneg (Dv (ek k) u x + n / 2 * (x k - c k) * w * u x)
  --> q : ∀ (k : Fin 3), 0 ≤ (((Dv (ek k)) u) x + ↑n / 2 * (x.ofLp k - c.ofLp k) * w * u x) ^ 2  ⊢ (long)
  linarith [q 0, q 1, q 2, congrArg (n * w * u x ^ 2 * ·) e, show 0 ≤ n * w ^ 2 * u x ^ 2 by positivity]
lemma hardy (c : Space) (u : S3) : ∃ v ≤ Tk u u, HI (fun x => (‖x - c‖ ^ 2)⁻¹ * (u x ^ 2 / 8)) v := by
  choose v h1 h2 using hardy0 c u
  --> v : ℕ → ℝ;  h1 : ∀ (n : ℕ), v n ≤ (Tk u) u
  --> h2 : ∀ (n : ℕ), HI (fun x => ↑n / (1 + ↑n * ‖x - c‖ ^ 2) * (u x ^ 2 / 8)) (v n)
  have m : ∀ x : Space, Monotone fun n : ℕ => n / (1 + n * ‖x - c‖ ^ 2) * (u x ^ 2 / 8) := fun x a b h => by
    --> x : Space;  a b : ℕ;  h : a ≤ b
    --> ⊢ (fun n => ↑n / (1 + ↑n * ‖x - c‖ ^ 2) * (u x ^ 2 / 8)) a ≤ (fun n => ↑n / (1 + ↑n * ‖x - c‖ ^ 2) * (u x ^ 2 / 8)) b
    have : (a:ℝ) ≤ b := by exact_mod_cast h
    refine mul_le_mul_of_nonneg_right ?_ (by positivity)
    --> ⊢ ↑a / (1 + ↑a * ‖x - c‖ ^ 2) ≤ ↑b / (1 + ↑b * ‖x - c‖ ^ 2)
    rw [div_le_div_iff₀ (by positivity) (by positivity)]; /-> ⊢ ↑a * (1 + ↑b * ‖x - c‖ ^ 2) ≤ ↑b * (1 + ↑a * ‖x - c‖ ^ 2) -/ linarith
  have l : ∀ᵐ x : Space, Tendsto (fun n : ℕ => n / (1 + n * ‖x - c‖ ^ 2) * (u x ^ 2 / 8)) atTop (𝓝 ((‖x - c‖ ^ 2)⁻¹ * (u x ^ 2 / 8))) := by
    filter_upwards [ae_ne c] with x hx
    --> x : Space;  hx : 0 < ‖x - c‖
    apply Tendsto.mul_const
    --> ⊢ Tendsto (fun x_1 => ↑x_1 / (1 + ↑x_1 * ‖x - c‖ ^ 2)) atTop (𝓝 (‖x - c‖ ^ 2)⁻¹)
    have := ((tendsto_inv_atTop_nhds_zero_nat (𝕜 := ℝ)).add_const (‖x - c‖ ^ 2)).inv₀ (by positivity)
    --> this : Tendsto (fun x_1 => ((↑x_1)⁻¹ + ‖x - c‖ ^ 2)⁻¹) atTop (𝓝 (0 + ‖x - c‖ ^ 2)⁻¹)
    rw [zero_add] at this
    --> this : Tendsto (fun x_1 => ((↑x_1)⁻¹ + ‖x - c‖ ^ 2)⁻¹) atTop (𝓝 (‖x - c‖ ^ 2)⁻¹)
    refine this.congr' ?_
    --> ⊢ (fun x_1 => ((↑x_1)⁻¹ + ‖x - c‖ ^ 2)⁻¹) =ᶠ[atTop] fun x_1 => ↑x_1 / (1 + ↑x_1 * ‖x - c‖ ^ 2)
    filter_upwards [eventually_gt_atTop 0] with n hn
    --> n : ℕ;  hn : 0 < n  ⊢ ((↑n)⁻¹ + ‖x - c‖ ^ 2)⁻¹ = ↑n / (1 + ↑n * ‖x - c‖ ^ 2)
    field_simp
  have I : Integrable fun x => (‖x - c‖ ^ 2)⁻¹ * (u x ^ 2 / 8) := by
    refine ⟨(by fun_prop : Measurable _).aestronglyMeasurable, (hasFiniteIntegral_iff_ofReal (.of_forall fun x => by positivity)).2 ?_⟩
    --> ⊢ ∫⁻ (a : Space), ENNReal.ofReal ((‖a - c‖ ^ 2)⁻¹ * (u a ^ 2 / 8)) < ⊤
    refine lt_of_le_of_lt (b := ENNReal.ofReal (Tk u u)) ?_ ENNReal.ofReal_lt_top
    --> ⊢ ∫⁻ (a : Space), ENNReal.ofReal ((‖a - c‖ ^ 2)⁻¹ * (u a ^ 2 / 8)) ≤ ENNReal.ofReal ((Tk u) u)
    refine le_of_tendsto' (lintegral_tendsto_of_tendsto_of_monotone (fun n => (h2 n).1.aemeasurable.ennreal_ofReal)
      (.of_forall fun x a b h => ENNReal.ofReal_le_ofReal (m x h)) (l.mono fun x => ENNReal.tendsto_ofReal)) fun n => ?_
    --> n : ℕ
    --> ⊢ ∫⁻ (x : Space), ENNReal.ofReal (↑n / (1 + ↑n * ‖x - c‖ ^ 2) * (u x ^ 2 / 8)) ≤ ENNReal.ofReal ((Tk u) u)
    rw [← ofReal_integral_eq_lintegral_ofReal (h2 n).1 (.of_forall fun x => by positivity), (h2 n).2]
    --> ⊢ ENNReal.ofReal (v n) ≤ ENNReal.ofReal ((Tk u) u)
    exact ENNReal.ofReal_le_ofReal (h1 n)
  exact ⟨_, le_of_tendsto' (integral_tendsto_of_tendsto_of_monotone (fun n => (h2 n).1) I (.of_forall m) l)
    (fun n => (h2 n).2.le.trans (h1 n)), HI.of I⟩
lemma iVn (c : Space) (f g : S3) : Integrable fun x => ‖x - c‖⁻¹ * (f x * g x) := by
  obtain ⟨v, -, h⟩ := hardy c f
  --> v : ℝ;  h : HI (fun x => (‖x - c‖ ^ 2)⁻¹ * (f x ^ 2 / 8)) v
  refine ((h.mul 8).add (hip g g)).1.mono' (by fun_prop : Measurable _).aestronglyMeasurable (.of_forall fun x => ?_)
  --> x : Space  ⊢ ‖‖x - c‖⁻¹ * (f x * g x)‖ ≤ 8 * ((‖x - c‖ ^ 2)⁻¹ * (f x ^ 2 / 8)) + g x * g x
  rw [norm_eq_abs, abs_le, ← inv_pow]
  --> ⊢ -(8 * (‖x - c‖⁻¹ ^ 2 * (f x ^ 2 / 8)) + g x * g x) ≤ ‖x - c‖⁻¹ * (f x * g x) ∧ ‖x - c‖⁻¹ * (f x * g x) ≤ 8 * (‖x - c‖⁻¹ ^ 2 * (f x ^ 2 / 8)) + g x * g x
  constructor <;> nlinarith [sq_nonneg (‖x - c‖⁻¹ * f x + g x), sq_nonneg (‖x - c‖⁻¹ * f x - g x)]
def Vn (c : Space) : LinearMap.BilinForm ℝ S3 := wform _ (iVn c)
lemma hVn (c : Space) (f g : S3) : HI (fun x => ‖x - c‖⁻¹ * (f x * g x)) (Vn c f g) := HI.of (iVn ..)
lemma Vn_N {s t} (h : 0 < s) (k : 0 < t) (c d e) :
    Vn e (N s c) (N t d) = ng (s + t) (‖c - d‖ ^ 2) * kc (ps s t) (‖pc s t c d - e‖ ^ 2) :=
  (hVn ..).eq ((hkc1 (ps_pos h k) _ e).mul _) fun x => by rw [N_mul h k]; /-> ⊢ ‖x - e‖⁻¹ * (ng (s + t) (‖c - d‖ ^ 2) * (N (ps s t) (pc s t c d)) x) = ng (s + t) (‖c - d‖ ^ 2) * ((N (ps s t) (pc s t c d)) x / ‖x - e‖) -/ ring
lemma Mu_N {s t} (h : 0 < s) (k : 0 < t) (c d) : Mu (N s c) (N t d) = ng (s + t) (‖c - d‖ ^ 2) • N (ps s t) (pc s t c d) := by
  ext x; /-> x : Space  ⊢ ((Mu (N s c)) (N t d)) x = (ng (s + t) (‖c - d‖ ^ 2) • N (ps s t) (pc s t c d)) x -/ exact N_mul h k c d x

def BM {α} [MeasurableSpace α] (f : α → ℝ) : Prop := Measurable f ∧ ∃ C, ∀ x, ‖f x‖ ≤ C
section
variable {α β : Type*} [MeasurableSpace α] [MeasurableSpace β] {f g : α → ℝ}
lemma BM.const (c : ℝ) : BM fun _ : α => c := ⟨measurable_const, _, fun _ => le_rfl⟩
lemma BM.add : BM f → BM g → BM fun x => f x + g x
  | ⟨a, _, b⟩, ⟨c, _, d⟩ => ⟨a.add c, _, fun x => norm_add_le_of_le (b x) (d x)⟩
lemma BM.sub : BM f → BM g → BM fun x => f x - g x
  | ⟨a, _, b⟩, ⟨c, _, d⟩ => ⟨a.sub c, _, fun x => norm_sub_le_of_le (b x) (d x)⟩
lemma BM.mul : BM f → BM g → BM fun x => f x * g x
  | ⟨a, _, b⟩, ⟨c, _, d⟩ => ⟨a.mul c, _, fun x => norm_mul_le_of_le (b x) (d x)⟩
lemma BM.sq (h : BM f) : BM fun x => f x ^ 2 := by simpa only [pow_two] using h.mul h
lemma BM.comp (h : BM f) (k : β → α) (m : Measurable k := by fun_prop) : BM fun x => f (k x) :=
  ⟨h.1.comp m, h.2.imp fun _ a x => a _⟩
lemma BM.int (h : BM f) {μ : Measure α} [IsFiniteMeasure μ] : Integrable f μ :=
  .of_bound h.1.aestronglyMeasurable _ (.of_forall h.2.choose_spec)
lemma BM.imul (h : BM f) {μ : Measure α} (k : Integrable g μ) : Integrable (fun x => f x * g x) μ :=
  k.bdd_mul h.1.aestronglyMeasurable (.of_forall h.2.choose_spec)
lemma BM.avg {f : α × β → ℝ} (h : BM f) (ν : Measure β) [IsFiniteMeasure ν] : BM fun x => ∫ y, f (x, y) ∂ν := …  -- left out, as it's much like another proof
lemma var_eq (h : BM f) (μ : Measure α) [IsProbabilityMeasure μ] (c : ℝ) :
    ∫ x, (f x - c) ^ 2 ∂μ = ∫ x, f x ^ 2 ∂μ - 2 * c * ∫ x, f x ∂μ + c ^ 2 := by
  simp only [show ∀ x, (f x - c) ^ 2 = f x ^ 2 - 2 * c * f x + c ^ 2 from fun x => by ring]
  --> ⊢ ∫ (x : α), f x ^ 2 - 2 * c * f x + c ^ 2 ∂μ = ∫ (x : α), f x ^ 2 ∂μ - 2 * c * ∫ (x : α), f x ∂μ + c ^ 2
  rw [integral_add (h.sq.sub ((BM.const _).mul h)).int (BM.const _).int, integral_sub h.sq.int ((BM.const _).mul h).int, integral_const_mul]; /-> ⊢ ∫ (a : α), f a ^ 2 ∂μ - 2 * c * ∫ (a : α), f a ∂μ + ∫ (a : α), c ^ 2 ∂μ = … -/ simp
lemma var_le (h : BM f) (μ : Measure α) [IsProbabilityMeasure μ] (c : ℝ) :
    ∫ x, f x ^ 2 ∂μ - (∫ x, f x ∂μ) ^ 2 ≤ ∫ x, (f x - c) ^ 2 ∂μ := by
  rw [var_eq h]; /-> ⊢ ∫ (x : α), f x ^ 2 ∂μ - (∫ (x : α), f x ∂μ) ^ 2 ≤ ∫ (x : α), f x ^ 2 ∂μ - 2 * c * ∫ (x : α), f x ∂μ + c ^ 2 -/ nlinarith [sq_nonneg (∫ x, f x ∂μ - c)]
lemma tensor (μ : Measure α) (ν : Measure β) [IsProbabilityMeasure μ] [IsProbabilityMeasure ν] {f g k : α × β → ℝ}
    (hf : BM f) (hg : BM g) (hk : BM k) (c : α) (h1 : ∀ y, ∫ x, (f (x, y) - f (c, y)) ^ 2 ∂μ ≤ ∫ x, g (x, y) ∂μ)
    (h2 : ∀ x, ∫ y, f (x, y) ^ 2 ∂ν - (∫ y, f (x, y) ∂ν) ^ 2 ≤ ∫ y, k (x, y) ∂ν) :
    ∫ z, f z ^ 2 ∂μ.prod ν - (∫ z, f z ∂μ.prod ν) ^ 2 ≤ ∫ z, g z + k z ∂μ.prod ν := by
  have hd := hf.sub (hf.comp fun z : α × β => (c, z.2))
  --> hd : BM fun x => f x - f (c, x.2)
  have a := integral_mono (μ := μ) ((hf.sq.avg ν).sub (hf.avg ν).sq).int (hk.avg ν).int h2
  --> a : ∫ (x : α), ∫ (y : β), f (x, y) ^ 2 ∂ν - (∫ (y : β), f (x, y) ∂ν) ^ 2 ∂μ ≤ ∫ (x : α), ∫ (y : β), k (x, y) ∂ν ∂μ
  rw [integral_sub (hf.sq.avg ν).int (hf.avg ν).sq.int] at a
  --> a : ∫ (a : α), ∫ (y : β), f (a, y) ^ 2 ∂ν ∂μ - ∫ (a : α), (∫ (y : β), f (a, y) ∂ν) ^ 2 ∂μ ≤ …
  have b := var_le (hf.avg ν) μ (∫ y, f (c, y) ∂ν)
  --> b : ∫ (x : α), (∫ (y : β), f (x, y) ∂ν) ^ 2 ∂μ - (∫ (x : α), ∫ (y : β), f (x, y) ∂ν ∂μ) ^ 2 ≤ ∫ (x : α), (∫ (y : β), f (x, y) ∂ν - ∫ (y : β), f (c, y) ∂ν) ^ 2 ∂μ
  have d : ∫ x, (∫ y, f (x, y) ∂ν - ∫ y, f (c, y) ∂ν) ^ 2 ∂μ ≤ ∫ z, (f z - f (c, z.2)) ^ 2 ∂μ.prod ν := by
    rw [integral_prod _ hd.sq.int]
    --> ⊢ … ≤ ∫ (x : α), ∫ (y : β), (f (x, y) - f (c, (x, y).2)) ^ 2 ∂ν ∂μ
    refine integral_mono ((hf.avg ν).sub (.const _)).sq.int (hd.sq.avg ν).int fun x => ?_
    --> x : α
    --> ⊢ (∫ (y : β), f (x, y) ∂ν - ∫ (y : β), f (c, y) ∂ν) ^ 2 ≤ ∫ (y : β), (f (x, y) - f (c, (x, y).2)) ^ 2 ∂ν
    have := (integral_nonneg fun _ => sq_nonneg _).trans (var_eq (hd.comp fun y : β => (x, y)) ν (∫ y, f (x, y) - f (c, y) ∂ν)).le
    --> this : 0 ≤ ∫ (x_1 : β), (f (x, x_1) - f (c, (x, x_1).2)) ^ 2 ∂ν - (2 * ∫ (y : β), f (x, y) - f (c, y) ∂ν) * ∫ (x_1 : β), f (x, x_1) - f (c, (x, x_1).2) ∂ν + (∫ (y : β), f (x, y) - f (c, y) ∂ν) ^ 2
    dsimp only at this ⊢
    --> this : 0 ≤ ∫ (x_1 : β), (f (x, x_1) - f (c, x_1)) ^ 2 ∂ν - … * ∫ (x_1 : β), f (x, x_1) - f (c, x_1) ∂ν + …
    --> ⊢ (∫ (y : β), f (x, y) ∂ν - ∫ (y : β), f (c, y) ∂ν) ^ 2 ≤ ∫ (y : β), (f (x, y) - f (c, y)) ^ 2 ∂ν
    rw [← integral_sub (hf.comp fun y : β => (x, y)).int (hf.comp fun y : β => (c, y)).int]; /-> ⊢ (∫ (a : β), f (x, a) - f (c, a) ∂ν) ^ 2 ≤ ∫ (y : β), (f (x, y) - f (c, y)) ^ 2 ∂ν -/ linarith
  have e : ∫ z, (f z - f (c, z.2)) ^ 2 ∂μ.prod ν ≤ ∫ z, g z ∂μ.prod ν := by
    rw [integral_prod_symm _ hd.sq.int, integral_prod_symm _ hg.int]
    --> ⊢ ∫ (y : β), ∫ (x : α), (f (x, y) - f (c, (x, y).2)) ^ 2 ∂μ ∂ν ≤ ∫ (y : β), ∫ (x : α), g (x, y) ∂μ ∂ν
    exact integral_mono hd.sq.int.integral_prod_right hg.int.integral_prod_right h1
  rw [integral_add hg.int hk.int, integral_prod _ hf.sq.int, integral_prod _ hf.int, integral_prod _ hk.int]
  --> ⊢ ∫ (x : α), ∫ (y : β), f (x, y) ^ 2 ∂ν ∂μ - (∫ (x : α), ∫ (y : β), f (x, y) ∂ν ∂μ) ^ 2 ≤ ∫ (a : α × β), g a ∂μ.prod ν + ∫ (x : α), ∫ (y : β), k (x, y) ∂ν ∂μ
  linarith
end
lemma sBM (f : S3) : BM f := ⟨smeas f, sbd f⟩
def w1 (s x : ℝ) := exp (-s⁻¹ * x ^ 2) / √(π * s)
lemma w1_nn (s x) : 0 ≤ w1 s x := by unfold w1; positivity
@[fun_prop] lemma w1_m (s) : Measurable (w1 s) := by unfold w1; fun_prop
def g1 (s : ℝ) : Measure ℝ := volume.withDensity fun x => ENNReal.ofReal (w1 s x)
lemma iw1 {s} (h : 0 < s) : Integrable (w1 s) := (integrable_exp_neg_mul_sq (inv_pos.2 h)).div_const _
lemma g1_prob {s} (h : 0 < s) : IsProbabilityMeasure (g1 s) := ⟨by
  rw [g1, withDensity_apply _ .univ, Measure.restrict_univ, ← ofReal_integral_eq_lintegral_ofReal (iw1 h) (.of_forall (w1_nn s))]
  simp only [w1, integral_div, integral_gaussian, div_inv_eq_mul]; rw [div_self (by positivity)]; simp⟩
lemma poin1 {s} (h : 0 < s) {u v : ℝ → ℝ} (bu : BM u) (bv : BM v) (cv : Continuous v) (d : ∀ x, HasDerivAt u (v x) x) :
    ∫ x, (u x - u 0) ^ 2 ∂g1 s ≤ ∫ x, s / 2 * v x ^ 2 ∂g1 s := by
  have T : ∀ f : ℝ → ℝ, ∫ x, f x ∂g1 s = ∫ x, f x * w1 s x := fun f => by
    --> f : ℝ → ℝ  ⊢ ∫ (x : ℝ), f x ∂g1 s = ∫ (x : ℝ), f x * w1 s x
    rw [g1, integral_withDensity_eq_integral_toReal_smul (by fun_prop) (by simp)]; /-> ⊢ ∫ (x : ℝ), (ENNReal.ofReal (w1 s x)).toReal • f x ∂volume = ∫ (x : ℝ), f x * w1 s x -/ simp [w1_nn, mul_comm]
  rw [T, T]
  --> ⊢ ∫ (x : ℝ), (u x - u 0) ^ 2 * w1 s x ≤ ∫ (x : ℝ), s / 2 * v x ^ 2 * w1 s x
  obtain ⟨C, hC⟩ := bv.sq.2
  --> C : ℝ;  hC : ∀ (x : ℝ), ‖(fun x => v x ^ 2) x‖ ≤ C
  obtain ⟨P, P0, dP, bP⟩ : ∃ P : ℝ → ℝ, P 0 = 0 ∧ (∀ x, HasDerivAt P (v x ^ 2) x) ∧ ∀ x, ‖P x‖ ≤ C * |x - 0| :=
    ⟨fun x => ∫ t in (0:ℝ)..x, v t ^ 2, by simp, fun x => ((cv.pow 2).integral_hasStrictDerivAt 0 x).hasDerivAt,
      fun x => intervalIntegral.norm_integral_le_of_norm_le_const fun t _ => hC t⟩
  have cP : Continuous P := continuous_iff_continuousAt.2 fun x => (dP x).continuousAt
  have I : ∀ n : ℕ, Integrable fun x => x ^ n * P x * w1 s x := fun n => by
    --> n : ℕ  ⊢ Integrable (fun x => x ^ n * P x * w1 s x) volume
    have := (integrable_rpow_mul_exp_neg_mul_sq (inv_pos.2 h) (s := (n + 1 : ℕ)) (by linarith [Nat.cast_nonneg (α := ℝ) (n + 1)])).div_const √(π * s)
    --> this : Integrable (fun x => x ^ ↑(n + 1) * rexp (-s⁻¹ * x ^ 2) / √(π * s)) volume
    simp only [rpow_natCast, mul_div_assoc] at this
    --> this : Integrable (fun x => x ^ (n + 1) * (rexp (-s⁻¹ * x ^ 2) / √(π * s))) volume
    refine (this.norm.const_mul C).mono' (by fun_prop : Measurable _).aestronglyMeasurable (.of_forall fun x => ?_)
    --> x : ℝ  ⊢ ‖x ^ n * P x * w1 s x‖ ≤ C * ‖x ^ (n + 1) * (rexp (-s⁻¹ * x ^ 2) / √(π * s))‖
    have := mul_le_mul_of_nonneg_right (bP x) (show 0 ≤ |x ^ n| * |w1 s x| by positivity)
    --> this : ‖P x‖ * (|x ^ n| * |w1 s x|) ≤ C * |x - 0| * (|x ^ n| * |w1 s x|)
    simp only [norm_eq_abs, abs_mul, pow_succ x n, sub_zero, w1] at this ⊢; /-> this : |P x| * (|x ^ n| * |rexp (-s⁻¹ * x ^ 2) / √(π * s)|) ≤ C * |x| * (|x ^ n| * |rexp (-s⁻¹ * x ^ 2) / √(π * s)|)  ⊢ |x ^ n| * |P x| * |rexp (-s⁻¹ * x ^ 2) / √(π * s)| ≤ C * (|x ^ n| * |x| * |rexp (-s⁻¹ * x ^ 2) / √(π * s)|) -/ linarith
  have J := (((BM.const (s / 2)).mul bv.sq).imul (iw1 h))
  --> J : Integrable (fun x => s / 2 * v x ^ 2 * w1 s x) volume
  have Z := integral_eq_zero_of_hasDerivAt_of_integrable (fun x => ?_) (J.sub (I 1)) ((I 0).const_mul (s / 2))
  --> Z : ∫ (x : ℝ), ((fun x => s / 2 * v x ^ 2 * w1 s x) - fun x => x ^ 1 * P x * w1 s x) x = 0
  · rw [integral_sub' J (I 1), sub_eq_zero] at Z
    --> Z : ∫ (a : ℝ), s / 2 * v a ^ 2 * w1 s a ∂volume = ∫ (a : ℝ), a ^ 1 * P a * w1 s a ∂volume
    rw [Z]
    --> ⊢ ∫ (x : ℝ), (u x - u 0) ^ 2 * w1 s x ≤ ∫ (a : ℝ), a ^ 1 * P a * w1 s a ∂volume
    refine integral_mono ((bu.sub (.const _)).sq.imul (iw1 h)) (I 1) fun x => mul_le_mul_of_nonneg_right ?_ (w1_nn _ _)
    --> x : ℝ  ⊢ (u x - u 0) ^ 2 ≤ x ^ 1 * P x
    rcases eq_or_ne x 0 with rfl | hx
    --> ⊢ (u 0 - u 0) ^ 2 ≤ 0 ^ 1 * P 0
    · simp
    --> hx : x ≠ 0
    obtain ⟨a, ha⟩ : ∃ a, u x = u 0 + a * x := ⟨(u x - u 0) / x, by field_simp; /-> ⊢ u x = u 0 + (u x - u 0) -/ ring⟩
    have m : Monotone fun t => P t - 2 * a * u t + a ^ 2 * t :=
      monotone_of_hasDerivAt_nonneg (fun t => ((dP t).sub ((d t).const_mul (2 * a))).add ((hasDerivAt_id' t).const_mul (a ^ 2)))
        fun t => by simp; /-> t : ℝ  ⊢ 0 ≤ v t ^ 2 - 2 * a * v t + a ^ 2 -/ nlinarith [sq_nonneg (v t - a)]
    rcases le_total 0 x with k | k <;> have := m k <;> simp only [ha, P0] at this ⊢ <;> nlinarith
  --> x : ℝ
  --> ⊢ HasDerivAt (fun x => s / 2 * (x ^ 0 * P x * w1 s x)) (((fun x => s / 2 * v x ^ 2 * w1 s x) - fun x => x ^ 1 * P x * w1 s x) x) x
  · simp only [pow_zero, one_mul]
    --> ⊢ HasDerivAt (fun x => s / 2 * (P x * w1 s x)) … x
    refine (((dP x).mul ((((hasDerivAt_pow 2 x).const_mul (-s⁻¹)).exp).div_const √(π * s))).const_mul (s / 2)).congr_deriv ?_
    --> ⊢ s / 2 * (v x ^ 2 * (rexp (-s⁻¹ * x ^ 2) / √(π * s)) + P x * (rexp (-s⁻¹ * x ^ 2) * (-s⁻¹ * (↑2 * x ^ (2 - 1))) / √(π * s))) = … x
    simp only [w1, Pi.sub_apply]; generalize exp _ = z; simp; field_simp; /-> z : ℝ  ⊢ z * (s * v x ^ 2 + -(2 * P x * x)) = z * (s * v x ^ 2 - 2 * P x * x) -/ ring
lemma poincare {s} (h : 0 < s) (c : Space) (u : S3) :
    ip (Mu (N s c) u) u - ip (N s c) u ^ 2 ≤ s / 2 * ∑ k, ip (Mu (N s c) (Dv (ek k) u)) (Dv (ek k) u) := by
  have := g1_prob h
  --> this : IsProbabilityMeasure (g1 s)
  let m : ℝ × ℝ × ℝ → Space := fun z => c + z.1 • ek 0 + z.2.1 • ek 1 + z.2.2 • ek 2
  have cm : Continuous m := by fun_prop
  have T : ∀ f : Space → ℝ, ∫ z, f (m z) ∂(g1 s).prod ((g1 s).prod (g1 s)) = ∫ x, N s c x * f x := fun f => by
    --> f : Space → ℝ
    --> ⊢ ∫ (z : ℝ × ℝ × ℝ), f (m z) ∂(g1 s).prod ((g1 s).prod (g1 s)) = ∫ (x : Space), (N s c) x * f x
    rw [g1, prod_withDensity (by fun_prop) (by fun_prop), prod_withDensity (by fun_prop) (by fun_prop),
      integral_withDensity_eq_integral_toReal_smul (by fun_prop) (.of_forall fun z => by finiteness), ← integral_add_left_eq_self _ c]
    --> ⊢ ∫ (x : ℝ × ℝ × ℝ), (ENNReal.ofReal (w1 s x.1) * (ENNReal.ofReal (w1 s x.2.1) * ENNReal.ofReal (w1 s x.2.2))).toReal • f (m x) ∂volume.prod (volume.prod volume) = ∫ (x : Space), (N s c) (c + x) * f (c + x) ∂volume
    let e : Space ≃ᵐ ℝ × ℝ × ℝ := (MeasurableEquiv.toLp 2 _).symm.trans ((MeasurableEquiv.piFinSuccAbove (fun _ => ℝ) 0).trans
      ((MeasurableEquiv.refl ℝ).prodCongr MeasurableEquiv.finTwoArrow))
    have me : MeasurePreserving e volume (volume.prod (volume.prod volume)) := (((MeasurePreserving.id volume).prod (volume_preserving_finTwoArrow ℝ)).comp
      (volume_preserving_piFinSuccAbove (fun _ => ℝ) 0)).comp (PiLp.volume_preserving_ofLp (Fin 3))
    rw [← me.integral_comp']; congr 1; ext x
    --> x : Space
    --> ⊢ (ENNReal.ofReal (w1 s (e x).1) * (ENNReal.ofReal (w1 s (e x).2.1) * ENNReal.ofReal (w1 s (e x).2.2))).toReal • f (m (e x)) = (N s c) (c + x) * f (c + x)
    rw [show e x = (x 0, x 1, x 2) from rfl, smul_eq_mul]; congr 1
    --> ⊢ (ENNReal.ofReal (w1 s (x.ofLp 0, x.ofLp 1, x.ofLp 2).1) * (ENNReal.ofReal (w1 s (x.ofLp 0, x.ofLp 1, x.ofLp 2).2.1) * ENNReal.ofReal (w1 s (x.ofLp 0, x.ofLp 1, x.ofLp 2).2.2))).toReal = (N s c) (c + x)
    · simp only [ENNReal.toReal_mul, ENNReal.toReal_ofReal (w1_nn _ _)]
      --> ⊢ w1 s (x.ofLp 0) * (w1 s (x.ofLp 1) * w1 s (x.ofLp 2)) = (N s c) (c + x)
      simp only [w1, N_ap h, ng, div_mul_div_comm, ← exp_add, add_sub_cancel_left, nsq]
      --> ⊢ rexp (-s⁻¹ * x.ofLp 0 ^ 2 + (-s⁻¹ * x.ofLp 1 ^ 2 + -s⁻¹ * x.ofLp 2 ^ 2)) / (√(π * s) * (√(π * s) * √(π * s))) = rexp (-(x.ofLp 0 ^ 2 + x.ofLp 1 ^ 2 + x.ofLp 2 ^ 2) / s) / (π * s * √(π * s))
      rw [mul_self_sqrt (by positivity)]; /-> ⊢ … / (√(π * s) * (π * s)) = … -/ ring_nf
    --> ⊢ f (m (x.ofLp 0, x.ofLp 1, x.ofLp 2)) = f (c + x)
    · congr 1; ext k; /-> k : Fin 3  ⊢ (m (x.ofLp 0, x.ofLp 1, x.ofLp 2)).ofLp k = (c + x).ofLp k -/ fin_cases k <;> simp [m, ek]
  have B : ∀ f : S3, BM fun z => f (m z) := fun f => (sBM f).comp m cm.measurable
  have G := fun k => (BM.const (s / 2)).mul (B (Dv (ek k) u)).sq
  --> G : ∀ (k : Fin 3), BM fun x => s / 2 * ((Dv (ek k)) u) (m x) ^ 2
  have L : ∀ (v : Space) (l : ℝ → Space), (∀ t, l t = l 0 + t • v) →
      ∫ x, (u (l x) - u (l 0)) ^ 2 ∂g1 s ≤ ∫ x, s / 2 * Dv v u (l x) ^ 2 ∂g1 s := fun v l e => by
    --> v : Space;  l : ℝ → Space;  e : ∀ (t : ℝ), l t = l 0 + t • v
    --> ⊢ ∫ (x : ℝ), (u (l x) - u (l 0)) ^ 2 ∂g1 s ≤ ∫ (x : ℝ), s / 2 * ((Dv v) u) (l x) ^ 2 ∂g1 s
    have dl : ∀ t, HasDerivAt l v t := fun t => by
      --> t : ℝ  ⊢ HasDerivAt l v t
      rw [funext e]; /-> ⊢ HasDerivAt (fun x => l 0 + x • v) v t -/ simpa using ((hasDerivAt_id t).smul_const v).const_add (l 0)
    have cl : Continuous l := continuous_iff_continuousAt.2 fun x => (dl x).continuousAt
    exact poin1 h ((sBM u).comp l) ((sBM _).comp l) ((Dv v u).continuous.comp cl) fun t => u.differentiableAt.hasFDerivAt.comp_hasDerivAt t (dl t)
  have R := tensor (g1 s) ((g1 s).prod (g1 s)) (B u) (G 0) ((G 1).add (G 2)) 0
    (fun y => L (ek 0) (fun t => m (t, y)) fun t => by simp only [m]; module) fun x =>
    tensor (g1 s) (g1 s) ((B u).comp fun y => (x, y)) ((G 1).comp fun y => (x, y)) ((G 2).comp fun y => (x, y)) 0
      (fun z => L (ek 1) (fun t => m (x, t, z)) fun t => by simp only [m]; module) fun y =>
      (var_le ((B u).comp fun z => (x, y, z)) _ _).trans (L (ek 2) (fun t => m (x, y, t)) fun t => by simp only [m]; /-> x y t : ℝ  ⊢ c + x • ek 0 + y • ek 1 + t • ek 2 = c + x • ek 0 + y • ek 1 + 0 • ek 2 + t • ek 2 -/ module)
  --> R : ∫ (z : ℝ × ℝ × ℝ), u (m z) ^ 2 ∂(g1 s).prod ((g1 s).prod (g1 s)) - (∫ (z : ℝ × ℝ × ℝ), u (m z) ∂(g1 s).prod ((g1 s).prod (g1 s))) ^ 2 ≤ ∫ (z : ℝ × ℝ × ℝ), s / 2 * ((Dv (ek 0)) u) (m z) ^ 2 + (s / 2 * ((Dv (ek 1)) u) (m z) ^ 2 + s / 2 * ((Dv (ek 2)) u) (m z) ^ 2) ∂(g1 s).prod ((g1 s).prod (g1 s))
  rw [T u, T (u · ^ 2), T fun x => s / 2 * Dv (ek 0) u x ^ 2 + (s / 2 * Dv (ek 1) u x ^ 2 + s / 2 * Dv (ek 2) u x ^ 2), (hip _ _).2] at R
  --> R : (∫ (x : Space), (N s c) x * u x ^ 2) - (ip (N s c)) u ^ 2 ≤ ∫ (x : Space), (N s c) x * (s / 2 * ((Dv (ek 0)) u) x ^ 2 + (s / 2 * ((Dv (ek 1)) u) x ^ 2 + s / 2 * ((Dv (ek 2)) u) x ^ 2))
  rw [← ((HI.usum fun k => hip (Mu (N s c) (Dv (ek k) u)) (Dv (ek k) u)).mul (s / 2)).2, ← (hip (Mu _ _) _).2]
  --> ⊢ (∫ (x : Space), (fun x => ((Mu (N s c)) u) x * u x) x) - (ip (N s c)) u ^ 2 ≤ ∫ (x : Space), (fun x => s / 2 * ∑ i, ((Mu (N s c)) ((Dv (ek i)) u)) x * ((Dv (ek i)) u) x) x
  convert R using 3
  --> ⊢ (fun x => (fun x => ((Mu (N s c)) u) x * u x) x) = fun x => (N s c) x * u x ^ 2
  · ext x; simp only [Mu_ap]; /-> x : Space  ⊢ (N s c) x * u x * u x = (N s c) x * u x ^ 2 -/ ring
  --> ⊢ … x✝ = (N s c) x✝ * (s / 2 * ((Dv (ek 0)) u) x✝ ^ 2 + (s / 2 * ((Dv (ek 1)) u) x✝ ^ 2 + s / 2 * ((Dv (ek 2)) u) x✝ ^ 2))
  · simp only [Fin.sum_univ_three, Mu_ap]; /-> ⊢ s / 2 * ((N s c) x✝ * ((Dv (ek 0)) u) x✝ * ((Dv (ek 0)) u) x✝ + (N s c) x✝ * ((Dv (ek 1)) u) x✝ * ((Dv (ek 1)) u) x✝ + (N s c) x✝ * ((Dv (ek 2)) u) x✝ * ((Dv (ek 2)) u) x✝) = … -/ ring
lemma poin_sum {ι} (t : Finset ι) (b s : ι → ℝ) (c : ι → Space) (hb : ∀ i ∈ t, 0 ≤ b i ∧ 0 < s i) (θ : ℝ)
    (h : ∀ x, ∑ i ∈ t, b i * s i * N (s i) (c i) x ≤ θ) (u : S3) :
    ∃ v ≤ θ * Tk u u + ∑ i ∈ t, b i * ip (N (s i) (c i)) u ^ 2, HI (fun x => (∑ i ∈ t, b i * N (s i) (c i) x) * u x ^ 2) v := by
  refine ⟨_, ?_, (HI.sum t fun i _ => (hip (Mu (N (s i) (c i)) u) u).mul (b i)).cg (fun x => ?_) rfl⟩
  --> ⊢ ∑ i ∈ t, b i * (ip ((Mu (N (s i) (c i))) u)) u ≤ θ * (Tk u) u + ∑ i ∈ t, b i * (ip (N (s i) (c i))) u ^ 2
  · have := (HI.sum t fun i _ => ((HI.usum fun k => hip (Mu (N (s i) (c i)) (Dv (ek k) u)) (Dv (ek k) u)).mul (s i / 2)).mul (b i)).le
      ((hTk u u).mul θ) fun x => le_of_eq_of_le (by
        --> x : Space
        --> ⊢ ∑ i ∈ t, b i * (s i / 2 * ∑ i_1, ((Mu (N (s i) (c i))) ((Dv (ek i_1)) u)) x * ((Dv (ek i_1)) u) x) = (∑ i ∈ t, b i * s i * (N (s i) (c i)) x) * (1 / 2 * ∑ k, ((Dv (ek k)) u) x * ((Dv (ek k)) u) x)
        rw [Finset.sum_mul]; /-> ⊢ … = ∑ i ∈ t, b i * s i * (N (s i) (c i)) x * … -/ exact Finset.sum_congr rfl fun i _ => by simp only [Fin.sum_univ_three, Mu_ap]; /-> i : ι;  x✝ : i ∈ t  ⊢ b i * (s i / 2 * ((N (s i) (c i)) x * ((Dv (ek 0)) u) x * ((Dv (ek 0)) u) x + (N (s i) (c i)) x * ((Dv (ek 1)) u) x * ((Dv (ek 1)) u) x + (N (s i) (c i)) x * ((Dv (ek 2)) u) x * ((Dv (ek 2)) u) x)) = b i * s i * (N (s i) (c i)) x * (1 / 2 * (((Dv (ek 0)) u) x * ((Dv (ek 0)) u) x + ((Dv (ek 1)) u) x * ((Dv (ek 1)) u) x + ((Dv (ek 2)) u) x * ((Dv (ek 2)) u) x)) -/ ring)
        (mul_le_mul_of_nonneg_right (h x) (by simp only [← sq]; /-> x : Space  ⊢ 0 ≤ 1 / 2 * ∑ x_1, ((Dv (ek x_1)) u) x ^ 2 -/ positivity))
    --> this : ∑ i ∈ t, b i * (s i / 2 * ∑ i_1, (ip ((Mu (N (s i) (c i))) ((Dv (ek i_1)) u))) ((Dv (ek i_1)) u)) ≤ θ * (Tk u) u
    refine le_trans ?_ (add_le_add this le_rfl)
    --> ⊢ … ≤ ∑ i ∈ t, b i * (s i / 2 * ∑ i_1, (ip ((Mu (N (s i) (c i))) ((Dv (ek i_1)) u))) ((Dv (ek i_1)) u)) + …
    rw [← Finset.sum_add_distrib]
    --> ⊢ … ≤ ∑ x ∈ t, (b x * (s x / 2 * ∑ i, (ip ((Mu (N (s x) (c x))) ((Dv (ek i)) u))) ((Dv (ek i)) u)) + b x * (ip (N (s x) (c x))) u ^ 2)
    exact Finset.sum_le_sum fun i hi => by linarith [mul_le_mul_of_nonneg_left (poincare (hb i hi).2 (c i) u) (hb i hi).1]
  --> x : Space
  --> ⊢ ∑ i ∈ t, b i * (((Mu (N (s i) (c i))) u) x * u x) = (∑ i ∈ t, b i * (N (s i) (c i)) x) * u x ^ 2
  · rw [Finset.sum_mul]; /-> ⊢ ∑ i ∈ t, b i * (((Mu (N (s i) (c i))) u) x * u x) = ∑ i ∈ t, b i * (N (s i) (c i)) x * u x ^ 2 -/ exact Finset.sum_congr rfl fun i _ => by rw [Mu_ap]; /-> i : ι;  x✝ : i ∈ t  ⊢ b i * ((N (s i) (c i)) x * u x * u x) = b i * (N (s i) (c i)) x * u x ^ 2 -/ ring
lemma ladder (c : Space) (U0 U1 U2 : S3) (al tw te c0 c1 c2 : ℝ) (h1 : 0 ≤ tw) (h2 : 0 ≤ te)
    (h : ∀ x, 0 < ‖x - c‖ → ∀ w e : ℝ, 2 * (‖x - c‖⁻¹ - (c1 + U1 x)) * w * e ≤
      (tw / 8 * (‖x - c‖ ^ 2)⁻¹ + al * ‖x - c‖⁻¹ + (c0 + U0 x)) * w ^ 2 + (te / 8 * (‖x - c‖ ^ 2)⁻¹ - ‖x - c‖⁻¹ + (c2 + U2 x)) * e ^ 2) (w e : S3) :
    Vn c (w + e) (w + e) ≤ (1 + al) * Vn c w w + tw * Tk w w + c0 * ip w w + ip (Mu U0 w) w + 2 * (c1 * ip w e + ip (Mu U1 w) e)
      + te * Tk e e + c2 * ip e e + ip (Mu U2 e) e := by
  obtain ⟨a, a1, a2⟩ := hardy c w
  --> a : ℝ;  a1 : a ≤ (Tk w) w;  a2 : HI (fun x => (‖x - c‖ ^ 2)⁻¹ * (w x ^ 2 / 8)) a
  obtain ⟨b, b1, b2⟩ := hardy c e
  --> b : ℝ;  b1 : b ≤ (Tk e) e;  b2 : HI (fun x => (‖x - c‖ ^ 2)⁻¹ * (e x ^ 2 / 8)) b
  have := (hVn c (w + e) (w + e)).lea (((((((((hVn c w w).mul (1 + al)).add (a2.mul tw)).add ((hip w w).mul c0)).add (hip (Mu U0 w) w)).add
    ((((hip w e).mul c1).add (hip (Mu U1 w) e)).mul 2)).add (b2.mul te)).add ((hip e e).mul c2)).add (hip (Mu U2 e) e))
    ((ae_ne c).mono fun x hx => by simp only [Mu_ap, sadd]; /-> x : Space;  hx : 0 < ‖x - c‖  ⊢ ‖x - c‖⁻¹ * ((w x + e x) * (w x + e x)) ≤ (1 + al) * (‖x - c‖⁻¹ * (w x * w x)) + tw * ((‖x - c‖ ^ 2)⁻¹ * (w x ^ 2 / 8)) + c0 * (w x * w x) + U0 x * w x * w x + 2 * (c1 * (w x * e x) + U1 x * w x * e x) + te * ((‖x - c‖ ^ 2)⁻¹ * (e x ^ 2 / 8)) + c2 * (e x * e x) + U2 x * e x * e x -/ linarith [h x hx (w x) (e x)])
  --> this : ((Vn c) (w + e)) (w + e) ≤ (1 + al) * ((Vn c) w) w + tw * a + c0 * (ip w) w + (ip ((Mu U0) w)) w + 2 * (c1 * (ip w) e + (ip ((Mu U1) w)) e) + te * b + c2 * (ip e) e + (ip ((Mu U2) e)) e
  linarith [mul_le_mul_of_nonneg_left a1 h1, mul_le_mul_of_nonneg_left b1 h2]
end Pf
end
noncomputable section
namespace Pf
open MeasureTheory Real SchwartzMap Filter Topology Function

abbrev X := Fin 5 → Space
abbrev SX := 𝓢(X, ℝ)
lemma mp_swap (i : Fin 5) : MeasurePreserving (fun z : X × Space => (update z.1 i z.2, z.1 i)) := …  -- left out, as it's proved elsewhere
lemma mp_perm (σ : Equiv.Perm (Fin 5)) : MeasurePreserving fun x : X => x ∘ σ :=
  (volume_measurePreserving_piCongrLeft (fun _ : Fin 5 => Space) σ).symm
lemma HI.comp {α β} [MeasureSpace α] [MeasureSpace β] {f : α → ℝ} {a} (h : HI f a) {m : β → α} (k : MeasurePreserving m) :
    HI (fun x => f (m x)) a := by
  refine ⟨k.integrable_comp_of_integrable h.1, ?_⟩
  rw [← integral_map k.aemeasurable (k.map_eq.symm ▸ h.1.1), k.map_eq, h.2]
lemma HI.prod {α β} [MeasureSpace α] [MeasureSpace β] [SFinite (volume : Measure α)] [SFinite (volume : Measure β)]
    {f : α → ℝ} {g : β → ℝ} {a b} (h : HI f a) (k : HI g b) : HI (fun z : α × β => f z.1 * g z.2) (a * b) :=
  ⟨h.1.mul_prod k.1, (integral_prod_mul f g).trans (by rw [h.2, k.2])⟩
lemma HI.left {α β} [MeasureSpace α] [MeasureSpace β] [SFinite (volume : Measure α)] [SFinite (volume : Measure β)]
    {f : α × β → ℝ} {a} (h : HI f a) : HI (fun x => ∫ y, f (x, y)) a :=
  ⟨h.1.integral_prod_left, (integral_prod f h.1).symm.trans h.2⟩
def n1 : S3 := N 1 0
lemma n1_pos (x) : 0 < n1 x := N_pos one_pos _ _
lemma hn1 : HI (fun x => n1 x) 1 := hN one_pos _
lemma HI.av {f : X → ℝ} {a} (h : HI f a) (i) : HI (fun x : X => n1 (x i) * ∫ y, f (update x i y)) a :=
  ((h.prod hn1).comp (mp_swap i)).left.cg (fun x => by simp only [integral_mul_const]; ring) (mul_one _)
lemma mp_swap2 {i j : Fin 5} (h : i ≠ j) :
    MeasurePreserving (fun z : X × Space × Space => (update (update z.1 i z.2.1) j z.2.2, z.1 i, z.1 j)) := by
  have a := volume_preserving_prodAssoc (α₁ := X) (β₁ := Space) (γ₁ := Space)
  --> a : MeasurePreserving (⇑MeasurableEquiv.prodAssoc) volume volume
  have s : ∀ i, MeasurePreserving (fun z : X × Space × Space => (update z.1 i z.2.1, z.2.2, z.1 i)) := fun i =>
    ((MeasurePreserving.id volume).prod (Measure.measurePreserving_swap (μ := volume) (ν := volume))).comp
      (a.comp (((mp_swap i).prod (MeasurePreserving.id volume)).comp a.symm))
  simpa [comp_def, h.symm] using (s j).comp (s i)
lemma HI.av2 {f g : X → ℝ} {a b} (h : HI f a) {i j} (ij : i ≠ j) (k : HI (fun x : X => n1 (x i) * n1 (x j) * g x) b)
    (l : ∀ x v, HI (fun z : Space × Space => f (update (update x i z.1) j z.2)) v → g x ≤ v) : b ≤ a := by
  have A := (h.prod (hn1.prod hn1)).comp (mp_swap2 ij)
  --> A : HI (fun x => f (update (update x.1 i x.2.1) j x.2.2, x.1 i, x.1 j).1 * (n1 (update (update x.1 i x.2.1) j x.2.2, x.1 i, x.1 j).2.1 * n1 (update (update x.1 i x.2.1) j x.2.2, x.1 i, x.1 j).2.2)) (a * (1 * 1))
  refine (k.lea A.left ?_).trans (by simp)
  --> ⊢ ∀ᵐ (x : X), n1 (x i) * n1 (x j) * g x ≤ ∫ (y : Space × Space), f (update (update (x, y).1 i (x, y).2.1) j (x, y).2.2, (x, y).1 i, (x, y).1 j).1 * (n1 (update (update (x, y).1 i (x, y).2.1) j (x, y).2.2, (x, y).1 i, (x, y).1 j).2.1 * n1 (update (update (x, y).1 i (x, y).2.1) j (x, y).2.2, (x, y).1 i, (x, y).1 j).2.2)
  filter_upwards [A.1.prod_right_ae] with x hx
  --> x : X;  hx : Integrable (fun y => f (update (update x i y.1) j y.2) * (n1 (x i) * n1 (x j))) volume
  --> ⊢ n1 (x i) * n1 (x j) * g x ≤ ∫ (y : Space × Space), f (update (update x i y.1) j y.2) * (n1 (x i) * n1 (x j))
  have p := mul_pos (n1_pos (x i)) (n1_pos (x j))
  --> p : 0 < n1 (x i) * n1 (x j)
  rw [integral_mul_const, mul_comm]
  --> ⊢ g x * (n1 (x i) * n1 (x j)) ≤ (∫ (a : Space × Space), f (update (update x i a.1) j a.2)) * (n1 (x i) * n1 (x j))
  exact mul_le_mul_of_nonneg_right (l x _ (HI.of ((integrable_mul_const_iff p.ne'.isUnit _).1 hx))) p.le

def wt (y : Space) : ℝ := ((1 + ‖y‖) ^ 4)⁻¹
lemma wt_pos (y) : 0 < wt y := by unfold wt; positivity
lemma wt_le (y) : wt y ≤ 1 := inv_le_one_of_one_le₀ (one_le_pow₀ (by simp))
lemma wt_int : Integrable wt := by
  have := integrable_one_add_norm (E := Space) (μ := volume) (r := (4:ℕ)) (by simp; norm_num)
  exact this.congr (.of_forall fun x => by dsimp only; rw [rpow_neg (by positivity), rpow_natCast, wt])
lemma sdec {E : Type*} [NormedAddCommGroup E] [NormedSpace ℝ E] (f : 𝓢(E, ℝ)) (n : ℕ) : ∃ C, 0 ≤ C ∧ ∀ x, |f x| ≤ C * ((1 + ‖x‖) ^ n)⁻¹ := by
  have := one_add_le_sup_seminorm_apply (𝕜 := ℝ) (m := (n, 0)) le_rfl le_rfl f
  --> this : ∀ (x : E), (1 + ‖x‖) ^ (n, 0).1 * ‖iteratedFDeriv ℝ (n, 0).2 (⇑f) x‖ ≤ 2 ^ (n, 0).1 * ((Finset.Iic (n, 0)).sup fun m => SchwartzMap.seminorm ℝ m.1 m.2) f
  exact ⟨_, le_trans (by positivity) (this 0), fun x => (le_mul_inv_iff₀ (by positivity)).2 (le_trans (by simp [mul_comm]) (this x))⟩
def Dsub : Submodule ℝ (X → ℝ) where
  carrier := {f | Measurable f ∧ ∃ C, 0 ≤ C ∧ ∀ x, |f x| ≤ C * ∏ i, wt (x i)}
  zero_mem' := ⟨measurable_const, 0, by simp⟩
  add_mem' := fun ⟨a, C, p, b⟩ ⟨c, D, q, d⟩ => ⟨a.add c, C + D, add_nonneg p q, fun x => (abs_add_le _ _).trans (by linarith [b x, d x])⟩
  smul_mem' := fun r f ⟨a, C, p, b⟩ => ⟨a.const_mul r, |r| * C, by positivity, fun x => by
    --> ⊢ |(r • f) x| ≤ |r| * C * ∏ i, wt (x i)
    rw [Pi.smul_apply, smul_eq_mul, abs_mul, mul_assoc]; /-> ⊢ |r| * |f x| ≤ |r| * (C * ∏ i, wt (x i)) -/ exact mul_le_mul_of_nonneg_left (b x) (abs_nonneg _)⟩
def DD : Type := Dsub
instance : AddCommGroup DD := inferInstanceAs (AddCommGroup Dsub)
instance : Module ℝ DD := inferInstanceAs (Module ℝ Dsub)
def ev (x : X) : DD →ₗ[ℝ] ℝ := ⟨⟨fun f => f.1 x, fun _ _ => rfl⟩, fun _ _ => rfl⟩
@[ext] lemma DD.ext {f g : DD} (h : ∀ x, ev x f = ev x g) : f = g := Subtype.ext (funext h)
lemma DD.m (f : DD) : Measurable fun x => ev x f := f.2.1
lemma DD.b (f : DD) : ∃ C, 0 ≤ C ∧ ∀ x, |ev x f| ≤ C * ∏ i, wt (x i) := f.2.2
lemma DD.bm (f : DD) : BM fun x => ev x f :=
  let ⟨C, p, b⟩ := f.b
  ⟨f.m, C, fun x => (b x).trans (mul_le_of_le_one_right p (Finset.prod_le_one (fun _ _ => (wt_pos _).le) fun _ _ => wt_le _))⟩
lemma DD.int (f g : DD) : Integrable fun x => ev x f * ev x g :=
  let ⟨C, _, b⟩ := g.b
  f.bm.imul (((Integrable.fintype_prod (f := fun _ : Fin 5 => wt) fun _ => wt_int).const_mul C).mono' g.m.aestronglyMeasurable (.of_forall b))
def IP : LinearMap.BilinForm ℝ DD := LinearMap.mk₂ ℝ (fun f g => ∫ x, ev x f * ev x g)
  (fun f k g => (HI.of (DD.int ..)).eq ((HI.of (DD.int ..)).add (HI.of (DD.int ..))) fun x => by simp; /-> ⊢ ((ev x) f + (ev x) k) * (ev x) g = (ev x) f * (ev x) g + (ev x) k * (ev x) g -/ ring)
  (fun c f g => (HI.of (DD.int ..)).eq ((HI.of (DD.int ..)).mul c) fun x => by simp; /-> ⊢ c * (ev x) f * (ev x) g = c * ((ev x) f * (ev x) g) -/ ring)
  (fun f k g => (HI.of (DD.int ..)).eq ((HI.of (DD.int ..)).add (HI.of (DD.int ..))) fun x => by simp; /-> ⊢ (ev x) f * ((ev x) k + (ev x) g) = (ev x) f * (ev x) k + (ev x) f * (ev x) g -/ ring)
  (fun c f g => (HI.of (DD.int ..)).eq ((HI.of (DD.int ..)).mul c) fun x => by simp; /-> ⊢ (ev x) f * (c * (ev x) g) = c * ((ev x) f * (ev x) g) -/ ring)
lemma hIP (f g : DD) : HI (fun x => ev x f * ev x g) (IP f g) := HI.of (DD.int ..)
lemma IP_comm (f g) : IP f g = IP g f := (hIP f g).eq (hIP g f) fun _ => mul_comm _ _
lemma IP_nn (f) : 0 ≤ IP f f := (hIP f f).nn fun _ => mul_self_nonneg _
def Rr (i : Fin 5) (v : S3) (f : DD) (x : X) := ∫ y, v y * ev (update x i y) f
lemma hRr (i v f x) : HI (fun y => (v : S3) y * ev (update x i y) f) (Rr i v f x) :=
  HI.of (by simpa only [mul_comm] using (f.bm.comp _ (measurable_update x (a := i))).imul v.integrable)
@[simp] lemma Rr_up (i v f x y) : Rr i v f (update x i y) = Rr i v f x := by simp [Rr]
lemma Op_mem (i) (u v : S3) (f : DD) : (fun x => u (x i) * Rr i v f x) ∈ Dsub := by
  obtain ⟨C, p, b⟩ := f.b
  --> C : ℝ;  p : 0 ≤ C;  b : ∀ (x : X), |(ev x) f| ≤ C * ∏ i, wt (x i)
  obtain ⟨D, q, d⟩ := sdec u 4
  --> D : ℝ;  q : 0 ≤ D;  d : ∀ (x : Space), |u x| ≤ D * ((1 + ‖x‖) ^ 4)⁻¹
  refine ⟨((smeas u).comp (measurable_pi_apply i)).mul (StronglyMeasurable.integral_prod_right' (ν := volume)
    (f := fun z : X × Space => v z.2 * ev (update z.1 i z.2) f) (((smeas v).comp measurable_snd).mul (f.m.comp measurable_update')).stronglyMeasurable).measurable,
    D * C * ∫ y, ‖v y‖, by positivity, fun x => ?_⟩
  --> x : X  ⊢ |(fun x => u (x i) * Rr i v f x) x| ≤ (D * C * ∫ (y : Space), ‖v y‖) * ∏ i, wt (x i)
  have P : 0 ≤ ∏ k ∈ Finset.univ.erase i, wt (x k) := Finset.prod_nonneg fun _ _ => (wt_pos _).le
  have : ‖Rr i v f x‖ ≤ ∫ y, ‖v y‖ * (C * ∏ k ∈ Finset.univ.erase i, wt (x k)) := by
    refine norm_integral_le_of_norm_le (v.integrable.norm.mul_const _) (.of_forall fun y => norm_mul_le_of_le le_rfl ((b _).trans ?_))
    --> y : Space  ⊢ C * ∏ i_1, wt (update x i y i_1) ≤ C * ∏ k ∈ Finset.univ.erase i, wt (x k)
    rw [← Finset.mul_prod_erase _ _ (Finset.mem_univ i), Finset.prod_congr rfl fun k hk => by rw [update_of_ne (Finset.ne_of_mem_erase hk)]]
    --> ⊢ C * (wt (update x i y i) * ∏ k ∈ Finset.univ.erase i, wt (x k)) ≤ C * ∏ k ∈ Finset.univ.erase i, wt (x k)
    exact mul_le_mul_of_nonneg_left (mul_le_of_le_one_left P (wt_le _)) p
  refine (norm_mul_le_of_le (a₁ := u (x i)) (d (x i)) this).trans (le_of_eq ?_)
  --> ⊢ D * ((1 + ‖x i‖) ^ 4)⁻¹ * ∫ (y : Space), ‖v y‖ * (C * ∏ k ∈ Finset.univ.erase i, wt (x k)) = …
  rw [integral_mul_const, ← Finset.mul_prod_erase _ _ (Finset.mem_univ i), wt]; /-> ⊢ D * ((1 + ‖x i‖) ^ 4)⁻¹ * ((∫ (a : Space), ‖v a‖) * …) = (D * C * ∫ (y : Space), ‖v y‖) * (((1 + ‖x i‖) ^ 4)⁻¹ * ∏ x_1 ∈ Finset.univ.erase i, wt (x x_1)) -/ ring
def Op (i : Fin 5) (u v : S3) : DD →ₗ[ℝ] DD where
  toFun f := ⟨_, Op_mem i u v f⟩
  map_add' f g := DD.ext fun x => by
    --> ⊢ (ev x) ⟨fun x => u (x i) * Rr i v (f + g) x, ⋯⟩ = (ev x) (⟨fun x => u (x i) * Rr i v f x, ⋯⟩ + ⟨fun x => u (x i) * Rr i v g x, ⋯⟩)
    change u _ * Rr i v (f + g) x = u _ * Rr i v f x + u _ * Rr i v g x
    --> ⊢ u (x i) * Rr i v (f + g) x = u (x i) * Rr i v f x + u (x i) * Rr i v g x
    rw [(hRr i v (f + g) x).eq ((hRr i v f x).add (hRr i v g x)) fun y => by simp [mul_add], mul_add]
  map_smul' c f := DD.ext fun x => by
    --> ⊢ (ev x) ⟨fun x => u (x i) * Rr i v (c • f) x, ⋯⟩ = (ev x) ((RingHom.id ℝ) c • ⟨fun x => u (x i) * Rr i v f x, ⋯⟩)
    change u _ * Rr i v (c • f) x = c * (u _ * Rr i v f x)
    --> ⊢ u (x i) * Rr i v (c • f) x = c * (u (x i) * Rr i v f x)
    rw [(hRr i v (c • f) x).eq ((hRr i v f x).mul c) fun y => by simp; ring]; /-> ⊢ u (x i) * (c * Rr i v f x) = c * (u (x i) * Rr i v f x) -/ ring
lemma Op_ap (i u v f x) : ev x (Op i u v f) = u (x i) * Rr i v f x := rfl
lemma hOp (i u v f g) : HI (fun x : X => n1 (x i) * (Rr i u f x * Rr i v g x)) (IP f (Op i u v g)) :=
  ((hIP _ _).av i).cg (fun x => by
    --> ⊢ n1 (x i) * ∫ (y : Space), (ev (update x i y)) f * (ev (update x i y)) ((Op i u v) g) = n1 (x i) * (Rr i u f x * Rr i v g x)
    rw [(((hRr i u f x).mul (Rr i v g x)).cg (fun y => by simp [Op_ap]; ring) (mul_comm _ _) :
      HI (fun y => ev (update x i y) f * ev (update x i y) (Op i u v g)) _).2]) rfl
lemma Op_adj (i u v f g) : IP (Op i u v f) g = IP f (Op i v u g) := by
  rw [IP_comm]; /-> ⊢ (IP g) ((Op i u v) f) = (IP f) ((Op i v u) g) -/ exact (hOp ..).eq (hOp ..) fun x => by ring
lemma Op_Op (i u v a b f) : Op i u v (Op i a b f) = ip v a • Op i u b f := by
  ext x
  --> x : X  ⊢ (ev x) ((Op i u v) ((Op i a b) f)) = (ev x) ((ip v) a • (Op i u b) f)
  rw [Op_ap, (hRr ..).eq ((hip v a).mul (Rr i b f x)) fun y => by simp [Op_ap]; /-> y : Space  ⊢ v y * (a y * Rr i b f x) = Rr i b f x * (v y * a y) -/ ring]
  --> ⊢ u (x i) * (Rr i b f x * (ip v) a) = (ev x) ((ip v) a • (Op i u b) f)
  simp [Op_ap]; /-> ⊢ u (x i) * (Rr i b f x * (ip v) a) = (ip v) a * (u (x i) * Rr i b f x) -/ ring
def R2 (i j : Fin 5) (u v : S3) (f : DD) (x : X) := ∫ z : Space × Space, u z.1 * v z.2 * ev (update (update x i z.1) j z.2) f
lemma bm2 (f : DD) (i j x) : BM fun z : Space × Space => ev (update (update x i z.1) j z.2) f :=
  f.bm.comp _ (by fun_prop : Continuous _).measurable
lemma hR2 (i j u v f x) : HI (fun z : Space × Space => (u : S3) z.1 * (v : S3) z.2 * ev (update (update x i z.1) j z.2) f) (R2 i j u v f x) :=
  HI.of (((bm2 f i j x).imul (u.integrable.mul_prod v.integrable)).congr (.of_forall fun _ => mul_comm _ _))
lemma R2_comm {i j} (h : i ≠ j) (u v f x) : R2 i j u v f x = R2 j i v u f x :=
  (hR2 ..).eq ((hR2 ..).comp Measure.measurePreserving_swap) fun z => by simp [update_comm h, mul_comm]
lemma Rr_Op {i j} (h : i ≠ j) (u a b f x) : Rr i u (Op j a b f) x = a (x j) * R2 i j u b f x :=
  (hRr ..).eq ((hR2 ..).left.mul _) fun y => by
    --> ⊢ u y * (ev (update x i y)) ((Op j a b) f) = a (x j) * ∫ (y_1 : Space), u (y, y_1).1 * b (y, y_1).2 * (ev (update (update x i (y, y_1).1) j (y, y_1).2)) f
    simp only [Op_ap, update_of_ne h.symm, mul_assoc, integral_const_mul, Rr]; /-> ⊢ u y * (a (x j) * ∫ (y_1 : Space), b y_1 * (ev (update (update x i y) j y_1)) f) = a (x j) * (u y * ∫ (a : Space), b a * (ev (update (update x i y) j a)) f) -/ ring
lemma Op_comm {i j} (h : i ≠ j) (u v a b f) : Op i u v (Op j a b f) = Op j a b (Op i u v f) := by
  ext x; simp only [Op_ap, Rr_Op h, Rr_Op h.symm, R2_comm h]; /-> x : X  ⊢ u (x i) * (a (x j) * R2 j i b v f x) = a (x j) * (u (x i) * R2 j i b v f x) -/ ring
lemma hOp2 {i j} (h : i ≠ j) (p q r s f) :
    HI (fun x : X => n1 (x i) * n1 (x j) * (R2 i j p q f x * R2 i j r s f x)) (IP f (Op i p r (Op j q s f))) := by
  refine (((hIP _ _).prod (hn1.prod hn1)).comp (mp_swap2 h)).left.cg (fun x => ?_) (by rw [mul_one, mul_one])
  --> x : X
  --> ⊢ ∫ (y : Space × Space), (ev (update (update (x, y).1 i (x, y).2.1) j (x, y).2.2, (x, y).1 i, (x, y).1 j).1) f * (ev (update (update (x, y).1 i (x, y).2.1) j (x, y).2.2, (x, y).1 i, (x, y).1 j).1) ((Op i p r) ((Op j q s) f)) * (n1 (update (update (x, y).1 i (x, y).2.1) j (x, y).2.2, (x, y).1 i, (x, y).1 j).2.1 * n1 (update (update (x, y).1 i (x, y).2.1) j (x, y).2.2, (x, y).1 i, (x, y).1 j).2.2) = …
  refine (((hR2 i j p q f x).mul (n1 (x i) * n1 (x j) * R2 i j r s f x)).cg (fun z => ?_) (by ring)).2
  --> z : Space × Space  ⊢ (long)
  have : R2 i j r s f (update (update x i z.1) j z.2) = R2 i j r s f x := by
    simp only [R2, update_comm h.symm, update_idem]
  simp [Op_ap, Rr_Op h, this, h]; /-> ⊢ n1 (x i) * n1 (x j) * R2 i j r s f x * (p z.1 * q z.2 * (ev (update (update x i z.1) j z.2)) f) = (ev (update (update x i z.1) j z.2)) f * (p z.1 * (q z.2 * R2 i j r s f x)) * (n1 (x i) * n1 (x j)) -/ ring
def Sw (i j : Fin 5) : DD →ₗ[ℝ] DD where
  toFun f := ⟨fun x => ev (x ∘ Equiv.swap i j) f, f.m.comp (mp_perm _).measurable, f.b.imp fun C h =>
    ⟨h.1, fun x => (h.2 _).trans (by rw [← Equiv.prod_comp (Equiv.swap i j) fun k => wt (x k)]; /-> ⊢ C * ∏ i_1, wt ((x ∘ ⇑(Equiv.swap i j)) i_1) ≤ C * ∏ i_1, wt (x ((Equiv.swap i j) i_1)) -/ rfl)⟩⟩
  map_add' _ _ := rfl
  map_smul' _ _ := rfl
lemma Sw_ap (i j f x) : ev x (Sw i j f) = ev (x ∘ Equiv.swap i j) f := rfl
lemma swsw {α} (x : Fin 5 → α) (i j) : (x ∘ Equiv.swap i j) ∘ Equiv.swap i j = x := by ext k; /-> k : Fin 5  ⊢ ((x ∘ ⇑(Equiv.swap i j)) ∘ ⇑(Equiv.swap i j)) k = x k -/ simp
lemma Sw_adj (i j f g) : IP (Sw i j f) g = IP f (Sw i j g) :=
  (hIP ..).eq ((hIP ..).comp (mp_perm (Equiv.swap i j))) fun x => by simp only [Sw_ap, swsw]
lemma Sw_Sw (i j f) : Sw i j (Sw i j f) = f := by ext x; /-> x : X  ⊢ (ev x) ((Sw i j) ((Sw i j) f)) = (ev x) f -/ simp only [Sw_ap, swsw]
lemma Sw_Op (i j k u v f) : Sw i j (Op k u v f) = Op (Equiv.swap i j k) u v (Sw i j f) := by
  ext x; /-> x : X  ⊢ (ev x) ((Sw i j) ((Op k u v) f)) = (ev x) ((Op ((Equiv.swap i j) k) u v) ((Sw i j) f)) -/ simp [Sw_ap, Op_ap, Rr, update_comp_equiv]
lemma Sw_3 {i j k} (a : i ≠ j) (b : i ≠ k) (c : j ≠ k) (f) : Sw i j (Sw i k f) = Sw i k (Sw j k f) := by
  ext x; simp only [Sw_ap]; congr 2; ext l : 1; simp only [comp_apply]; congr 1; revert i j k l; /-> x : X  ⊢ ∀ {i j k : Fin 5}, i ≠ j → i ≠ k → j ≠ k → ∀ (l : Fin 5), (Equiv.swap i j) ((Equiv.swap i k) l) = (Equiv.swap i k) ((Equiv.swap j k) l) -/ decide
lemma up_sw {α} {i j : Fin 5} (h : i ≠ j) (x : Fin 5 → α) (y z) : update (update x i y) j z ∘ Equiv.swap i j = update (update x i z) j y := by
  ext k; simp only [comp_apply, update_apply, Equiv.swap_apply_def]; /-> k : Fin 5  ⊢ (if (if k = i then j else if k = j then i else k) = j then z else if (if k = i then j else if k = j then i else k) = i then y else x (if k = i then j else if k = j then i else k)) = if k = j then y else if k = i then z else x k -/ grind
lemma Op_Sw_Op {i j} (h : i ≠ j) (q p r s f) : Op i q p (Sw i j (Op i r s f)) = Op i q s (Op j r p f) := by
  ext x; simp only [Sw_Op, Equiv.swap_apply_left, Op_ap, Rr_Op h]
  --> x : X  ⊢ q (x i) * (r (x j) * R2 i j p s ((Sw i j) f) x) = q (x i) * (r (x j) * R2 i j s p f x)
  rw [R2_comm h]; /-> ⊢ q (x i) * (r (x j) * R2 j i s p ((Sw i j) f) x) = q (x i) * (r (x j) * R2 i j s p f x) -/ simp only [R2, Sw_ap, update_comm h.symm, up_sw h]
attribute [irreducible] Op Sw IP

def toD : SX →ₗ[ℝ] DD where
  toFun f := ⟨f, f.continuous.measurable, (sdec f 20).imp fun C h => ⟨h.1, fun x => (h.2 x).trans (mul_le_mul_of_nonneg_left (by
    --> ⊢ ((1 + ‖x‖) ^ 20)⁻¹ ≤ ∏ i, wt (x i)
    calc _ = ∏ _i : Fin 5, ((1 + ‖x‖) ^ 4)⁻¹ := by simp [← pow_mul]
      _ ≤ _ := Finset.prod_le_prod (fun _ _ => by positivity) fun i _ => by unfold wt; gcongr; exact norm_le_pi_norm x i) h.1)⟩⟩
  map_add' _ _ := rfl
  map_smul' _ _ := rfl
@[simp] lemma toD_ap (f x) : ev x (toD f) = f x := rfl
lemma hXX (f g : SX) : HI (fun x => f x * g x) (IP (toD f) (toD g)) := hIP (toD f) (toD g)
lemma up_eq (x : X) (i) : update x i = fun y => update x i 0 + ContinuousLinearMap.single ℝ (fun _ : Fin 5 => Space) i y := by
  ext y k : 2; /-> y : Space;  k : Fin 5  ⊢ update x i y k = (update x i 0 + (ContinuousLinearMap.single ℝ (fun x => Space) i) y) k -/ by_cases h : k = i <;> simp [h]
def Sl (i : Fin 5) (x : X) : SX →ₗ[ℝ] S3 := (compCLM ℝ (g := update x i)
  (by rw [up_eq]; /-> ⊢ HasTemperateGrowth fun y => update x i 0 + (ContinuousLinearMap.single ℝ (fun x => Space) i) y -/ exact (HasTemperateGrowth.const _).add (ContinuousLinearMap.hasTemperateGrowth _))
  ⟨1, 1, fun y => by have := norm_le_pi_norm (update x i y) i; simp at this ⊢; linarith⟩).toLinearMap
lemma Sl_ap (i x f y) : Sl i x f y = f (update x i y) := rfl
lemma ip_Sl (i x f v) : ip v (Sl i x f) = Rr i v (toD f) x := (hip ..).2.symm
def eX (i : Fin 5) (k : Fin 3) : X := Pi.single i (ek k)
lemma D_Sl (i x f k y) : Dv (ek k) (Sl i x f) y = Dv (eX i k) f (update x i y) := by
  have : HasFDerivAt (update x i) (ContinuousLinearMap.single ℝ (fun _ : Fin 5 => Space) i) y := by
    rw [up_eq]; /-> ⊢ HasFDerivAt (fun y => update x i 0 + … y) (ContinuousLinearMap.single ℝ (fun x => Space) i) y -/ exact (ContinuousLinearMap.hasFDerivAt _).const_add _
  --> this : HasFDerivAt (update x i) (ContinuousLinearMap.single ℝ (fun x => Space) i) y
  rw [Dv_ap, show ⇑(Sl i x f) = f ∘ update x i from rfl, (f.differentiableAt.hasFDerivAt.comp y this).fderiv]; /-> ⊢ (fderiv ℝ (⇑f) (update x i y) ∘SL ContinuousLinearMap.single ℝ (fun x => Space) i) (ek k) = ((Dv (eX i k)) f) (update x i y) -/ rfl
def Ti (i : Fin 5) (f g : SX) := 1 / 2 * ∑ k, IP (toD (Dv (eX i k) f)) (toD (Dv (eX i k) g))
lemma hTi (i f g) : HI (fun x => 1 / 2 * ∑ k, Dv (eX i k) f x * Dv (eX i k) g x) (Ti i f g) := (HI.usum fun k => hXX _ _).mul _
lemma sTi (i f) : HI (fun x : X => n1 (x i) * Tk (Sl i x f) (Sl i x f)) (Ti i f f) :=
  ((hTi i f f).av i).cg (fun x => by simp only [← (hTk _ _).2, D_Sl]) rfl
lemma iC (i) (c : X → Space) (mc : Measurable c) (hc : ∀ x y, c (update x i y) = c x) (f g : SX) :
    Integrable fun x : X => ‖x i - c x‖⁻¹ * (f x * g x) := by
  have mf := f.continuous.measurable
  --> mf : Measurable ⇑f
  have mg := g.continuous.measurable
  --> mg : Measurable ⇑g
  let F : X → ℝ := fun x => (‖x i - c x‖ ^ 2)⁻¹ * (f x ^ 2 / 8)
  have mF : Measurable F := by fun_prop
  have m2 : Measurable fun z : X × Space => n1 (z.1 i) * F (update z.1 i z.2) := Measurable.mul (by fun_prop) (mF.comp measurable_update')
  choose v v1 v2 using fun x => hardy (c x) (Sl i x f)
  --> v : X → ℝ;  v1 : ∀ (x : X), v x ≤ (Tk ((Sl i x) f)) ((Sl i x) f)
  --> v2 : ∀ (x : X), HI (fun x_1 => (‖x_1 - c x‖ ^ 2)⁻¹ * (((Sl i x) f) x_1 ^ 2 / 8)) (v x)
  have v3 : ∀ x : X, HI (fun y => n1 (x i) * F (update x i y)) (n1 (x i) * v x) := fun x => ((v2 x).mul _).cg (fun y => by simp [F, hc, Sl_ap]) rfl
  have nn : ∀ y x, 0 ≤ n1 y * F x := fun y x => mul_nonneg (n1_pos _).le (by positivity)
  have I : Integrable fun z : X × Space => n1 (z.1 i) * F (update z.1 i z.2) := by
    refine (integrable_prod_iff m2.aestronglyMeasurable).2 ⟨.of_forall fun x => (v3 x).1,
      (sTi i f).1.mono' m2.aestronglyMeasurable.norm.integral_prod_right' (.of_forall fun x => ?_)⟩
    --> x : X
    --> ⊢ ‖∫ (y : Space), ‖n1 ((x, y).1 i) * F (update (x, y).1 i (x, y).2)‖ ∂volume‖ ≤ n1 (x i) * (Tk ((Sl i x) f)) ((Sl i x) f)
    simp only [norm_of_nonneg (nn _ _), (v3 x).2, norm_of_nonneg ((v3 x).nn fun _ => nn _ _)]
    --> ⊢ n1 (x i) * v x ≤ n1 (x i) * (Tk ((Sl i x) f)) ((Sl i x) f)
    exact mul_le_mul_of_nonneg_left (v1 x) (n1_pos _).le
  have J : HI F _ := ((HI.of I).comp (mp_swap i)).left.cg (fun x => by simp [integral_mul_const, hn1.2]) rfl
  --> J : HI F (∫ (x : X × Space), n1 (x.1 i) * F (update x.1 i x.2))
  refine ((J.mul 8).add (hXX g g)).1.mono' (by fun_prop : Measurable _).aestronglyMeasurable (.of_forall fun x => ?_)
  --> x : X  ⊢ ‖‖x i - c x‖⁻¹ * (f x * g x)‖ ≤ 8 * F x + g x * g x
  simp only [norm_eq_abs, abs_le, ← inv_pow, F]
  --> ⊢ -(8 * (‖x i - c x‖⁻¹ ^ 2 * (f x ^ 2 / 8)) + g x * g x) ≤ ‖x i - c x‖⁻¹ * (f x * g x) ∧ ‖x i - c x‖⁻¹ * (f x * g x) ≤ 8 * (‖x i - c x‖⁻¹ ^ 2 * (f x ^ 2 / 8)) + g x * g x
  constructor <;> nlinarith [sq_nonneg (‖x i - c x‖⁻¹ * f x + g x), sq_nonneg (‖x i - c x‖⁻¹ * f x - g x)]
def RN : Fin 3 → Space := ![!₂[-1.017, -0.018, 0], !₂[1.865, 0.666, 0], !₂[2.204, -0.596, 0]]
def ZN : Fin 3 → ℝ := ![4, 1, 1]
def Mol := molecule 5 3 nuclei
def PR : Finset (Fin 5 × Fin 5) := Finset.univ.filter fun a => a.1 < a.2
lemma sum_PR {M} [AddCommMonoid M] (f : Fin 5 × Fin 5 → M) : ∑ a ∈ PR, f a =
    f (0,1) + f (0,2) + f (0,3) + f (0,4) + f (1,2) + f (1,3) + f (1,4) + f (2,3) + f (2,4) + f (3,4) := by
  simp [PR, Finset.sum_filter, Fintype.sum_prod_type, Fin.sum_univ_five, add_assoc]
lemma PR_lt {a} (h : a ∈ PR) : a.1 < a.2 := (Finset.mem_filter.1 h).2
lemma pot_eq (x : X) : Mol.potential x = ∑ a ∈ PR, ‖x a.1 - x a.2‖⁻¹ - ∑ i, ∑ A, ZN A * ‖x i - RN A‖⁻¹ + nuclearRepulsion nuclei := by
  simp only [Mol, molecule, coulomb, sum_PR]; congr 1
  --> ⊢ ∑ i, (∑ j < i, 1 / ‖x i - x j‖ - (List.map (fun n => n.1 / ‖x i - n.2‖) nuclei).sum) = ‖x 0 - x 1‖⁻¹ + ‖x 0 - x 2‖⁻¹ + ‖x 0 - x 3‖⁻¹ + ‖x 0 - x 4‖⁻¹ + ‖x 1 - x 2‖⁻¹ + ‖x 1 - x 3‖⁻¹ + ‖x 1 - x 4‖⁻¹ + ‖x 2 - x 3‖⁻¹ + ‖x 2 - x 4‖⁻¹ + ‖x 3 - x 4‖⁻¹ - ∑ i, ∑ A, ZN A * ‖x i - RN A‖⁻¹
  simp only [← Finset.filter_gt_eq_Iio, Finset.sum_filter, Fin.sum_univ_five, Fin.sum_univ_three]
  simp [nuclei, RN, ZN, norm_sub_rev (x _) (x _)]; ring
def Vi (i : Fin 5) (c : Space) : LinearMap.BilinForm ℝ SX := wform _ (iC i (fun _ => c) measurable_const fun _ _ => rfl)
lemma hVi (i c) (f g : SX) : HI (fun x => ‖x i - c‖⁻¹ * (f x * g x)) (Vi i c f g) := HI.of (iC i (fun _ => c) measurable_const (fun _ _ => rfl) f g)
lemma sVi (i c f) : HI (fun x : X => n1 (x i) * Vn c (Sl i x f) (Sl i x f)) (Vi i c f f) :=
  ((hVi i c f f).av i).cg (fun x => by simp [← (hVn _ _ _).2, Sl_ap]) rfl
def Ve (a : Fin 5 × Fin 5) (f g : SX) := ∫ x : X, ‖x a.1 - x a.2‖⁻¹ * (f x * g x)
lemma hVe {a} (h : a ∈ PR) (f g : SX) : HI (fun x : X => ‖x a.1 - x a.2‖⁻¹ * (f x * g x)) (Ve a f g) :=
  HI.of (iC a.1 (· a.2) (measurable_pi_apply _) (fun _ _ => update_of_ne (PR_lt h).ne' _ _) f g)
lemma hpot (f g : SX) : HI (fun x => Mol.potential x * (f x * g x))
    (∑ a ∈ PR, Ve a f g - ∑ i, ∑ A, ZN A * Vi i (RN A) f g + nuclearRepulsion nuclei * IP (toD f) (toD g)) :=
  (((HI.sum PR fun a h => hVe h f g).sub (HI.usum fun i => HI.usum fun A => (hVi i _ f g).mul _)).add ((hXX f g).mul _)).cg
    (fun x => by simp only [pot_eq, add_mul, sub_mul, Finset.sum_mul, mul_assoc]) rfl
def VP : LinearMap.BilinForm ℝ SX := wform _ fun f g => (hpot f g).1
def En (f : SX) := ∑ i, Ti i f f + VP f f
lemma hVP (f g : SX) : HI (fun x => Mol.potential x * (f x * g x)) (VP f g) := HI.of (hpot f g).1
lemma hEn (f : SX) : HI (fun x => kinetic Mol.mass f x + Mol.potential x * f x ^ 2) (En f) :=
  ((HI.usum fun i => hTi i f f).add (hVP f f)).cg (fun x => by
    --> ⊢ ∑ i, 1 / 2 * ∑ k, ((Dv (eX i k)) f) x * ((Dv (eX i k)) f) x + Mol.potential x * (f x * f x) = kinetic Mol.mass (⇑f) x + Mol.potential x * f x ^ 2
    simp only [kinetic, sq, Finset.mul_sum]; congr! 3; simp only [Mol, molecule, Dv_ap, eX, ek]; ring) rfl
def NN (f : SX) := IP (toD f) (toD f)
lemma En_lin (f g : SX) : ∃ c d, ∀ a b : ℝ, En (a • f + b • g) = a ^ 2 * En f + a * b * c + b ^ 2 * En g ∧
    NN (a • f + b • g) = a ^ 2 * NN f + a * b * d + b ^ 2 * NN g := by
  refine ⟨En (f + g) - En f - En g, NN (f + g) - NN f - NN g, fun a b => ?_⟩
  --> a b : ℝ
  --> ⊢ En (a • f + b • g) = a ^ 2 * En f + a * b * (En (f + g) - En f - En g) + b ^ 2 * En g ∧ NN (a • f + b • g) = a ^ 2 * NN f + a * b * (NN (f + g) - NN f - NN g) + b ^ 2 * NN g
  simp only [En, NN, Ti, map_add, map_smul, LinearMap.add_apply, LinearMap.smul_apply, smul_eq_mul, Finset.sum_add_distrib, ← Finset.mul_sum]
  constructor <;> ring
lemma vari0 {E} (h : ∀ ψ, Mol.IsState ψ → E ≤ Mol.energy ψ) (f : SX) (p : Pauli 3 f) (c : HasCompactSupport f) : E * NN f ≤ En f := by
  obtain ⟨_, _, e⟩ := En_lin f f
  --> e : ∀ (a b : ℝ), En (a • f + b • f) = a ^ 2 * En f + a * b * w✝¹ + b ^ 2 * En f ∧ NN (a • f + b • f) = a ^ 2 * NN f + a * b * w✝ + b ^ 2 * NN f
  have e := fun a => e a 0
  --> e : ∀ (a : ℝ), En (a • f + 0 • f) = a ^ 2 * En f + a * 0 * w✝¹ + 0 ^ 2 * En f ∧ NN (a • f + 0 • f) = a ^ 2 * NN f + a * 0 * w✝ + 0 ^ 2 * NN f
  simp only [zero_smul, add_zero, mul_zero, zero_mul, zero_pow two_ne_zero] at e
  --> e : ∀ (a : ℝ), En (a • f) = a ^ 2 * En f ∧ NN (a • f) = a ^ 2 * NN f
  rcases (show 0 ≤ NN f from IP_nn _).eq_or_lt with z | z
  --> z : 0 = NN f
  · have := (integral_eq_zero_iff_of_nonneg (fun x => mul_self_nonneg (f x)) (hXX f f).1).1 ((hXX f f).2.trans z.symm)
    --> this : (fun x => f x * f x) =ᵐ[volume] 0
    have := (Continuous.ae_eq_iff_eq volume (f.continuous.mul f.continuous) continuous_zero).1 this
    --> this : ⇑f * ⇑f = 0
    rw [show f = (0:ℝ) • f by ext x; simpa using congrFun this x, (e 0).1, (e 0).2]; /-> ⊢ E * (0 ^ 2 * NN f) ≤ 0 ^ 2 * En f -/ simp
  --> z : 0 < NN f
  · have := h ⇑((√(NN f))⁻¹ • f) ⟨SchwartzMap.smooth _ _, c.mul_left (f := fun _ => (√(NN f))⁻¹),
      fun i j a b x => by rw [ssmul, ssmul, p i j a b, mul_neg], by
        --> ⊢ ∫ (x : Fin 5 → Space), ((√(NN f))⁻¹ • f) x ^ 2 = 1
        simp only [sq]; /-> ⊢ ∫ (x : Fin 5 → Space), ((√(NN f))⁻¹ • f) x * ((√(NN f))⁻¹ • f) x = 1 -/ rw [(hXX _ _).2, ← NN, (e _).2, inv_pow, sq_sqrt z.le, inv_mul_cancel₀ z.ne']⟩
    --> this : E ≤ Mol.energy ⇑((√(NN f))⁻¹ • f)
    rwa [Particles.energy, (hEn _).2, (e _).1, inv_pow, sq_sqrt z.le, le_inv_mul_iff₀ z, mul_comm] at this
lemma vari {E} (h : ∀ ψ, Mol.IsState ψ → E ≤ Mol.energy ψ) (f : SX) (p : Pauli 3 f) : E * NN f ≤ En f := by
  let b : ContDiffBump (0 : Space) := ⟨1, 2, one_pos, one_lt_two⟩
  let c : X → ℝ := fun x => ∏ i, b (x i)
  have cs : ContDiff ℝ (⊤ : ℕ∞) c := contDiff_prod fun i _ => b.contDiff.comp (contDiff_apply ℝ Space i)
  have cc : HasCompactSupport c := HasCompactSupport.intro (isCompact_univ_pi fun _ => b.hasCompactSupport) fun x hx => by
    --> x : X;  hx : x ∉ Set.univ.pi fun x => tsupport ↑b  ⊢ c x = 0
    obtain ⟨i, hi⟩ : ∃ i, x i ∉ tsupport b := by simpa using hx
    exact Finset.prod_eq_zero (Finset.mem_univ i) (image_eq_zero_of_notMem_tsupport hi)
  let C : SX := cc.toSchwartzMap cs
  have C0 : C 0 = 1 := show ∏ _i : Fin 5, b 0 = 1 from Finset.prod_eq_one fun i _ => b.one_of_mem_closedBall (by simp [b])
  have L : ∀ (u v : SX) (F : X → ℝ), Integrable F → ∃ a : ℝ → ℝ, Continuous a ∧ ∀ t : ℝ, HI (fun x => u (t • x) * v (t • x) * F x) (a t) := fun u v F I => by
    --> u v : SX;  F : X → ℝ;  I : Integrable F volume
    --> ⊢ ∃ a, Continuous a ∧ ∀ (t : ℝ), HI (fun x => u (t • x) * v (t • x) * F x) (a t)
    have B := (toD u).bm.mul (toD v).bm
    --> B : BM fun x => (ev x) (toD u) * (ev x) (toD v)
    have J := fun t : ℝ => (B.comp (t • ·)).imul I
    --> J : ∀ (t : ℝ), Integrable (fun x => (ev (t • x)) (toD u) * (ev (t • x)) (toD v) * F x) volume
    obtain ⟨K, hK⟩ := B.2
    --> K : ℝ;  hK : ∀ (x : X), ‖(fun x => (ev x) (toD u) * (ev x) (toD v)) x‖ ≤ K
    exact ⟨_, continuous_of_dominated (fun t => (J t).1) (fun t => .of_forall fun x => norm_mul_le_of_le (hK _) le_rfl) (I.norm.const_mul K)
      (.of_forall fun x => by simp only [toD_ap]; fun_prop), fun t => HI.of (J t)⟩
  obtain ⟨a0, c0, h0⟩ := L C C _ ((hEn f).sub ((hXX f f).mul E)).1
  --> a0 : ℝ → ℝ;  c0 : Continuous a0
  --> h0 : ∀ (t : ℝ), HI (fun x => C (t • x) * C (t • x) * (kinetic Mol.mass (⇑f) x + Mol.potential x * f x ^ 2 - E * (f x * f x))) (a0 t)
  choose a1 c1 h1 using fun i k => L C (Dv (eX i k) C) _ (hXX f (Dv (eX i k) f)).1
  --> a1 : Fin 5 → Fin 3 → ℝ → ℝ;  c1 : ∀ (i : Fin 5) (k : Fin 3), Continuous (a1 i k)
  --> h1 : ∀ (i : Fin 5) (k : Fin 3) (t : ℝ), HI (fun x => C (t • x) * ((Dv (eX i k)) C) (t • x) * (f x * ((Dv (eX i k)) f) x)) (a1 i k t)
  choose a2 c2 h2 using fun i k => L (Dv (eX i k) C) (Dv (eX i k) C) _ (hXX f f).1
  --> a2 : Fin 5 → Fin 3 → ℝ → ℝ;  c2 : ∀ (i : Fin 5) (k : Fin 3), Continuous (a2 i k)
  --> h2 : ∀ (i : Fin 5) (k : Fin 3) (t : ℝ), HI (fun x => ((Dv (eX i k)) C) (t • x) * ((Dv (eX i k)) C) (t • x) * (f x * f x)) (a2 i k t)
  have K : ∀ t ∈ Set.Ioi (0:ℝ), 0 ≤ a0 t + ∑ i, ∑ k, (t * a1 i k t + t ^ 2 / 2 * a2 i k t) := fun t ht => by
    --> t : ℝ;  ht : t ∈ Set.Ioi 0  ⊢ 0 ≤ a0 t + ∑ i, ∑ k, (t * a1 i k t + t ^ 2 / 2 * a2 i k t)
    have gc : HasCompactSupport fun x => C (t • x) * f x := (cc.comp_smul (ne_of_gt ht)).mul_right
    let g : SX := gc.toSchwartzMap ((cs.comp (contDiff_const_smul t)).mul (f.smooth _))
    have ge : ⇑g = fun x => C (t • x) * f x := rfl
    refine (sub_nonneg.2 (vari0 h g (fun i j u v x => ?_) gc)).trans (((hEn g).sub ((hXX g g).mul E)).eq
      ((h0 t).add (HI.usum fun i => HI.usum fun k => ((h1 i k t).mul _).add ((h2 i k t).mul _))) fun x => ?_).le
    --> i j : Fin 5;  u : i ≠ j;  v : ↑i < 3 ↔ ↑j < 3;  x : Fin 5 → Space  ⊢ g (x ∘ ⇑(Equiv.swap i j)) = -g x
    · simp only [ge, p i j u v, mul_neg]; congr 2
      --> ⊢ C (t • x ∘ ⇑(Equiv.swap i j)) = C (t • x)
      exact Equiv.prod_comp (Equiv.swap i j) fun k => b (t • x k)
    --> x : Fin 5 → Space
    --> ⊢ kinetic Mol.mass (⇑g) x + Mol.potential x * g x ^ 2 - E * (g x * g x) = C (t • x) * C (t • x) * (kinetic Mol.mass (⇑f) x + Mol.potential x * f x ^ 2 - E * (f x * f x)) + ∑ i, ∑ i_1, (t * (C (t • x) * ((Dv (eX i i_1)) C) (t • x) * (f x * ((Dv (eX i i_1)) f) x)) + t ^ 2 / 2 * (((Dv (eX i i_1)) C) (t • x) * ((Dv (eX i i_1)) C) (t • x) * (f x * f x)))
    · have d : ∀ v, fderiv ℝ g x v = C (t • x) * fderiv ℝ f x v + f x * (t * fderiv ℝ C (t • x) v) := fun v => by
        --> v : X
        --> ⊢ (fderiv ℝ (⇑g) x) v = C (t • x) * (fderiv ℝ (⇑f) x) v + f x * (t * (fderiv ℝ (⇑C) (t • x)) v)
        have : HasFDerivAt g _ x := (C.differentiableAt.hasFDerivAt.comp x ((hasFDerivAt_id x).const_smul t)).mul f.differentiableAt.hasFDerivAt
        --> this : HasFDerivAt (⇑g) ((⇑C ∘ (t • id)) x • fderiv ℝ (⇑f) x + f x • fderiv ℝ (⇑C) ((t • id) x) ∘SL (t • ContinuousLinearMap.id ℝ (Fin 5 → Space))) x
        rw [this.fderiv]; /-> ⊢ ((⇑C ∘ (t • id)) x • fderiv ℝ (⇑f) x + f x • fderiv ℝ (⇑C) ((t • id) x) ∘SL (t • ContinuousLinearMap.id ℝ (Fin 5 → Space))) v = … -/ simp
      simp only [kinetic, d, Fin.sum_univ_five, Fin.sum_univ_three, Dv_ap, eX, ek, show ∀ i, Mol.mass i = 1 from fun _ => rfl]
      simp only [ge]; ring
  have := ge_of_tendsto ((by fun_prop : Continuous fun t => a0 t + ∑ i, ∑ k, (t * a1 i k t + t ^ 2 / 2 * a2 i k t)).continuousWithinAt
    (s := Set.Ioi 0) (x := 0)) (eventually_nhdsWithin_of_forall K)
  --> this : 0 ≤ (fun t => a0 t + ∑ i, ∑ k, (t * a1 i k t + t ^ 2 / 2 * a2 i k t)) 0
  simpa [(h0 0).eq ((hEn f).sub ((hXX f f).mul E)) fun x => by simp [C0], NN] using this

def Pr (u : Fin 5 → S3) : DD := ⟨fun x => ∏ i, u i (x i), by fun_prop, by
  --> ⊢ ∃ C, 0 ≤ C ∧ ∀ (x : X), |(fun x => ∏ i, (u i) (x i)) x| ≤ C * ∏ i, wt (x i)
  choose C a b using fun i => sdec (u i) 4
  --> C : Fin 5 → ℝ;  a : ∀ (i : Fin 5), 0 ≤ C i
  --> b : ∀ (i : Fin 5) (x : Space), |(u i) x| ≤ C i * ((1 + ‖x‖) ^ 4)⁻¹
  exact ⟨∏ i, C i, Finset.prod_nonneg fun i _ => a i, fun x => by
    --> x : X  ⊢ |(fun x => ∏ i, (u i) (x i)) x| ≤ (∏ i, C i) * ∏ i, wt (x i)
    rw [Finset.abs_prod, ← Finset.prod_mul_distrib]; /-> ⊢ ∏ x_1, |(u x_1) (x x_1)| ≤ ∏ x_1, C x_1 * wt (x x_1) -/ exact Finset.prod_le_prod (fun _ _ => abs_nonneg _) fun i _ => b i _⟩⟩
lemma Pr_ap (u x) : ev x (Pr u) = ∏ i, u i (x i) := rfl
lemma IP_Pr (u v) : IP (Pr u) (Pr v) = ∏ i, ip (u i) (v i) := by
  simp only [← (hIP _ _).2, Pr_ap, ← Finset.prod_mul_distrib, ← (hip _ _).2]
  --> ⊢ ∫ (x : X), ∏ x_1, (u x_1) (x x_1) * (v x_1) (x x_1) = ∏ x, ∫ (x_1 : Space), (u x) x_1 * (v x) x_1
  exact integral_fintype_prod_volume_eq_prod fun i y => u i y * v i y
lemma Pr_up (u : Fin 5 → S3) (i v) (x : X) (y) : ev (update x i y) (Pr (update u i v)) = v y * ∏ k ∈ Finset.univ.erase i, u k (x k) := by
  rw [Pr_ap, ← Finset.mul_prod_erase _ _ (Finset.mem_univ i)]; simp only [update_self]
  --> ⊢ v y * ∏ x_1 ∈ Finset.univ.erase i, (update u i v x_1) (update x i y x_1) = …
  congr 1; /-> ⊢ ∏ x_1 ∈ Finset.univ.erase i, (update u i v x_1) (update x i y x_1) = ∏ k ∈ Finset.univ.erase i, (u k) (x k) -/ exact Finset.prod_congr rfl fun k hk => by simp [Finset.ne_of_mem_erase hk]
lemma Op_Pr (i a b u) : Op i a b (Pr u) = ip b (u i) • Pr (update u i a) := by
  ext x
  --> x : X  ⊢ (ev x) ((Op i a b) (Pr u)) = (ev x) ((ip b) (u i) • Pr (update u i a))
  have A := Pr_up u i (u i) x
  --> A : ∀ (y : Space), (ev (update x i y)) (Pr (update u i (u i))) = (u i) y * ∏ k ∈ Finset.univ.erase i, (u k) (x k)
  have B := Pr_up u i a x (x i)
  --> B : (ev (update x i (x i))) (Pr (update u i a)) = a (x i) * ∏ k ∈ Finset.univ.erase i, (u k) (x k)
  rw [update_eq_self] at A B
  --> A : ∀ (y : Space), (ev (update x i y)) (Pr u) = (u i) y * ∏ k ∈ Finset.univ.erase i, (u k) (x k)
  --> B : (ev x) (Pr (update u i a)) = a (x i) * ∏ k ∈ Finset.univ.erase i, (u k) (x k)
  rw [Op_ap, (hRr ..).eq ((hip b (u i)).mul (∏ k ∈ Finset.univ.erase i, u k (x k))) fun y => by rw [A]; ring, map_smul, B, smul_eq_mul]; /-> ⊢ a (x i) * ((∏ k ∈ Finset.univ.erase i, (u k) (x k)) * (ip b) (u i)) = (ip b) (u i) * (a (x i) * ∏ k ∈ Finset.univ.erase i, (u k) (x k)) -/ ring
lemma Sw_Pr (i j u) : Sw i j (Pr u) = Pr (u ∘ Equiv.swap i j) := by
  ext x; rw [Sw_ap, Pr_ap, Pr_ap, ← Equiv.prod_comp (Equiv.swap i j)]; /-> x : X  ⊢ ∏ i_1, (u ((Equiv.swap i j) i_1)) ((x ∘ ⇑(Equiv.swap i j)) ((Equiv.swap i j) i_1)) = ∏ i_1, ((u ∘ ⇑(Equiv.swap i j)) i_1) (x i_1) -/ simp
lemma Pr_N (s : Fin 5 → ℝ) (h : ∀ i, 0 < s i) (c : Fin 5 → Space) : Pr (fun i => N (s i) (c i)) ∈ LinearMap.range toD := by
  have nn : ∀ (x : X) i, 0 ≤ ‖x i - c i‖ ^ 2 / s i := fun x i => by have := h i; /-> x : X;  i : Fin 5;  this : 0 < s i  ⊢ 0 ≤ ‖x i - c i‖ ^ 2 / s i -/ positivity
  have n2 : ∀ i, 0 ≤ ‖c i‖ + 1 + s i := fun i => by have := h i; /-> i : Fin 5;  this : 0 < s i  ⊢ 0 ≤ ‖c i‖ + 1 + s i -/ positivity
  have n3 := fun x => Finset.sum_nonneg (s := .univ) fun i _ => nn x i
  --> n3 : ∀ (x : X), 0 ≤ ∑ i, ‖x i - c i‖ ^ 2 / s i
  have n4 := Finset.sum_nonneg (s := .univ) fun i _ => n2 i
  --> n4 : 0 ≤ ∑ i, (‖c i‖ + 1 + s i)
  obtain ⟨f, hf⟩ := exists_exp (fun x : X => ∑ i, ‖x i - c i‖ ^ 2 / s i)
    (HasTemperateGrowth.sum fun i _ => (temp_q (s i) (c i)).comp (ContinuousLinearMap.proj i : X →L[ℝ] Space).hasTemperateGrowth)
    n3 (∑ i, (‖c i‖ + 1 + s i)) fun x => (pi_norm_le_iff_of_nonneg (by have := n3 x; positivity)).2 fun i =>
      (norm_le_q (h i) (x i) (c i)).trans (mul_le_mul (Finset.single_le_sum (fun i _ => n2 i) (Finset.mem_univ i))
        (add_le_add le_rfl (Finset.single_le_sum (fun i _ => nn x i) (Finset.mem_univ i))) (by linarith [nn x i]) n4)
  --> f : 𝓢(X, ℝ);  hf : ∀ (x : X), f x = rexp (-∑ i, ‖x i - c i‖ ^ 2 / s i)
  refine ⟨(∏ i, (π * s i * √(π * s i)))⁻¹ • f, DD.ext fun x => ?_⟩
  --> x : X  ⊢ (ev x) (toD ((∏ i, π * s i * √(π * s i))⁻¹ • f)) = (ev x) (Pr fun i => N (s i) (c i))
  simp only [toD_ap, ssmul, hf, Pr_ap, N_ap (h _), ng, Finset.prod_div_distrib, ← exp_sum, neg_div, Finset.sum_neg_distrib]; /-> ⊢ (∏ i, π * s i * √(π * s i))⁻¹ * rexp (-∑ i, ‖x i - c i‖ ^ 2 / s i) = rexp (-∑ x_1, ‖x x_1 - c x_1‖ ^ 2 / s x_1) / ∏ i, π * s i * √(π * s i) -/ ring
end Pf
end
noncomputable section
namespace Pf
open MeasureTheory Real SchwartzMap Filter Topology Function

def bf {α β} [Fintype α] [Fintype β] (m : α → β → ℝ) (x : α → ℝ) (y : β → ℝ) := ∑ a, ∑ b, x a * m a b * y b
def PSD {α} [Fintype α] (m : α → α → ℝ) := ∀ x, 0 ≤ bf m x x
lemma sc {α M} [Fintype α] [AddCommMonoid M] {f g : α → M} (h : ∀ a, f a = g a) : ∑ a, f a = ∑ a, g a := by simp [h]
lemma sc2 {α β M} [Fintype α] [Fintype β] [AddCommMonoid M] {f g : α → β → M} (h : ∀ a b, f a b = g a b) :
  ∑ a, ∑ b, f a b = ∑ a, ∑ b, g a b := by simp [h]
open MatrixOrder in
lemma psd_pair {α} [Fintype α] {Z G : α → α → ℝ} (z : PSD Z) (g : PSD G) (s : ∀ a b, G a b = G b a) :
    0 ≤ ∑ a, ∑ b, Z a b * G a b := by
  classical
  have : (Matrix.of G).PosSemidef := Matrix.PosSemidef.of_dotProduct_mulVec_nonneg (by ext a b; exact s b a) fun x => by
    --> x : α → ℝ  ⊢ 0 ≤ star x ⬝ᵥ (Matrix.of G).mulVec x
    simpa [bf, dotProduct, Matrix.mulVec, Finset.mul_sum, mul_assoc] using g x
  obtain ⟨B, hB⟩ := CStarAlgebra.nonneg_iff_eq_star_mul_self.1 this.nonneg
  --> B : Matrix α α ℝ;  hB : Matrix.of G = star B * B
  have e : ∀ a b, G a b = ∑ k, B k a * B k b := fun a b => congrFun (congrFun hB a) b
  refine (Finset.sum_nonneg (s := .univ) fun k _ => z (B k)).trans (le_of_eq ?_)
  --> ⊢ ∑ i, bf Z (B i) (B i) = ∑ a, ∑ b, Z a b * G a b
  simp only [bf, e, Finset.mul_sum]
  --> ⊢ ∑ i, ∑ a, ∑ b, B i a * Z a b * B i b = ∑ x, ∑ x_1, ∑ i, Z x x_1 * (B i x * B i x_1)
  rw [Finset.sum_comm]; refine sc fun a => ?_
  --> a : α  ⊢ ∑ x, ∑ b, B x a * Z a b * B x b = ∑ x, ∑ i, Z a x * (B i a * B i x)
  rw [Finset.sum_comm]; /-> ⊢ ∑ y, ∑ x, B x a * Z a y * B x y = ∑ x, ∑ i, Z a x * (B i a * B i x) -/ exact sc2 fun _ _ => by ring
lemma bil {V α β} [AddCommGroup V] [Module ℝ V] [Fintype α] [Fintype β] (B : LinearMap.BilinForm ℝ V) (x : α → ℝ) (y : β → ℝ) (u : α → V) (v : β → V) :
    B (∑ a, x a • u a) (∑ b, y b • v b) = bf (fun a b => B (u a) (v b)) x y := by
  rw [B.sum_left]; simp only [map_sum, map_smul, LinearMap.smul_apply, smul_eq_mul]; /-> ⊢ ∑ x_1, ∑ x_2, y x_2 * (x x_1 * (B (u x_1)) (v x_2)) = bf (fun a b => (B (u a)) (v b)) x y -/ exact sc2 fun _ _ => by ring
def Same (i j : Fin 5) : Prop := i ≠ j ∧ (i.val < 3 ↔ j.val < 3)
instance (i j) : Decidable (Same i j) := by unfold Same; infer_instance
def AS (f : DD) := ∀ i j, Same i j → Sw i j f = -f
def AT {ι} (c : (Fin 5 → ι) → ℝ) := ∀ i j, Same i j → ∀ t, c (t ∘ Equiv.swap i j) = -c t
lemma AS_iff (f : SX) : AS (toD f) ↔ Pauli 3 f := by
  simp only [AS, Pauli, Same, DD.ext_iff, Sw_ap, map_neg, toD_ap, and_imp]

structure ON (ι : Type) [DecidableEq ι] where
  f : ι → S3
  o : ∀ p q, ip (f p) (f q) = if p = q then 1 else 0
  z : ι
section
variable {ι : Type} [Fintype ι] [DecidableEq ι]
def act (K : ι × ι → ι × ι → ℝ) (c : (Fin 5 → ι) → ℝ) (t : Fin 5 → ι) :=
  ∑ a ∈ PR, ∑ b : ι × ι, K (t a.1, t a.2) b * c (update (update t a.1 b.1) a.2 b.2)
def lift (h : ι → ι → ℝ) (a b : ι × ι) := ((if a.2 = b.2 then h a.1 b.1 else 0) + (if a.1 = b.1 then h a.2 b.2 else 0)) / 4
def dia (d : ι → ℝ) (p q : ι) := if p = q then d p else 0
namespace ON
variable (φ : ON ι)
def E (i : Fin 5) (p q : ι) := Op i (φ.f p) (φ.f q)
lemma E_adj (i p q f g) : IP (φ.E i p q f) g = IP f (φ.E i q p g) := Op_adj ..
lemma E_E (i p q r s f) : φ.E i p q (φ.E i r s f) = if q = r then φ.E i p s f else 0 := by simp [E, Op_Op, φ.o]
lemma E_comm {i j} (h : i ≠ j) (p q r s f) : φ.E i p q (φ.E j r s f) = φ.E j r s (φ.E i p q f) := Op_comm h ..
def P (i : Fin 5) : DD →ₗ[ℝ] DD := ∑ p, φ.E i p p
lemma P_ap (i f) : φ.P i f = ∑ p, φ.E i p p f := by simp [P]
lemma P_adj (i f g) : IP (φ.P i f) g = IP f (φ.P i g) := by simp [P, E_adj]
lemma P_P (i f) : φ.P i (φ.P i f) = φ.P i f := by simp [P, E_E]
lemma P_comm {i j} (h : i ≠ j) (f) : φ.P i (φ.P j f) = φ.P j (φ.P i f) := by
  simp only [P_ap, map_sum, φ.E_comm h]; /-> ⊢ ∑ x, ∑ x_1, (φ.E j x x) ((φ.E i x_1 x_1) f) = ∑ x, ∑ p, (φ.E j p p) ((φ.E i x x) f) -/ exact Finset.sum_comm
lemma P_le (i f) : IP f (φ.P i f) ≤ IP f f := by
  have := IP_nn (f - φ.P i f)
  --> this : 0 ≤ (IP (f - (φ.P i) f)) (f - (φ.P i) f)
  simp only [map_sub, LinearMap.sub_apply, P_adj, P_P] at this; /-> this : 0 ≤ (IP f) f - (IP f) ((φ.P i) f) - ((IP f) ((φ.P i) f) - (IP f) ((φ.P i) f)) -/ linarith
lemma QQ {i j} (h : i ≠ j) (f) : IP f (φ.P i f) + IP f (φ.P j f) ≤ IP f f + IP f (φ.P i (φ.P j f)) := by
  have := φ.P_le j (f - φ.P i f)
  --> this : (IP (f - (φ.P i) f)) ((φ.P j) (f - (φ.P i) f)) ≤ (IP (f - (φ.P i) f)) (f - (φ.P i) f)
  simp only [map_sub, LinearMap.sub_apply, P_adj, P_P, φ.P_comm h.symm] at this; /-> this : (IP f) ((φ.P j) f) - (IP f) ((φ.P i) ((φ.P j) f)) - ((IP f) ((φ.P i) ((φ.P j) f)) - (IP f) ((φ.P i) ((φ.P j) f))) ≤ (IP f) f - (IP f) ((φ.P i) f) - ((IP f) ((φ.P i) f) - (IP f) ((φ.P i) f)) -/ linarith
def B (t : Fin 5 → ι) := Pr fun i => φ.f (t i)
def Emb (c : (Fin 5 → ι) → ℝ) := ∑ t, c t • φ.B t
def cf (f : DD) (t) := IP (φ.B t) f
lemma E_B (i p q t) : φ.E i p q (φ.B t) = if q = t i then φ.B (update t i p) else 0 := by
  simp only [E, B, Op_Pr, φ.o, ite_smul, one_smul, zero_smul]
  --> ⊢ (if q = t i then Pr (update (fun i => φ.f (t i)) i (φ.f p)) else 0) = if q = t i then Pr fun i_1 => φ.f (update t i p i_1) else 0
  congr 2; /-> ⊢ update (fun i => φ.f (t i)) i (φ.f p) = fun i_1 => φ.f (update t i p i_1) -/ exact (comp_update φ.f t i p).symm
lemma cf_E (i p q f t) : φ.cf (φ.E i p q f) t = if p = t i then φ.cf f (update t i q) else 0 := by
  rw [cf, ← E_adj, E_B]; /-> ⊢ (IP (if p = t i then φ.B (update t i q) else 0)) f = if p = t i then φ.cf f (update t i q) else 0 -/ split_ifs <;> simp [cf]
lemma cf_Emb (c) : φ.cf (φ.Emb c) = c := by
  ext t; /-> t : Fin 5 → ι  ⊢ φ.cf (φ.Emb c) t = c t -/ simp [cf, Emb, B, IP_Pr, φ.o, Finset.prod_boole, ← funext_iff]
lemma IP_Emb (c f) : IP (φ.Emb c) f = c ⬝ᵥ φ.cf f := by simp [Emb, cf, dotProduct]
lemma P_Emb (i c) : φ.P i (φ.Emb c) = φ.Emb c := by
  simp only [Emb, map_sum, map_smul]; /-> ⊢ ∑ x, c x • (φ.P i) (φ.B x) = ∑ t, c t • φ.B t -/ simp [P_ap, E_B]
lemma Sw_B (i j t) : Sw i j (φ.B t) = φ.B (t ∘ Equiv.swap i j) := Sw_Pr ..
lemma AT_cf {f} (h : AS f) : AT (φ.cf f) := fun i j s t => by rw [cf, ← Sw_B, Sw_adj, h i j s, map_neg, cf]
lemma AS_Emb {c} (h : AT c) : AS (φ.Emb c) := fun i j s => by
  --> ⊢ (Sw i j) (φ.Emb c) = -φ.Emb c
  simp only [Emb, map_sum, map_smul, Sw_B, ← Finset.sum_neg_distrib]
  --> ⊢ ∑ x, c x • φ.B (x ∘ ⇑(Equiv.swap i j)) = ∑ x, -(c x • φ.B x)
  exact Fintype.sum_bijective (· ∘ Equiv.swap i j) (Involutive.bijective fun t => swsw t i j) _ _ fun t => by simp [h i j s]
lemma P5 (f) : ∃ c, φ.P 0 (φ.P 1 (φ.P 2 (φ.P 3 (φ.P 4 f)))) = φ.Emb c := by
  have : φ.P 0 (φ.P 1 (φ.P 2 (φ.P 3 (φ.P 4 f)))) ∈ Submodule.span ℝ (Set.range φ.B) := by
    simp only [P_ap, map_sum]
    --> ⊢ ∑ x, ∑ x_1, ∑ x_2, ∑ x_3, ∑ p, (φ.E 0 p p) ((φ.E 1 x_3 x_3) ((φ.E 2 x_2 x_2) ((φ.E 3 x_1 x_1) ((φ.E 4 x x) f)))) ∈ Submodule.span ℝ (Set.range φ.B)
    have : ∀ a b c d e, φ.E 0 a a (φ.E 1 b b (φ.E 2 c c (φ.E 3 d d (φ.E 4 e e f)))) ∈ Submodule.span ℝ (Set.range φ.B) := fun a b c d e => by
      --> a b c d e : ι
      --> ⊢ (φ.E 0 a a) ((φ.E 1 b b) ((φ.E 2 c c) ((φ.E 3 d d) ((φ.E 4 e e) f)))) ∈ Submodule.span ℝ (Set.range φ.B)
      have u : ∀ (x : X) p q r s t, update (update (update (update (update x 0 p) 1 q) 2 r) 3 s) 4 t = ![p, q, r, s, t] := fun x p q r s t => by
        --> x : X;  p q r s t : Space
        --> ⊢ update (update (update (update (update x 0 p) 1 q) 2 r) 3 s) 4 t = ![p, q, r, s, t]
        ext k : 1; /-> k : Fin 5  ⊢ update (update (update (update (update x 0 p) 1 q) 2 r) 3 s) 4 t k = ![p, q, r, s, t] k -/ fin_cases k <;> simp
      have v : ∀ (f g : Space → ℝ) (c : ℝ), ∫ y, f y * (c * g y) = c * ∫ y, f y * g y := fun f g c => by
        --> f g : Space → ℝ;  c : ℝ  ⊢ ∫ (y : Space), f y * (c * g y) = c * ∫ (y : Space), f y * g y
        simp only [mul_left_comm _ c, integral_const_mul]
      convert Submodule.smul_mem _ (∫ p, φ.f a p * ∫ q, φ.f b q * ∫ r, φ.f c r * ∫ s, φ.f d s * ∫ t, φ.f e t * ev ![p, q, r, s, t] f)
        (Submodule.subset_span (R := ℝ) (Set.mem_range_self (f := φ.B) ![a, b, c, d, e]))
      --> ⊢ … = (∫ (p : Space), (φ.f a) p * ∫ (q : Space), (φ.f b) q * ∫ (r : Space), (φ.f c) r * ∫ (s : Space), (φ.f d) s * ∫ (t : Space), (φ.f e) t * (ev ![p, q, r, s, t]) f) • φ.B ![a, b, c, d, e]
      ext x; simp [E, Op_ap, Rr, u, v, B, Pr_ap, Fin.prod_univ_five]; /-> x : X  ⊢ (φ.f a) (x 0) * ((φ.f b) (x 1) * ((φ.f c) (x 2) * ((φ.f d) (x 3) * ((φ.f e) (x 4) * ∫ (y : Space), (φ.f a) y * ∫ (y_1 : Space), (φ.f b) y_1 * ∫ (y_2 : Space), (φ.f c) y_2 * ∫ (y_3 : Space), (φ.f d) y_3 * ∫ (y_4 : Space), (φ.f e) y_4 * (ev ![y, y_1, y_2, y_3, y_4]) f)))) = … * ((φ.f a) (x 0) * (φ.f b) (x 1) * (φ.f c) (x 2) * (φ.f d) (x 3) * (φ.f e) (x 4)) -/ ring
    iterate 5 refine Submodule.sum_mem _ fun _ _ => ?_
    --> x✝⁹ : ι;  x✝⁸ : x✝⁹ ∈ Finset.univ;  x✝⁷ : ι;  x✝⁶ : x✝⁷ ∈ Finset.univ;  x✝⁵ : ι
    --> x✝⁴ : x✝⁵ ∈ Finset.univ;  x✝³ : ι;  x✝² : x✝³ ∈ Finset.univ;  x✝¹ : ι;  x✝ : x✝¹ ∈ Finset.univ
    --> ⊢ (φ.E 0 x✝¹ x✝¹) ((φ.E 1 x✝³ x✝³) ((φ.E 2 x✝⁵ x✝⁵) ((φ.E 3 x✝⁷ x✝⁷) ((φ.E 4 x✝⁹ x✝⁹) f)))) ∈ Submodule.span ℝ (Set.range φ.B)
    apply this
  obtain ⟨c, h⟩ := (Submodule.mem_span_range_iff_exists_fun ℝ).1 this
  --> c : (Fin 5 → ι) → ℝ;  h : ∑ i, c i • φ.B i = (φ.P 0) ((φ.P 1) ((φ.P 2) ((φ.P 3) ((φ.P 4) f))))
  exact ⟨c, h.symm⟩
lemma NQ {f} (h : φ.cf f = 0) : ∑ i, IP f (φ.P i f) ≤ 4 * IP f f := by
  have S : ∀ (R : DD →ₗ[ℝ] DD) i, (∀ f g, IP (R f) g = IP f (R g)) → (∀ f, R (R f) = R f) → (∀ f, φ.P i (R f) = R (φ.P i f)) →
      IP f (φ.P i f) + IP f (R f) ≤ IP f f + IP f (φ.P i (R f)) := fun R i a b c => by
    --> R : DD →ₗ[ℝ] DD;  i : Fin 5;  a : ∀ (f g : DD), (IP (R f)) g = (IP f) (R g)
    --> b : ∀ (f : DD), R (R f) = R f;  c : ∀ (f : DD), (φ.P i) (R f) = R ((φ.P i) f)
    --> ⊢ (IP f) ((φ.P i) f) + (IP f) (R f) ≤ (IP f) f + (IP f) ((φ.P i) (R f))
    have := φ.P_le i (f - R f)
    --> this : (IP (f - R f)) ((φ.P i) (f - R f)) ≤ (IP (f - R f)) (f - R f)
    simp only [map_sub, LinearMap.sub_apply, a, b, c] at this ⊢; /-> this : (IP f) ((φ.P i) f) - (IP f) (R ((φ.P i) f)) - ((IP f) (R ((φ.P i) f)) - (IP f) (R ((φ.P i) f))) ≤ (IP f) f - (IP f) (R f) - ((IP f) (R f) - (IP f) (R f))  ⊢ (IP f) ((φ.P i) f) + (IP f) (R f) ≤ (IP f) f + (IP f) (R ((φ.P i) f)) -/ linarith
  have C : ∀ i j f, j < i → φ.P i (φ.P j f) = φ.P j (φ.P i f) := fun i j f h => φ.P_comm h.ne' f
  have c1 := fun f => C 4 3 f (by decide); have c2 := fun f => C 4 2 f (by decide); have c3 := fun f => C 4 1 f (by decide)
  --> c1 : ∀ (f : DD), (φ.P 4) ((φ.P 3) f) = (φ.P 3) ((φ.P 4) f)
  --> c2 : ∀ (f : DD), (φ.P 4) ((φ.P 2) f) = (φ.P 2) ((φ.P 4) f)
  --> c3 : ∀ (f : DD), (φ.P 4) ((φ.P 1) f) = (φ.P 1) ((φ.P 4) f)
  have c4 := fun f => C 4 0 f (by decide); have c5 := fun f => C 3 2 f (by decide); have c6 := fun f => C 3 1 f (by decide)
  --> c4 : ∀ (f : DD), (φ.P 4) ((φ.P 0) f) = (φ.P 0) ((φ.P 4) f)
  --> c5 : ∀ (f : DD), (φ.P 3) ((φ.P 2) f) = (φ.P 2) ((φ.P 3) f)
  --> c6 : ∀ (f : DD), (φ.P 3) ((φ.P 1) f) = (φ.P 1) ((φ.P 3) f)
  have c7 := fun f => C 3 0 f (by decide); have c8 := fun f => C 2 1 f (by decide); have c9 := fun f => C 2 0 f (by decide)
  --> c7 : ∀ (f : DD), (φ.P 3) ((φ.P 0) f) = (φ.P 0) ((φ.P 3) f)
  --> c8 : ∀ (f : DD), (φ.P 2) ((φ.P 1) f) = (φ.P 1) ((φ.P 2) f)
  --> c9 : ∀ (f : DD), (φ.P 2) ((φ.P 0) f) = (φ.P 0) ((φ.P 2) f)
  have c0 := fun f => C 1 0 f (by decide)
  --> c0 : ∀ (f : DD), (φ.P 1) ((φ.P 0) f) = (φ.P 0) ((φ.P 1) f)
  have a := S (φ.P 4) 3; have b := S (φ.P 3 ∘ₗ φ.P 4) 2; have c := S (φ.P 2 ∘ₗ φ.P 3 ∘ₗ φ.P 4) 1
  --> a : (∀ (f g : DD), (IP ((φ.P 4) f)) g = (IP f) ((φ.P 4) g)) → (∀ (f : DD), (φ.P 4) ((φ.P 4) f) = (φ.P 4) f) → (∀ (f : DD), (φ.P 3) ((φ.P 4) f) = (φ.P 4) ((φ.P 3) f)) → (IP f) ((φ.P 3) f) + (IP f) ((φ.P 4) f) ≤ (IP f) f + (IP f) ((φ.P 3) ((φ.P 4) f))
  --> b : (∀ (f g : DD), (IP ((φ.P 3 ∘ₗ φ.P 4) f)) g = (IP f) ((φ.P 3 ∘ₗ φ.P 4) g)) → (∀ (f : DD), (φ.P 3 ∘ₗ φ.P 4) ((φ.P 3 ∘ₗ φ.P 4) f) = (φ.P 3 ∘ₗ φ.P 4) f) → (∀ (f : DD), (φ.P 2) ((φ.P 3 ∘ₗ φ.P 4) f) = (φ.P 3 ∘ₗ φ.P 4) ((φ.P 2) f)) → (IP f) ((φ.P 2) f) + (IP f) ((φ.P 3 ∘ₗ φ.P 4) f) ≤ (IP f) f + (IP f) ((φ.P 2) ((φ.P 3 ∘ₗ φ.P 4) f))
  --> c : (∀ (f g : DD), (IP ((φ.P 2 ∘ₗ φ.P 3 ∘ₗ φ.P 4) f)) g = (IP f) ((φ.P 2 ∘ₗ φ.P 3 ∘ₗ φ.P 4) g)) → (∀ (f : DD), (φ.P 2 ∘ₗ φ.P 3 ∘ₗ φ.P 4) ((φ.P 2 ∘ₗ φ.P 3 ∘ₗ φ.P 4) f) = (φ.P 2 ∘ₗ φ.P 3 ∘ₗ φ.P 4) f) → (∀ (f : DD), (φ.P 1) ((φ.P 2 ∘ₗ φ.P 3 ∘ₗ φ.P 4) f) = (φ.P 2 ∘ₗ φ.P 3 ∘ₗ φ.P 4) ((φ.P 1) f)) → (IP f) ((φ.P 1) f) + (IP f) ((φ.P 2 ∘ₗ φ.P 3 ∘ₗ φ.P 4) f) ≤ (IP f) f + (IP f) ((φ.P 1) ((φ.P 2 ∘ₗ φ.P 3 ∘ₗ φ.P 4) f))
  have d := S (φ.P 1 ∘ₗ φ.P 2 ∘ₗ φ.P 3 ∘ₗ φ.P 4) 0
  simp only [LinearMap.comp_apply, P_adj, P_P, c0, c1, c2, c3, c4, c5, c6, c7, c8, c9, implies_true, true_implies] at a b c d
  --> a : (IP f) ((φ.P 3) f) + (IP f) ((φ.P 4) f) ≤ (IP f) f + (IP f) ((φ.P 3) ((φ.P 4) f))
  --> b : (IP f) ((φ.P 2) f) + (IP f) ((φ.P 3) ((φ.P 4) f)) ≤ (IP f) f + (IP f) ((φ.P 2) ((φ.P 3) ((φ.P 4) f)))
  --> c : (IP f) ((φ.P 1) f) + (IP f) ((φ.P 2) ((φ.P 3) ((φ.P 4) f))) ≤ (IP f) f + (IP f) ((φ.P 1) ((φ.P 2) ((φ.P 3) ((φ.P 4) f))))
  --> d : (IP f) ((φ.P 0) f) + (IP f) ((φ.P 1) ((φ.P 2) ((φ.P 3) ((φ.P 4) f)))) ≤ (IP f) f + (IP f) ((φ.P 0) ((φ.P 1) ((φ.P 2) ((φ.P 3) ((φ.P 4) f)))))
  obtain ⟨k, hk⟩ := φ.P5 f
  --> k : (Fin 5 → ι) → ℝ;  hk : (φ.P 0) ((φ.P 1) ((φ.P 2) ((φ.P 3) ((φ.P 4) f)))) = φ.Emb k
  rw [hk, IP_comm f (φ.Emb k), IP_Emb, h, dotProduct_zero] at d
  --> d : (IP f) ((φ.P 0) f) + (IP f) ((φ.P 1) ((φ.P 2) ((φ.P 3) ((φ.P 4) f)))) ≤ (IP f) f + 0
  rw [Fin.sum_univ_five]; /-> ⊢ (IP f) ((φ.P 0) f) + (IP f) ((φ.P 1) f) + (IP f) ((φ.P 2) f) + (IP f) ((φ.P 3) f) + (IP f) ((φ.P 4) f) ≤ 4 * (IP f) f -/ linarith
def g1 (f : DD) (p q : ι) := ∑ i, IP f (φ.E i p q f)
def d2 (f : DD) (i j) (p q r s : ι) := IP f (φ.E i p r (φ.E j q s f))
def g2 (f : DD) (p q r s : ι) := ∑ a ∈ PR, φ.d2 f a.1 a.2 p q r s
def D (f : DD) (p q r s : ι) := φ.g2 f p q r s + φ.g2 f q p s r
lemma g1_symm (f p q) : φ.g1 f p q = φ.g1 f q p := sc fun i => by rw [← E_adj, IP_comm]
lemma d2_x {i j} (h : i ≠ j) (f p q r s) : φ.d2 f i j p q r s = φ.d2 f j i q p s r := by rw [d2, φ.E_comm h, d2]
lemma g2_symm (f p q r s) : φ.g2 f p q r s = φ.g2 f r s p q := Finset.sum_congr rfl fun a h => by
  --> ⊢ φ.d2 f a.1 a.2 p q r s = φ.d2 f a.1 a.2 r s p q
  rw [d2, ← E_adj, ← E_adj, IP_comm, φ.E_comm (PR_lt h).ne', d2]
lemma D_symm (f p q r s) : φ.D f p q r s = φ.D f r s p q := by rw [D, D, g2_symm, φ.g2_symm f q]
lemma D_x (f p q r s) : φ.D f p q r s = φ.D f q p s r := add_comm _ _
lemma D_eq (f p q r s) : φ.D f p q r s = ∑ a ∈ PR, (φ.d2 f a.1 a.2 p q r s + φ.d2 f a.2 a.1 p q r s) := by
  rw [Finset.sum_add_distrib, D]; congr 1; /-> ⊢ φ.g2 f q p s r = ∑ x ∈ PR, φ.d2 f x.2 x.1 p q r s -/ exact Finset.sum_congr rfl fun a h => φ.d2_x (PR_lt h).ne ..
def e1 (h : ι → ι → ℝ) (f : DD) := ∑ p, ∑ q, h p q * φ.g1 f p q
def e2 (W : ι × ι → ι × ι → ℝ) (f : DD) := ∑ a, ∑ b, W a b * φ.g2 f a.1 a.2 b.1 b.2
lemma split (c) {r} (h : φ.cf r = 0) : IP (φ.Emb c + r) (φ.Emb c + r) = c ⬝ᵥ c + IP r r ∧
    (∀ k, φ.e1 k (φ.Emb c + r) = φ.e1 k (φ.Emb c) + φ.e1 k r) ∧ ∀ W, φ.e2 W (φ.Emb c + r) = φ.e2 W (φ.Emb c) + φ.e2 W r := by
  have a : ∀ {r}, φ.cf r = 0 → ∀ i p q, φ.cf (φ.E i p q r) = 0 := fun h i p q => by ext t; /-> h : φ.cf r✝ = 0;  i : Fin 5;  p q : ι;  t : Fin 5 → ι  ⊢ φ.cf ((φ.E i p q) r✝) t = 0 t -/ simp [cf_E, h]
  have b : ∀ {r}, φ.cf r = 0 → IP (φ.Emb c) r = 0 := fun h => by simp [IP_Emb, h]
  have b1 : ∀ i p q, IP r (φ.E i p q (φ.Emb c)) = 0 := fun i p q => by rw [← E_adj, IP_comm, b (a h ..)]
  have b2 : ∀ i p q j s t, IP r (φ.E i p q (φ.E j s t (φ.Emb c))) = 0 := fun i p q j s t => by rw [← E_adj, ← E_adj, IP_comm, b (a (a h ..) ..)]
  refine ⟨?_, fun k => ?_, fun W => ?_⟩
  --> ⊢ (IP (φ.Emb c + r)) (φ.Emb c + r) = c ⬝ᵥ c + (IP r) r
  · simp only [LinearMap.BilinForm.add_right]; /-> ⊢ (IP (φ.Emb c + r)) (φ.Emb c) + (IP (φ.Emb c + r)) r = c ⬝ᵥ c + (IP r) r -/ simp [IP_comm r (φ.Emb c), IP_Emb, h, cf_Emb]
  --> k : ι → ι → ℝ  ⊢ φ.e1 k (φ.Emb c + r) = φ.e1 k (φ.Emb c) + φ.e1 k r
  · simp [e1, g1, b1, b (a h _ _ _), Finset.sum_add_distrib, mul_add]
  --> W : ι × ι → ι × ι → ℝ
  · simp [e2, g2, d2, b2, b (a (a h _ _ _) _ _ _), Finset.sum_add_distrib, mul_add]
lemma act_eq (W : ι × ι → ι × ι → ℝ) (x y) : x ⬝ᵥ act W y = ∑ k ∈ PR, ∑ a, ∑ b, W a b * IP (φ.Emb x) (φ.E k.1 a.1 b.1 (φ.E k.2 a.2 b.2 (φ.Emb y))) := by
  simp only [act, dotProduct, Finset.mul_sum]
  --> ⊢ ∑ i, ∑ x_1 ∈ PR, ∑ i_1, x i * (W (i x_1.1, i x_1.2) i_1 * y (update (update i x_1.1 i_1.1) x_1.2 i_1.2)) = …
  rw [Finset.sum_comm]; refine Finset.sum_congr rfl fun k h => ?_
  --> k : Fin 5 × Fin 5;  h : k ∈ PR
  --> ⊢ ∑ x_1, ∑ i, x x_1 * (W (x_1 k.1, x_1 k.2) i * y (update (update x_1 k.1 i.1) k.2 i.2)) = …
  rw [Finset.sum_comm, Finset.sum_comm (f := fun a b => W a b * _)]; refine sc fun b => ?_
  --> b : ι × ι
  --> ⊢ ∑ x_1, x x_1 * (W (x_1 k.1, x_1 k.2) b * y (update (update x_1 k.1 b.1) k.2 b.2)) = ∑ x_1, W x_1 b * (IP (φ.Emb x)) ((φ.E k.1 x_1.1 b.1) ((φ.E k.2 x_1.2 b.2) (φ.Emb y)))
  simp only [IP_Emb, dotProduct, Finset.mul_sum]
  --> ⊢ … = ∑ x_1, ∑ i, W x_1 b * (x i * φ.cf … i)
  rw [Finset.sum_comm]; refine sc fun t => ?_
  --> t : Fin 5 → ι
  --> ⊢ x t * (W (t k.1, t k.2) b * y (update (update t k.1 b.1) k.2 b.2)) = ∑ x_1, W x_1 b * (x t * φ.cf … t)
  simp [cf_E, cf_Emb, (PR_lt h).ne', Fintype.sum_prod_type]; /-> ⊢ … = W (t k.1, t k.2) b * (x t * y (update (update t k.1 b.1) k.2 b.2)) -/ ring
lemma e2_Emb (W c) : φ.e2 W (φ.Emb c) = c ⬝ᵥ act W c := by
  simp only [φ.act_eq, e2, g2, d2, sum_PR, mul_add, Finset.sum_add_distrib]
include φ in
lemma act_symm {W : ι × ι → ι × ι → ℝ} (h : ∀ a b, W a b = W b a) (x y) : x ⬝ᵥ act W y = y ⬝ᵥ act W x := by
  simp only [φ.act_eq]; refine Finset.sum_congr rfl fun k hk => ?_
  --> k : Fin 5 × Fin 5;  hk : k ∈ PR
  --> ⊢ ∑ a, ∑ b, W a b * (IP (φ.Emb x)) ((φ.E k.1 a.1 b.1) ((φ.E k.2 a.2 b.2) (φ.Emb y))) = ∑ a, ∑ b, W a b * (IP (φ.Emb y)) ((φ.E k.1 a.1 b.1) ((φ.E k.2 a.2 b.2) (φ.Emb x)))
  rw [Finset.sum_comm]; refine sc2 fun a b => ?_
  --> a b : ι × ι  ⊢ W b a * (IP (φ.Emb x)) ((φ.E k.1 b.1 a.1) ((φ.E k.2 b.2 a.2) (φ.Emb y))) = …
  rw [h, ← E_adj, ← E_adj, IP_comm, φ.E_comm (PR_lt hk).ne']
lemma e2_add (V W : ι × ι → ι × ι → ℝ) (f) : φ.e2 (fun a b => V a b + W a b) f = φ.e2 V f + φ.e2 W f := by
  simp only [e2, add_mul, Finset.sum_add_distrib]
lemma e1_add (V W : ι → ι → ℝ) (f) : φ.e1 (fun a b => V a b + W a b) f = φ.e1 V f + φ.e1 W f := by
  simp only [e1, add_mul, Finset.sum_add_distrib]
lemma d2_tr (f i j p r) : ∑ q, φ.d2 f i j p q r q = IP f (φ.E i p r (φ.P j f)) := by simp [P, d2]
lemma e2_lift (h c) : φ.e2 (lift h) (φ.Emb c) = φ.e1 h (φ.Emb c) := by
  have : ∀ p r, φ.g1 (φ.Emb c) p r = (∑ q, φ.D (φ.Emb c) p q r q) / 4 := fun p r => by
    --> p r : ι  ⊢ φ.g1 (φ.Emb c) p r = (∑ q, φ.D (φ.Emb c) p q r q) / 4
    simp only [D_eq, sum_PR, Finset.sum_add_distrib, d2_tr, P_Emb, g1, Fin.sum_univ_five]; ring
  simp only [e1, this, e2, lift, D, add_div, add_mul, mul_add, Finset.sum_add_distrib, Fintype.sum_prod_type, Finset.sum_div, Finset.mul_sum]
  --> ⊢ ∑ x, ∑ x_1, ∑ x_2, ∑ x_3, (if x_1 = x_3 then h x x_2 else 0) / 4 * φ.g2 (φ.Emb c) x x_1 x_2 x_3 + ∑ x, ∑ x_1, ∑ x_2, ∑ x_3, (if x = x_2 then h x_1 x_3 else 0) / 4 * φ.g2 (φ.Emb c) x x_1 x_2 x_3 = ∑ x, ∑ x_1, ∑ i, h x x_1 * (φ.g2 (φ.Emb c) x i x_1 i / 4) + ∑ x, ∑ x_1, ∑ i, h x x_1 * (φ.g2 (φ.Emb c) i x i x_1 / 4)
  congr 1
  --> ⊢ ∑ x, ∑ x_1, ∑ x_2, ∑ x_3, (if x_1 = x_3 then h x x_2 else 0) / 4 * φ.g2 (φ.Emb c) x x_1 x_2 x_3 = ∑ x, ∑ x_1, ∑ i, h x x_1 * (φ.g2 (φ.Emb c) x i x_1 i / 4)
  · simp [ite_div]; refine sc fun p => ?_
    --> p : ι
    --> ⊢ ∑ x, ∑ x_1, h p x_1 / 4 * φ.g2 (φ.Emb c) p x x_1 x = ∑ x, ∑ i, h p x * (φ.g2 (φ.Emb c) p i x i / 4)
    rw [Finset.sum_comm]; /-> ⊢ ∑ y, ∑ x, h p y / 4 * φ.g2 (φ.Emb c) p x y x = ∑ x, ∑ i, h p x * (φ.g2 (φ.Emb c) p i x i / 4) -/ exact sc2 fun _ _ => by ring
  --> ⊢ ∑ x, ∑ x_1, ∑ x_2, ∑ x_3, (if x = x_2 then h x_1 x_3 else 0) / 4 * φ.g2 (φ.Emb c) x x_1 x_2 x_3 = ∑ x, ∑ x_1, ∑ i, h x x_1 * (φ.g2 (φ.Emb c) i x i x_1 / 4)
  · simp [ite_div]; rw [Finset.sum_comm]; refine sc fun p => ?_
    --> p : ι
    --> ⊢ ∑ x, ∑ x_1, h p x_1 / 4 * φ.g2 (φ.Emb c) x p x x_1 = ∑ x, ∑ i, h p x * (φ.g2 (φ.Emb c) i p i x / 4)
    rw [Finset.sum_comm]; /-> ⊢ ∑ y, ∑ x, h p y / 4 * φ.g2 (φ.Emb c) x p x y = ∑ x, ∑ i, h p x * (φ.g2 (φ.Emb c) i p i x / 4) -/ exact sc2 fun _ _ => by ring
lemma e1_dia (d f) : φ.e1 (dia d) f = ∑ p, d p * φ.g1 f p p := by simp [e1, dia]
lemma e1_dia_Emb (d c) : φ.e1 (dia d) (φ.Emb c) = ∑ t, (∑ i, d (t i)) * c t ^ 2 := by
  simp only [e1_dia, g1, IP_Emb, dotProduct, cf_E, cf_Emb, Finset.mul_sum, Finset.sum_mul]
  --> ⊢ ∑ x, ∑ x_1, ∑ i, d x * (c i * if x = i x_1 then c (update i x_1 x) else 0) = ∑ x, ∑ i, d (x i) * c x ^ 2
  rw [Finset.sum_comm, Finset.sum_comm (γ := Fin 5 → ι)]; refine sc fun i => ?_
  --> i : Fin 5
  --> ⊢ ∑ x, ∑ i_1, d x * (c i_1 * if x = i_1 i then c (update i_1 i x) else 0) = ∑ x, d (x i) * c x ^ 2
  rw [Finset.sum_comm]; /-> ⊢ ∑ y, ∑ x, d x * (c y * if x = y i then c (update y i x) else 0) = ∑ x, d (x i) * c x ^ 2 -/ simp [sq]
lemma e1_const (k : ℝ) (c) : φ.e1 (dia fun _ => k) (φ.Emb c) = 5 * k * (c ⬝ᵥ c) := by
  simp [e1_dia_Emb, dotProduct, Finset.mul_sum, sq]
lemma tr_g1 (f) : ∑ p, φ.g1 f p p = ∑ i, IP f (φ.P i f) := by simp only [g1, P_ap, map_sum]; /-> ⊢ ∑ p, ∑ i, (IP f) ((φ.E i p p) f) = ∑ x, ∑ x_1, (IP f) ((φ.E x x_1 x_1) f) -/ exact Finset.sum_comm
lemma occ {f} (h : AS f) (p) : 0 ≤ φ.g1 f p p ∧ φ.g1 f p p ≤ 2 * IP f f := by
  refine ⟨Finset.sum_nonneg fun i _ => by simpa [E_adj, E_E] using IP_nn (φ.E i p p f), ?_⟩
  --> ⊢ φ.g1 f p p ≤ 2 * (IP f) f
  have z : ∀ i j, Same i j → IP f (φ.E i p p (φ.E j p p f)) = 0 := fun i j s => by
    --> i j : Fin 5;  s : Same i j  ⊢ (IP f) ((φ.E i p p) ((φ.E j p p) f)) = 0
    have := congrArg (IP f) (Op_Sw_Op s.1 (φ.f p) (φ.f p) (φ.f p) (φ.f p) f)
    --> this : (IP f) ((Op i (φ.f p) (φ.f p)) ((Sw i j) ((Op i (φ.f p) (φ.f p)) f))) = (IP f) ((Op i (φ.f p) (φ.f p)) ((Op j (φ.f p) (φ.f p)) f))
    simp only [Sw_Op, h i j s, map_neg, Equiv.swap_apply_left] at this
    --> this : -… = (IP f) ((Op i (φ.f p) (φ.f p)) ((Op j (φ.f p) (φ.f p)) f))
    unfold E; /-> ⊢ (IP f) ((Op i (φ.f p) (φ.f p)) ((Op j (φ.f p) (φ.f p)) f)) = 0 -/ linarith
  have a := IP_nn (f - φ.E 0 p p f - φ.E 1 p p f - φ.E 2 p p f)
  --> a : 0 ≤ (IP (f - (φ.E 0 p p) f - (φ.E 1 p p) f - (φ.E 2 p p) f)) (f - (φ.E 0 p p) f - (φ.E 1 p p) f - (φ.E 2 p p) f)
  have b := IP_nn (f - φ.E 3 p p f - φ.E 4 p p f)
  --> b : 0 ≤ (IP (f - (φ.E 3 p p) f - (φ.E 4 p p) f)) (f - (φ.E 3 p p) f - (φ.E 4 p p) f)
  simp (disch := decide) only [map_sub, LinearMap.sub_apply, E_adj, E_E, if_true, z] at a b
  --> a : 0 ≤ (IP f) f - (IP f) ((φ.E 0 p p) f) - (IP f) ((φ.E 1 p p) f) - (IP f) ((φ.E 2 p p) f) - ((IP f) ((φ.E 0 p p) f) - (IP f) ((φ.E 0 p p) f) - 0 - 0) - ((IP f) ((φ.E 1 p p) f) - 0 - (IP f) ((φ.E 1 p p) f) - 0) - ((IP f) ((φ.E 2 p p) f) - 0 - 0 - (IP f) ((φ.E 2 p p) f))
  --> b : 0 ≤ (IP f) f - (IP f) ((φ.E 3 p p) f) - (IP f) ((φ.E 4 p p) f) - ((IP f) ((φ.E 3 p p) f) - (IP f) ((φ.E 3 p p) f) - 0) - ((IP f) ((φ.E 4 p p) f) - 0 - (IP f) ((φ.E 4 p p) f))
  rw [g1, Fin.sum_univ_five]; /-> ⊢ (IP f) ((φ.E 0 p p) f) + (IP f) ((φ.E 1 p p) f) + (IP f) ((φ.E 2 p p) f) + (IP f) ((φ.E 3 p p) f) + (IP f) ((φ.E 4 p p) f) ≤ 2 * (IP f) f -/ linarith
lemma qsector {f} (h : AS f) (z : φ.cf f = 0) (b : ι → ℝ) {q} (hq : 0 ≤ q) :
    (∑ p, 2 * min (b p) 0 - 4 * q) * IP f f ≤ φ.e1 (dia fun p => b p - q) f := by
  simp only [e1_dia, sub_mul, Finset.sum_sub_distrib, ← Finset.mul_sum _ _ q, tr_g1, Finset.sum_mul]
  --> ⊢ ∑ i, 2 * min (b i) 0 * (IP f) f - 4 * q * (IP f) f ≤ ∑ x, b x * φ.g1 f x x - q * ∑ i, (IP f) ((φ.P i) f)
  refine sub_le_sub (Finset.sum_le_sum fun p _ => ?_) (by nlinarith [φ.NQ z])
  --> p : ι;  x✝ : p ∈ Finset.univ  ⊢ 2 * min (b p) 0 * (IP f) f ≤ b p * φ.g1 f p p
  obtain ⟨a, c⟩ := φ.occ h p
  --> a : 0 ≤ φ.g1 f p p;  c : φ.g1 f p p ≤ 2 * (IP f) f
  nlinarith [min_le_left (b p) 0, min_le_right (b p) 0]
lemma _root_.Pf.bf_sum {α γ} [Fintype α] (s : Finset γ) (m : γ → α → α → ℝ) (x y) : bf (fun a b => ∑ k ∈ s, m k a b) x y = ∑ k ∈ s, bf (m k) x y := by
  simp only [bf, Finset.mul_sum, Finset.sum_mul, Finset.sum_comm (s := s)]
lemma _root_.Pf.bf_add {α β} [Fintype α] [Fintype β] (m n : α → β → ℝ) (x y) : bf (fun a b => m a b + n a b) x y = bf m x y + bf n x y := by
  simp only [bf, mul_add, add_mul, Finset.sum_add_distrib]
lemma _root_.Pf.bf_sub {α β} [Fintype α] [Fintype β] (m n : α → β → ℝ) (x y) : bf (fun a b => m a b - n a b) x y = bf m x y - bf n x y := by
  simp only [bf, mul_sub, sub_mul, Finset.sum_sub_distrib]
lemma _root_.Pf.bf_mul {α β} [Fintype α] [Fintype β] (c : ℝ) (n : α → β → ℝ) (x y) : bf (fun a b => c * n a b) x y = c * bf n x y := by
  simp only [bf, Finset.mul_sum]; exact sc2 fun _ _ => by ring
lemma e2_nn {W} (h : PSD W) (f) : 0 ≤ φ.e2 W f := by
  refine psd_pair h (fun x => ?_) fun a b => φ.g2_symm ..
  --> x : ι × ι → ℝ  ⊢ 0 ≤ bf (fun a b => φ.g2 f a.1 a.2 b.1 b.2) x x
  simp only [g2, bf_sum]; refine Finset.sum_nonneg fun k hk => ?_
  --> k : Fin 5 × Fin 5;  hk : k ∈ PR  ⊢ 0 ≤ bf (fun a b => φ.d2 f k.1 k.2 a.1 a.2 b.1 b.2) x x
  have := IP_nn (∑ a : ι × ι, x a • φ.E k.1 φ.z a.1 (φ.E k.2 φ.z a.2 f))
  --> this : 0 ≤ (IP (∑ a, x a • (φ.E k.1 φ.z a.1) ((φ.E k.2 φ.z a.2) f))) (∑ a, x a • (φ.E k.1 φ.z a.1) ((φ.E k.2 φ.z a.2) f))
  simpa only [bil, E_adj, φ.E_comm (PR_lt hk).ne', E_E, if_true, d2] using this
def U (f : DD) (x : ι × ι → ℝ) (i) := ∑ a, x a • φ.E i a.1 a.2 f
lemma bfU1 (f x) : bf (fun a b : ι × ι => if a.1 = b.1 then φ.g1 f a.2 b.2 else 0) x x = ∑ i, IP (φ.U f x i) (φ.U f x i) := by
  simp only [U, bil, ← bf_sum, E_adj, E_E]; congr! 3; /-> x✝¹ x✝ : ι × ι  ⊢ (if x✝¹.1 = x✝.1 then φ.g1 f x✝¹.2 x✝.2 else 0) = ∑ k, (IP f) (if x✝¹.1 = x✝.1 then (φ.E k x✝¹.2 x✝.2) f else 0) -/ split_ifs <;> simp [g1]
lemma bfU2 (f x) : bf (fun a b : ι × ι => φ.D f a.2 b.1 a.1 b.2) x x = ∑ k ∈ PR, (IP (φ.U f x k.1) (φ.U f x k.2) + IP (φ.U f x k.2) (φ.U f x k.1)) := by
  simp only [U, bil, D_eq, bf_sum, bf_add, E_adj, d2]
lemma bfU3 (f x) : bf (fun a b : ι × ι => φ.D f a.2 b.1 b.2 a.1) x x =
    ∑ k ∈ PR, (IP (φ.U f x k.1) (Sw k.1 k.2 (φ.U f x k.1)) + IP (φ.U f x k.2) (Sw k.2 k.1 (φ.U f x k.2))) := by
  simp only [D_eq, bf_sum, bf_add]; refine Finset.sum_congr rfl fun k h => ?_
  --> k : Fin 5 × Fin 5;  h : k ∈ PR
  --> ⊢ bf (fun a b => φ.d2 f k.1 k.2 a.2 b.1 b.2 a.1) x x + bf (fun a b => φ.d2 f k.2 k.1 a.2 b.1 b.2 a.1) x x = … + …
  simp only [U, map_sum (Sw _ _), map_smul (Sw _ _), bil, E_adj]
  --> ⊢ … = bf (fun a b => (IP f) ((φ.E k.1 a.2 a.1) ((Sw k.1 k.2) ((φ.E k.1 b.1 b.2) f)))) x x + bf (fun a b => (IP f) ((φ.E k.2 a.2 a.1) ((Sw k.2 k.1) ((φ.E k.2 b.1 b.2) f)))) x x
  simp only [d2, E, Op_Sw_Op (PR_lt h).ne, Op_Sw_Op (PR_lt h).ne']
lemma G1 {f} (h : AS f) : PSD fun a b : ι × ι => 1.5 * (if a.1 = b.1 then φ.g1 f a.2 b.2 else 0) - φ.D f a.2 b.1 b.2 a.1 - 0.5 * φ.D f a.2 b.1 a.1 b.2 := fun x => by
  --> ⊢ 0 ≤ bf (fun a b => (1.5 * if a.1 = b.1 then φ.g1 f a.2 b.2 else 0) - φ.D f a.2 b.1 b.2 a.1 - 0.5 * φ.D f a.2 b.1 a.1 b.2) x x
  simp only [bf_sub, bf_mul, bfU1, bfU2, bfU3]
  --> ⊢ 0 ≤ 1.5 * ∑ i, (IP (φ.U f x i)) (φ.U f x i) - ∑ k ∈ PR, ((IP (φ.U f x k.1)) ((Sw k.1 k.2) (φ.U f x k.1)) + (IP (φ.U f x k.2)) ((Sw k.2 k.1) (φ.U f x k.2))) - 0.5 * ∑ k ∈ PR, ((IP (φ.U f x k.1)) (φ.U f x k.2) + (IP (φ.U f x k.2)) (φ.U f x k.1))
  have s : ∀ i j k, Same i j → Sw i j (φ.U f x k) = -φ.U f x (Equiv.swap i j k) := fun i j k s => by simp [U, E, Sw_Op, h i j s]
  generalize φ.U f x = u at *
  --> u : Fin 5 → DD;  s : ∀ (i j k : Fin 5), Same i j → (Sw i j) (u k) = -u ((Equiv.swap i j) k)
  --> ⊢ 0 ≤ 1.5 * ∑ i, (IP (u i)) (u i) - ∑ k ∈ PR, ((IP (u k.1)) ((Sw k.1 k.2) (u k.1)) + (IP (u k.2)) ((Sw k.2 k.1) (u k.2))) - 0.5 * ∑ k ∈ PR, ((IP (u k.1)) (u k.2) + (IP (u k.2)) (u k.1))
  have s1 : ∀ i j, Same i j → Sw i j (u i) = -u j := fun i j k => by simp [s i j i k]
  have s2 : ∀ i j k, i ≠ j ∧ i ≠ k ∧ Same j k → Sw i j (Sw i k (u i)) = -Sw i k (u i) := fun i j k ⟨a, b, c⟩ => by
    --> i j k : Fin 5;  x✝ : i ≠ j ∧ i ≠ k ∧ Same j k;  a : i ≠ j;  b : i ≠ k;  c : Same j k
    --> ⊢ (Sw i j) ((Sw i k) (u i)) = -(Sw i k) (u i)
    rw [Sw_3 a b c.1, s j k i c, Equiv.swap_apply_of_ne_of_ne a b, map_neg]
  have A := fun i => IP_nn (u i - Sw i 3 (u i) - Sw i 4 (u i))
  --> A : ∀ (i : Fin 5), 0 ≤ (IP (u i - (Sw i 3) (u i) - (Sw i 4) (u i))) (u i - (Sw i 3) (u i) - (Sw i 4) (u i))
  have B := fun i => IP_nn (u i - Sw i 0 (u i) - Sw i 1 (u i) - Sw i 2 (u i))
  --> B : ∀ (i : Fin 5), 0 ≤ (IP (u i - (Sw i 0) (u i) - (Sw i 1) (u i) - (Sw i 2) (u i))) (u i - (Sw i 0) (u i) - (Sw i 1) (u i) - (Sw i 2) (u i))
  have a0 := A 0; have a1 := A 1; have a2 := A 2; have a3 := B 3; have a4 := B 4
  --> a0 : 0 ≤ (IP (u 0 - (Sw 0 3) (u 0) - (Sw 0 4) (u 0))) (u 0 - (Sw 0 3) (u 0) - (Sw 0 4) (u 0))
  --> a1 : 0 ≤ (IP (u 1 - (Sw 1 3) (u 1) - (Sw 1 4) (u 1))) (u 1 - (Sw 1 3) (u 1) - (Sw 1 4) (u 1))
  --> a2 : 0 ≤ (IP (u 2 - (Sw 2 3) (u 2) - (Sw 2 4) (u 2))) (u 2 - (Sw 2 3) (u 2) - (Sw 2 4) (u 2))
  --> a3 : 0 ≤ (IP (u 3 - (Sw 3 0) (u 3) - (Sw 3 1) (u 3) - (Sw 3 2) (u 3))) (u 3 - (Sw 3 0) (u 3) - (Sw 3 1) (u 3) - (Sw 3 2) (u 3))
  --> a4 : 0 ≤ (IP (u 4 - (Sw 4 0) (u 4) - (Sw 4 1) (u 4) - (Sw 4 2) (u 4))) (u 4 - (Sw 4 0) (u 4) - (Sw 4 1) (u 4) - (Sw 4 2) (u 4))
  have a5 := IP_nn (u 0 + u 1 + u 2 - u 3 - u 4)
  --> a5 : 0 ≤ (IP (u 0 + u 1 + u 2 - u 3 - u 4)) (u 0 + u 1 + u 2 - u 3 - u 4)
  simp (disch := decide) only [map_sub, map_add, LinearMap.sub_apply, LinearMap.add_apply, Sw_adj, Sw_Sw, s2, s1, map_neg, sum_PR, Fin.sum_univ_five] at a0 a1 a2 a3 a4 a5 ⊢
  --> a0 : 0 ≤ (IP (u 0)) (u 0) - (IP (u 0)) ((Sw 0 3) (u 0)) - (IP (u 0)) ((Sw 0 4) (u 0)) - ((IP (u 0)) ((Sw 0 3) (u 0)) - (IP (u 0)) (u 0) - -(IP (u 0)) ((Sw 0 3) (u 0))) - ((IP (u 0)) ((Sw 0 4) (u 0)) - -(IP (u 0)) ((Sw 0 4) (u 0)) - (IP (u 0)) (u 0))
  --> a1 : 0 ≤ (IP (u 1)) (u 1) - (IP (u 1)) ((Sw 1 3) (u 1)) - (IP (u 1)) ((Sw 1 4) (u 1)) - ((IP (u 1)) ((Sw 1 3) (u 1)) - (IP (u 1)) (u 1) - -(IP (u 1)) ((Sw 1 3) (u 1))) - ((IP (u 1)) ((Sw 1 4) (u 1)) - -(IP (u 1)) ((Sw 1 4) (u 1)) - (IP (u 1)) (u 1))
  --> a2 : 0 ≤ (IP (u 2)) (u 2) - (IP (u 2)) ((Sw 2 3) (u 2)) - (IP (u 2)) ((Sw 2 4) (u 2)) - ((IP (u 2)) ((Sw 2 3) (u 2)) - (IP (u 2)) (u 2) - -(IP (u 2)) ((Sw 2 3) (u 2))) - ((IP (u 2)) ((Sw 2 4) (u 2)) - -(IP (u 2)) ((Sw 2 4) (u 2)) - (IP (u 2)) (u 2))
  --> ⊢ (long)
  linarith
lemma Bc (f) : PSD fun p q => 4 * φ.g1 f p q - ∑ r, φ.D f p r q r := fun x => by
  --> ⊢ 0 ≤ bf (fun p q => 4 * φ.g1 f p q - ∑ r, φ.D f p r q r) x x
  have A : ∀ i j, i ≠ j → bf (fun p q => IP f (φ.E i p q (φ.P j f))) x x ≤ bf (fun p q => IP f (φ.E i p q f)) x x := fun i j h => by
    --> i j : Fin 5;  h : i ≠ j
    --> ⊢ bf (fun p q => (IP f) ((φ.E i p q) ((φ.P j) f))) x x ≤ bf (fun p q => (IP f) ((φ.E i p q) f)) x x
    have c : ∀ p q f, φ.P j (φ.E i p q f) = φ.E i p q (φ.P j f) := fun p q f => by simp [P, φ.E_comm h]
    simpa only [map_sum (φ.P j), map_smul (φ.P j), bil, c, E_adj, E_E, if_true] using φ.P_le j (∑ p, x p • φ.E i φ.z p f)
  have := Finset.sum_le_sum (s := PR) fun k h => add_le_add (A _ _ (PR_lt h).ne) (A _ _ (PR_lt h).ne')
  --> this : ∑ i ∈ PR, (bf (fun p q => (IP f) ((φ.E i.1 p q) ((φ.P i.2) f))) x x + bf (fun p q => (IP f) ((φ.E i.2 p q) ((φ.P i.1) f))) x x) ≤ ∑ i ∈ PR, (bf (fun p q => (IP f) ((φ.E i.1 p q) f)) x x + bf (fun p q => (IP f) ((φ.E i.2 p q) f)) x x)
  simp only [D_eq, sum_PR, Finset.sum_add_distrib, d2_tr, g1, Fin.sum_univ_five, bf_sub, bf_mul, bf_add] at this ⊢
  linarith
lemma Qc (f) : 0 ≤ 20 * IP f f - 8 * ∑ p, φ.g1 f p p + ∑ p, ∑ r, φ.D f p r p r := by
  have := Finset.sum_le_sum (s := PR) fun k h => add_le_add (φ.QQ (PR_lt h).ne f) (φ.QQ (PR_lt h).ne' f)
  --> this : ∑ i ∈ PR, ((IP f) ((φ.P i.1) f) + (IP f) ((φ.P i.2) f) + ((IP f) ((φ.P i.2) f) + (IP f) ((φ.P i.1) f))) ≤ ∑ i ∈ PR, ((IP f) f + (IP f) ((φ.P i.1) ((φ.P i.2) f)) + ((IP f) f + (IP f) ((φ.P i.2) ((φ.P i.1) f))))
  simp only [D_eq, sum_PR, Finset.sum_add_distrib, d2_tr, tr_g1, Fin.sum_univ_five, ← map_sum (IP f), ← P_ap, map_add] at this ⊢
  linarith
def ZB (h : ι → ι → ℝ) (Z0 : Option (ι × ι) → Option (ι × ι) → ℝ) (Z1 : ι × ι → ι × ι → ℝ) (zq : ℝ) (p q : ι) :=
  (h p q - ∑ r, (Z0 (some (r, p)) (some (r, q)) + 1.5 * Z1 (r, p) (r, q)) - (Z0 (some (p, q)) none + Z0 none (some (p, q))) + if p = q then 8 * zq else 0) / 4
def ZD (zb : ι → ι → ℝ) (Z0 : Option (ι × ι) → Option (ι × ι) → ℝ) (Z1 : ι × ι → ι × ι → ℝ) (zq : ℝ) (p q r s : ι) :=
  Z0 (some (r, p)) (some (q, s)) - 0.5 * Z1 (r, p) (q, s) - Z1 (s, p) (q, r) + if q = s then (if p = r then zq else 0) - zb p r else 0
lemma sdp {f} (hf : AS f) (h W Z0 Z1 zq) (p0 : PSD Z0) (p1 : PSD Z1) (pq : 0 ≤ zq) (pb : PSD (ZB h Z0 Z1 zq))
    (pd : PSD fun a b : ι × ι => W a b - (ZD (ZB h Z0 Z1 zq) Z0 Z1 zq a.1 a.2 b.1 b.2 + ZD (ZB h Z0 Z1 zq) Z0 Z1 zq a.2 a.1 b.2 b.1)) :
    0 ≤ φ.e1 h f + φ.e2 W f + (Z0 none none + 20 * zq) * IP f f := by
  have ds : ∀ a b : ι × ι, (if a.1 = b.1 then φ.g1 f a.2 b.2 else 0) = if b.1 = a.1 then φ.g1 f b.2 a.2 else 0 := fun a b => by
    --> a b : ι × ι  ⊢ (if a.1 = b.1 then φ.g1 f a.2 b.2 else 0) = if b.1 = a.1 then φ.g1 f b.2 a.2 else 0
    simp only [eq_comm (a := a.1), φ.g1_symm f a.2]
  have A0 := psd_pair (G := fun a b : Option (ι × ι) => a.elim (b.elim (IP f f) fun b => φ.g1 f b.1 b.2) fun a => b.elim (φ.g1 f a.1 a.2) fun b =>
      (if a.1 = b.1 then φ.g1 f a.2 b.2 else 0) + φ.D f a.2 b.1 a.1 b.2) p0 (fun x => by
    --> x : Option (ι × ι) → ℝ
    --> ⊢ 0 ≤ bf (fun a b => a.elim (b.elim ((IP f) f) fun b => φ.g1 f b.1 b.2) fun a => b.elim (φ.g1 f a.1 a.2) fun b => (if a.1 = b.1 then φ.g1 f a.2 b.2 else 0) + φ.D f a.2 b.1 a.1 b.2) x x
    have u1 := φ.bfU1 f (x ∘ some); have u2 := φ.bfU2 f (x ∘ some)
    --> u1 : bf (fun a b => if a.1 = b.1 then φ.g1 f a.2 b.2 else 0) (x ∘ some) (x ∘ some) = ∑ i, (IP (φ.U f (x ∘ some) i)) (φ.U f (x ∘ some) i)
    --> u2 : bf (fun a b => φ.D f a.2 b.1 a.1 b.2) (x ∘ some) (x ∘ some) = ∑ k ∈ PR, ((IP (φ.U f (x ∘ some) k.1)) (φ.U f (x ∘ some) k.2) + (IP (φ.U f (x ∘ some) k.2)) (φ.U f (x ∘ some) k.1))
    have u3 : ∑ a : ι × ι, x (some a) * φ.g1 f a.1 a.2 = ∑ i, IP f (φ.U f (x ∘ some) i) := by
      simp [g1, U, Fin.sum_univ_five, mul_add, Finset.sum_add_distrib]
    have u4 : ∑ a : ι × ι, x none * φ.g1 f a.1 a.2 * x (some a) = (∑ a : ι × ι, x (some a) * φ.g1 f a.1 a.2) * x none := by
      rw [Finset.sum_mul]; /-> ⊢ ∑ a, x none * φ.g1 f a.1 a.2 * x (some a) = ∑ i, x (some i) * φ.g1 f i.1 i.2 * x none -/ exact sc fun _ => by ring
    generalize φ.U f (x ∘ some) = u at *
    --> u : Fin 5 → DD
    --> u1 : bf (fun a b => if a.1 = b.1 then φ.g1 f a.2 b.2 else 0) (x ∘ some) (x ∘ some) = ∑ i, (IP (u i)) (u i)
    --> u2 : … = ∑ k ∈ PR, ((IP (u k.1)) (u k.2) + (IP (u k.2)) (u k.1))
    --> u3 : ∑ a, x (some a) * φ.g1 f a.1 a.2 = ∑ i, (IP f) (u i)
    have := IP_nn (x none • f + ∑ i, u i)
    --> this : 0 ≤ (IP (x none • f + ∑ i, u i)) (x none • f + ∑ i, u i)
    simp only [bf, comp_apply] at u1 u2
    --> u1 : ∑ x_1, ∑ x_2, (x (some x_1) * if x_1.1 = x_2.1 then φ.g1 f x_1.2 x_2.2 else 0) * x (some x_2) = ∑ i, (IP (u i)) (u i)
    --> u2 : ∑ x_1, ∑ x_2, x (some x_1) * φ.D f x_1.2 x_2.1 x_1.1 x_2.2 * x (some x_2) = …
    simp only [bf, Fintype.sum_option, Option.elim, mul_add, add_mul, Finset.sum_add_distrib, u1, u2, u4, ← Finset.sum_mul, u3]
    --> ⊢ 0 ≤ x none * (IP f) f * x none + (∑ i, (IP f) (u i)) * x none + ((∑ i, (IP f) (u i)) * x none + (∑ i, (IP (u i)) (u i) + (∑ x ∈ PR, (IP (u x.1)) (u x.2) + ∑ x ∈ PR, (IP (u x.2)) (u x.1))))
    simp only [Fin.sum_univ_five, sum_PR, map_add, map_smul, LinearMap.add_apply, LinearMap.smul_apply, smul_eq_mul, IP_comm (u _) f] at this ⊢
    linarith) (by
    --> ⊢ ∀ (a b : Option (ι × ι)), (a.elim (b.elim ((IP f) f) fun b => φ.g1 f b.1 b.2) fun a => b.elim (φ.g1 f a.1 a.2) fun b => (if a.1 = b.1 then φ.g1 f a.2 b.2 else 0) + φ.D f a.2 b.1 a.1 b.2) = b.elim (a.elim ((IP f) f) fun b => φ.g1 f b.1 b.2) fun a_1 => a.elim (φ.g1 f a_1.1 a_1.2) fun b => (if a_1.1 = b.1 then φ.g1 f a_1.2 b.2 else 0) + φ.D f a_1.2 b.1 a_1.1 b.2
    rintro (_ | a) (_ | b) <;> simp only [Option.elim]
    --> a b : ι × ι  ⊢ … = (if b.1 = a.1 then φ.g1 f b.2 a.2 else 0) + φ.D f b.2 a.1 b.1 a.2
    rw [ds, D_symm, D_x])
  --> A0 : 0 ≤ ∑ a, ∑ b, Z0 a b * a.elim (b.elim ((IP f) f) fun b => φ.g1 f b.1 b.2) fun a => b.elim (φ.g1 f a.1 a.2) fun b => (if a.1 = b.1 then φ.g1 f a.2 b.2 else 0) + φ.D f a.2 b.1 a.1 b.2
  have A1 := psd_pair p1 (φ.G1 hf) fun a b => by rw [ds, φ.D_symm f a.2, φ.D_symm f a.2, φ.D_x f a.1]
  --> A1 : 0 ≤ ∑ a, ∑ b, Z1 a b * ((1.5 * if a.1 = b.1 then φ.g1 f a.2 b.2 else 0) - φ.D f a.2 b.1 b.2 a.1 - 0.5 * φ.D f a.2 b.1 a.1 b.2)
  have A2 := psd_pair pb (φ.Bc f) fun p q => by rw [g1_symm, sc fun r => φ.D_symm f p r q r]
  --> A2 : 0 ≤ ∑ a, ∑ b, ZB h Z0 Z1 zq a b * (4 * φ.g1 f a b - ∑ r, φ.D f a r b r)
  have A3 := mul_nonneg pq (φ.Qc f)
  --> A3 : 0 ≤ zq * (20 * (IP f) f - 8 * ∑ p, φ.g1 f p p + ∑ p, ∑ r, φ.D f p r p r)
  have A4 := φ.e2_nn pd f
  --> A4 : 0 ≤ φ.e2 (fun a b => W a b - (ZD (ZB h Z0 Z1 zq) Z0 Z1 zq a.1 a.2 b.1 b.2 + ZD (ZB h Z0 Z1 zq) Z0 Z1 zq a.2 a.1 b.2 b.1)) f
  have hz : ∀ p q, h p q = 4 * ZB h Z0 Z1 zq p q + ∑ r, (Z0 (some (r, p)) (some (r, q)) + 1.5 * Z1 (r, p) (r, q)) + (Z0 (some (p, q)) none + Z0 none (some (p, q))) - if p = q then 8 * zq else 0 :=
    fun p q => by unfold ZB; /-> p q : ι  ⊢ h p q = 4 * ((h p q - ∑ r, (Z0 (some (r, p)) (some (r, q)) + 1.5 * Z1 (r, p) (r, q)) - (Z0 (some (p, q)) none + Z0 none (some (p, q))) + if p = q then 8 * zq else 0) / 4) + ∑ r, (Z0 (some (r, p)) (some (r, q)) + 1.5 * Z1 (r, p) (r, q)) + (Z0 (some (p, q)) none + Z0 none (some (p, q))) - if p = q then 8 * zq else 0 -/ ring
  generalize ZB h Z0 Z1 zq = zb at *
  --> zb : ι → ι → ℝ;  pb : PSD zb
  --> pd : PSD fun a b => W a b - (ZD zb Z0 Z1 zq a.1 a.2 b.1 b.2 + ZD zb Z0 Z1 zq a.2 a.1 b.2 b.1)
  --> A2 : 0 ≤ ∑ a, ∑ b, zb a b * (4 * φ.g1 f a b - ∑ r, φ.D f a r b r)
  --> A4 : 0 ≤ φ.e2 (fun a b => W a b - (ZD zb Z0 Z1 zq a.1 a.2 b.1 b.2 + ZD zb Z0 Z1 zq a.2 a.1 b.2 b.1)) f
  --> hz : ∀ (p q : ι), h p q = 4 * zb p q + … + … - if p = q then 8 * zq else 0
  have r0 : ∀ F : ι → ι → ι → ι → ℝ, φ.e2 (fun a b => W a b - (F a.1 a.2 b.1 b.2 + F a.2 a.1 b.2 b.1)) f = φ.e2 W f - ∑ p, ∑ q, ∑ r, ∑ s, F p q r s * φ.D f p q r s := fun F => by
    --> F : ι → ι → ι → ι → ℝ
    --> ⊢ φ.e2 (fun a b => W a b - (F a.1 a.2 b.1 b.2 + F a.2 a.1 b.2 b.1)) f = φ.e2 W f - ∑ p, ∑ q, ∑ r, ∑ s, F p q r s * φ.D f p q r s
    simp only [e2, D, sub_mul, add_mul, mul_add, Finset.sum_sub_distrib, Finset.sum_add_distrib, Fintype.sum_prod_type]
    --> ⊢ ∑ x, ∑ x_1, ∑ x_2, ∑ x_3, W (x, x_1) (x_2, x_3) * φ.g2 f x x_1 x_2 x_3 - (∑ x, ∑ x_1, ∑ x_2, ∑ x_3, F x x_1 x_2 x_3 * φ.g2 f x x_1 x_2 x_3 + ∑ x, ∑ x_1, ∑ x_2, ∑ x_3, F x_1 x x_3 x_2 * φ.g2 f x x_1 x_2 x_3) = ∑ x, ∑ x_1, ∑ x_2, ∑ x_3, W (x, x_1) (x_2, x_3) * φ.g2 f x x_1 x_2 x_3 - (∑ x, ∑ x_1, ∑ x_2, ∑ x_3, F x x_1 x_2 x_3 * φ.g2 f x x_1 x_2 x_3 + ∑ x, ∑ x_1, ∑ x_2, ∑ x_3, F x x_1 x_2 x_3 * φ.g2 f x_1 x x_3 x_2)
    congr 2; rw [Finset.sum_comm]; /-> ⊢ ∑ y, ∑ x, ∑ x_1, ∑ x_2, F y x x_2 x_1 * φ.g2 f x y x_1 x_2 = … -/ exact sc2 fun _ _ => Finset.sum_comm
  have r1 : ∀ Z : ι → ι → ι → ι → ℝ, ∑ p, ∑ q, ∑ r, ∑ s, Z r p q s * φ.D f p q r s = ∑ r, ∑ p, ∑ q, ∑ s, Z r p q s * φ.D f p q r s := fun Z =>
    (sc fun _ => Finset.sum_comm).trans Finset.sum_comm
  have r2 : ∑ p, ∑ q, ∑ r, ∑ s, Z1 (s, p) (q, r) * φ.D f p q r s = ∑ s, ∑ p, ∑ q, ∑ r, Z1 (s, p) (q, r) * φ.D f p q r s :=
    (sc2 fun _ _ => Finset.sum_comm).trans ((sc fun _ => Finset.sum_comm).trans Finset.sum_comm)
  have r3 : ∀ Z : ι → ι → ι → ℝ, ∑ p, ∑ q, ∑ r, Z r p q * φ.g1 f p q = ∑ r, ∑ p, ∑ q, Z r p q * φ.g1 f p q := fun Z =>
    (sc fun _ => Finset.sum_comm).trans Finset.sum_comm
  have r4 := r1 fun r p q s => Z0 (some (r, p)) (some (q, s))
  --> r4 : ∑ p, ∑ q, ∑ r, ∑ s, Z0 (some (r, p)) (some (q, s)) * φ.D f p q r s = ∑ r, ∑ p, ∑ q, ∑ s, Z0 (some (r, p)) (some (q, s)) * φ.D f p q r s
  have r5 := r1 fun r p q s => Z1 (r, p) (q, s)
  --> r5 : ∑ p, ∑ q, ∑ r, ∑ s, Z1 (r, p) (q, s) * φ.D f p q r s = ∑ r, ∑ p, ∑ q, ∑ s, Z1 (r, p) (q, s) * φ.D f p q r s
  have r6 := r3 fun r p q => Z0 (some (r, p)) (some (r, q))
  --> r6 : ∑ p, ∑ q, ∑ r, Z0 (some (r, p)) (some (r, q)) * φ.g1 f p q = ∑ r, ∑ p, ∑ q, Z0 (some (r, p)) (some (r, q)) * φ.g1 f p q
  have r7 := r3 fun r p q => Z1 (r, p) (r, q)
  --> r7 : ∑ p, ∑ q, ∑ r, Z1 (r, p) (r, q) * φ.g1 f p q = ∑ r, ∑ p, ∑ q, Z1 (r, p) (r, q) * φ.g1 f p q
  have r8 : ∑ p, ∑ r, ∑ q, zb p q * φ.D f p r q r = ∑ p, ∑ q, zb p q * ∑ r, φ.D f p r q r := by
    simp only [Finset.mul_sum]; /-> ⊢ ∑ p, ∑ r, ∑ q, zb p q * φ.D f p r q r = ∑ x, ∑ x_1, ∑ i, zb x x_1 * φ.D f x i x_1 i -/ exact sc fun _ => Finset.sum_comm
  rw [r0] at A4
  --> A4 : 0 ≤ φ.e2 W f - ∑ p, ∑ q, ∑ r, ∑ s, ZD zb Z0 Z1 zq p q r s * φ.D f p q r s
  simp only [e1, hz, ZD, Fintype.sum_option, Option.elim, Fintype.sum_prod_type, mul_add, add_mul, mul_sub, sub_mul, Finset.sum_add_distrib, Finset.sum_sub_distrib,
    mul_ite, ite_mul, mul_zero, zero_mul, Finset.sum_ite_irrel, Finset.sum_const_zero, Finset.sum_ite_eq, Finset.mem_univ, if_true, Finset.sum_mul] at A0 A1 A2 A4 ⊢
  --> A0 : 0 ≤ Z0 none none * (IP f) f + ∑ x, ∑ x_1, Z0 (some (x, x_1)) none * φ.g1 f x x_1 + (∑ x, ∑ x_1, Z0 none (some (x, x_1)) * φ.g1 f x x_1 + (∑ x, ∑ x_1, ∑ x_2, Z0 (some (x, x_1)) (some (x, x_2)) * φ.g1 f x_1 x_2 + ∑ x, ∑ x_1, ∑ x_2, ∑ x_3, Z0 (some (x, x_1)) (some (x_2, x_3)) * φ.D f x_1 x_2 x x_3))
  --> A1 : 0 ≤ ∑ x, ∑ x_1, ∑ x_2, Z1 (x, x_1) (x, x_2) * (1.5 * φ.g1 f x_1 x_2) - ∑ x, ∑ x_1, ∑ x_2, ∑ x_3, Z1 (x, x_1) (x_2, x_3) * φ.D f x_1 x_2 x_3 x - ∑ x, ∑ x_1, ∑ x_2, ∑ x_3, Z1 (x, x_1) (x_2, x_3) * (0.5 * φ.D f x_1 x_2 x x_3)
  --> A2 : 0 ≤ ∑ x, ∑ x_1, zb x x_1 * (4 * φ.g1 f x x_1) - ∑ x, ∑ x_1, zb x x_1 * ∑ r, φ.D f x r x_1 r
  --> A4 : 0 ≤ φ.e2 W f - (∑ x, ∑ x_1, ∑ x_2, ∑ x_3, Z0 (some (x_2, x)) (some (x_1, x_3)) * φ.D f x x_1 x_2 x_3 - ∑ x, ∑ x_1, ∑ x_2, ∑ x_3, 0.5 * Z1 (x_2, x) (x_1, x_3) * φ.D f x x_1 x_2 x_3 - ∑ x, ∑ x_1, ∑ x_2, ∑ x_3, Z1 (x_3, x) (x_1, x_2) * φ.D f x x_1 x_2 x_3 + (∑ x, ∑ x_1, zq * φ.D f x x_1 x x_1 - ∑ x, ∑ x_1, ∑ x_2, zb x x_2 * φ.D f x x_1 x_2 x_1))
  --> ⊢ 0 ≤ ∑ x, ∑ x_1, 4 * zb x x_1 * φ.g1 f x x_1 + (∑ x, ∑ x_1, ∑ i, Z0 (some (i, x)) (some (i, x_1)) * φ.g1 f x x_1 + ∑ x, ∑ x_1, ∑ i, 1.5 * Z1 (i, x) (i, x_1) * φ.g1 f x x_1) + (∑ x, ∑ x_1, Z0 (some (x, x_1)) none * φ.g1 f x x_1 + ∑ x, ∑ x_1, Z0 none (some (x, x_1)) * φ.g1 f x x_1) - ∑ x, 8 * zq * φ.g1 f x x + φ.e2 W f + (Z0 none none * (IP f) f + 20 * zq * (IP f) f)
  simp only [mul_assoc, mul_left_comm _ (1.5:ℝ), mul_left_comm _ (0.5:ℝ), mul_left_comm _ (4:ℝ), ← Finset.mul_sum] at A0 A1 A2 A4 ⊢
  --> A1 : 0 ≤ 1.5 * ∑ i, ∑ i_1, ∑ i_2, Z1 (i, i_1) (i, i_2) * φ.g1 f i_1 i_2 - … - 0.5 * ∑ i, ∑ i_1, ∑ i_2, ∑ i_3, Z1 (i, i_1) (i_2, i_3) * φ.D f i_1 i_2 i i_3
  --> A2 : 0 ≤ 4 * ∑ i, ∑ i_1, zb i i_1 * φ.g1 f i i_1 - ∑ x, ∑ x_1, zb x x_1 * ∑ r, φ.D f x r x_1 r
  --> A4 : 0 ≤ φ.e2 W f - (… - 0.5 * ∑ i, ∑ i_1, ∑ i_2, ∑ i_3, Z1 (i_2, i) (i_1, i_3) * φ.D f i i_1 i_2 i_3 - … + (zq * ∑ i, ∑ i_1, φ.D f i i_1 i i_1 - …))
  --> ⊢ 0 ≤ 4 * ∑ i, ∑ i_1, zb i i_1 * φ.g1 f i i_1 + (… + 1.5 * ∑ i, ∑ i_1, ∑ i_2, Z1 (i_2, i) (i_2, i_1) * φ.g1 f i i_1) + … - 8 * (zq * ∑ i, φ.g1 f i i) + φ.e2 W f + (Z0 none none * (IP f) f + 20 * (zq * (IP f) f))
  linarith

lemma Emb_sch {κ : Type} [Fintype κ] (s : κ → ℝ) (h : ∀ k, 0 < s k) (c : κ → Space) (C : ι → κ → ℝ)
    (e : ∀ p, φ.f p = ∑ k, C p k • N (s k) (c k)) (x) : φ.Emb x ∈ LinearMap.range toD := by
  classical
  refine Submodule.sum_mem _ fun t _ => Submodule.smul_mem _ _ ?_
  --> t : Fin 5 → ι;  x✝ : t ∈ Finset.univ  ⊢ φ.B t ∈ toD.range
  convert Submodule.sum_mem _ (t := .univ) fun (k : Fin 5 → κ) _ => Submodule.smul_mem _ (∏ i, C (t i) (k i)) (Pr_N (s ∘ k) (fun _ => h _) (c ∘ k))
  --> ⊢ φ.B t = ∑ i, (∏ i_1, C (t i_1) (i i_1)) • Pr fun i_1 => N ((s ∘ i) i_1) ((c ∘ i) i_1)
  ext y; /-> y : X  ⊢ (ev y) (φ.B t) = (ev y) (∑ i, (∏ i_1, C (t i_1) (i i_1)) • Pr fun i_1 => N ((s ∘ i) i_1) ((c ∘ i) i_1)) -/ simp [B, Pr_ap, e, Finset.prod_univ_sum, Finset.prod_mul_distrib]
lemma Sl_span {g : SX} {c} (h : toD g = φ.Emb c) (i x) : Sl i x g = ∑ p, ip (φ.f p) (Sl i x g) • φ.f p := by
  ext y
  --> y : Space  ⊢ ((Sl i x) g) y = (∑ p, (ip (φ.f p)) ((Sl i x) g) • φ.f p) y
  have := congrArg (ev (update x i y)) (φ.P_Emb i c)
  --> this : (ev (update x i y)) ((φ.P i) (φ.Emb c)) = (ev (update x i y)) (φ.Emb c)
  simpa [← h, P, E, Op_ap, Sl_ap, ip_Sl, mul_comm] using this.symm
def co (u : S3) (p : ι) := ip (φ.f p) u
def ei (h : ι → ι → ℝ) (f : DD) (i) := ∑ p, ∑ q, h p q * IP f (φ.E i p q f)
lemma e1_eq (h f) : φ.e1 h f = ∑ i, φ.ei h f i := by simp only [e1, ei, g1, Fin.sum_univ_five, mul_add, Finset.sum_add_distrib]
lemma sei (h f i) : HI (fun x : X => n1 (x i) * bf h (φ.co (Sl i x f)) (φ.co (Sl i x f))) (φ.ei h (toD f) i) :=
  (HI.usum fun p => HI.usum fun q => (hOp i (φ.f p) (φ.f q) (toD f) (toD f)).mul (h p q)).cg (fun x => by
    --> ⊢ ∑ i_1, ∑ i_2, h i_1 i_2 * (n1 (x i) * (Rr i (φ.f i_1) (toD f) x * Rr i (φ.f i_2) (toD f) x)) = n1 (x i) * bf h (φ.co ((Sl i x) f)) (φ.co ((Sl i x) f))
    simp only [bf, Finset.mul_sum, co, ip_Sl]; exact sc2 fun _ _ => by ring) rfl
def c2 (f : DD) (i j x) (a : ι × ι) := R2 i j (φ.f a.1) (φ.f a.2) f x
def eij (W : ι × ι → ι × ι → ℝ) (f : DD) (i j) := ∑ a, ∑ b, W a b * φ.d2 f i j a.1 a.2 b.1 b.2
lemma e2_eq (W f) : φ.e2 W f = ∑ k ∈ PR, φ.eij W f k.1 k.2 := by simp only [e2, eij, g2, sum_PR, mul_add, Finset.sum_add_distrib]
lemma seij {i j : Fin 5} (h : i ≠ j) (W : ι × ι → ι × ι → ℝ) (f : DD) : HI (fun x : X => n1 (x i) * n1 (x j) * bf W (φ.c2 f i j x) (φ.c2 f i j x)) (φ.eij W f i j) :=
  (HI.usum fun a : ι × ι => HI.usum fun b : ι × ι => (hOp2 h (φ.f a.1) (φ.f a.2) (φ.f b.1) (φ.f b.2) f).mul (W a b)).cg (fun x => by
    --> ⊢ ∑ i_1, ∑ i_2, W i_1 i_2 * (n1 (x i) * n1 (x j) * (R2 i j (φ.f i_1.1) (φ.f i_1.2) f x * R2 i j (φ.f i_2.1) (φ.f i_2.2) f x)) = n1 (x i) * n1 (x j) * bf W (φ.c2 f i j x) (φ.c2 f i j x)
    simp only [bf, Finset.mul_sum, c2]; exact sc2 fun _ _ => by ring) rfl
def gem (x : ι × ι → ℝ) (z : Space × Space) := ∑ a, x a * (φ.f a.1 z.1 * φ.f a.2 z.2)
end ON
def h0 : LinearMap.BilinForm ℝ S3 := Tk - ∑ A, ZN A • Vn (RN A)
lemma h0_ap (f g) : h0 f g = Tk f g - ∑ A, ZN A * Vn (RN A) f g := by simp [h0]
def hi (i) (f : SX) := Ti i f f - ∑ A, ZN A * Vi i (RN A) f f
lemma shi (i f) : HI (fun x : X => n1 (x i) * h0 (Sl i x f) (Sl i x f)) (hi i f) :=
  ((sTi i f).sub (HI.usum fun A => (sVi i (RN A) f).mul (ZN A))).cg (fun x => by simp only [h0_ap, Fin.sum_univ_three]; ring) rfl
lemma En_eq (f) : En f = ∑ i, hi i f + ∑ a ∈ PR, Ve a f f + nuclearRepulsion nuclei * NN f := by
  simp only [En, (hVP f f).eq (hpot f f) fun _ => rfl, hi, Finset.sum_sub_distrib, NN]; /-> ⊢ ∑ i, Ti i f f + (∑ a ∈ PR, Ve a f f - ∑ i, ∑ A, ZN A * ((Vi i (RN A)) f) f + nuclearRepulsion nuclei * (IP (toD f)) (toD f)) = ∑ i, Ti i f f - ∑ x, ∑ A, ZN A * ((Vi x (RN A)) f) f + ∑ a ∈ PR, Ve a f f + nuclearRepulsion nuclei * (IP (toD f)) (toD f) -/ ring
lemma upper (φ : ON ι) (V) (hV : ∀ c, HI (fun z : Space × Space => ‖z.1 - z.2‖⁻¹ * φ.gem c z ^ 2) (bf V c c)) {g : SX} {c} (h : toD g = φ.Emb c) :
    En g ≤ φ.e2 (fun a b => V a b + lift (fun p q => h0 (φ.f p) (φ.f q)) a b) (φ.Emb c) + nuclearRepulsion nuclei * NN g := by
  rw [En_eq, φ.e2_add, φ.e2_lift, φ.e1_eq, φ.e2_eq, add_comm (∑ i, hi i g), ← h]
  --> ⊢ ∑ a ∈ PR, Ve a g g + ∑ i, hi i g + nuclearRepulsion nuclei * NN g ≤ ∑ k ∈ PR, φ.eij V (toD g) k.1 k.2 + ∑ i, φ.ei (fun p q => (h0 (φ.f p)) (φ.f q)) (toD g) i + nuclearRepulsion nuclei * NN g
  gcongr with a ha i
  --> a : Fin 5 × Fin 5;  ha : a ∈ PR  ⊢ Ve a g g ≤ φ.eij V (toD g) a.1 a.2
  · have n := (PR_lt ha).ne
    --> n : a.1 ≠ a.2
    refine le_of_mul_le_mul_left (a := 1) ?_ one_pos
    --> ⊢ 1 * Ve a g g ≤ 1 * φ.eij V (toD g) a.1 a.2
    rw [← neg_le_neg_iff, ← neg_mul, ← neg_mul]
    --> ⊢ -1 * φ.eij V (toD g) a.1 a.2 ≤ -1 * Ve a g g
    refine ((hVe ha g g).mul (-1)).av2 n (g := fun x => -1 * bf V (φ.c2 (toD g) a.1 a.2 x) (φ.c2 (toD g) a.1 a.2 x))
      (((φ.seij n V (toD g)).mul (-1)).cg (fun x => by ring) rfl) fun x v k => (((hV _).mul _).eq k fun z => ?_).le
    --> x : Fin 5 → Space;  v : ℝ
    --> k : HI (fun z => -1 * (‖update (update x a.1 z.1) a.2 z.2 a.1 - update (update x a.1 z.1) a.2 z.2 a.2‖⁻¹ * (g (update (update x a.1 z.1) a.2 z.2) * g (update (update x a.1 z.1) a.2 z.2)))) v
    --> z : Space × Space
    --> ⊢ -1 * (‖z.1 - z.2‖⁻¹ * φ.gem (φ.c2 (toD g) a.1 a.2 x) z ^ 2) = -1 * (‖update (update x a.1 z.1) a.2 z.2 a.1 - update (update x a.1 z.1) a.2 z.2 a.2‖⁻¹ * (g (update (update x a.1 z.1) a.2 z.2) * g (update (update x a.1 z.1) a.2 z.2)))
    have : g (update (update x a.1 z.1) a.2 z.2) = φ.gem (φ.c2 (toD g) a.1 a.2 x) z := by
      conv_lhs => rw [← toD_ap, h, ← φ.P_Emb a.1, ← φ.P_Emb a.2, ← h, φ.P_ap]
      --> ⊢ (ev (update (update x a.1 z.1) a.2 z.2)) (∑ p, (φ.E a.1 p p) ((φ.P a.2) (toD g))) = φ.gem (φ.c2 (toD g) a.1 a.2 x) z
      simp only [φ.P_ap, map_sum, ON.gem, Fintype.sum_prod_type, ON.E, Op_ap, Rr_Op n, ON.c2, R2, update_comm n.symm, update_idem]
      --> ⊢ ∑ x_1, ∑ x_2, (φ.f x_1) (update (update x a.1 z.1) a.2 z.2 a.1) * ((φ.f x_2) (update (update x a.1 z.1) a.2 z.2 a.2) * ∫ (z : Space × Space), (φ.f x_1) z.1 * (φ.f x_2) z.2 * … (toD g)) = ∑ x_1, ∑ x_2, (∫ (z : Space × Space), (φ.f x_1) z.1 * (φ.f x_2) z.2 * (ev (update (update x a.1 z.1) a.2 z.2)) (toD g)) * ((φ.f x_1) z.1 * (φ.f x_2) z.2)
      exact sc2 fun p q => by simp [n, n.symm]; /-> p q : ι  ⊢ (φ.f p) z.1 * ((φ.f q) z.2 * ∫ (z : Space × Space), (φ.f p) z.1 * (φ.f q) z.2 * g (update (update x a.1 z.1) a.2 z.2)) = (∫ (z : Space × Space), (φ.f p) z.1 * (φ.f q) z.2 * g (update (update x a.1 z.1) a.2 z.2)) * ((φ.f p) z.1 * (φ.f q) z.2) -/ ring
    simp [this, n, sq]
  --> i : Fin 5;  a✝ : i ∈ Finset.univ  ⊢ hi i g ≤ φ.ei (fun p q => (h0 (φ.f p)) (φ.f q)) (toD g) i
  · exact ((shi i g).eq (φ.sei ..) fun x => by conv_lhs => rw [φ.Sl_span h, bil]
                                               --> x : X
                                               --> ⊢ (n1 (x i) * bf (fun a b => (h0 (φ.f a)) (φ.f b)) (fun p => (ip (φ.f p)) ((Sl i x) g)) fun p => (ip (φ.f p)) ((Sl i x) g)) = n1 (x i) * bf (fun p q => (h0 (φ.f p)) (φ.f q)) (φ.co ((Sl i x) g)) (φ.co ((Sl i x) g))
                                               rfl).le
lemma iSX (g : SX) : Integrable g :=
  let ⟨C, _, b⟩ := (toD g).b
  ((Integrable.fintype_prod (f := fun _ : Fin 5 => wt) fun _ => wt_int).const_mul C).mono' (toD g).m.aestronglyMeasurable (.of_forall b)
lemma ae_pair : ∀ᵐ z : Space × Space, 0 < ‖z.1 - z.2‖ := …  -- left out, as it's much like another proof
variable {τ : Type} [Fintype τ]
lemma tail (G H : τ → S3) (A : τ → τ → ℝ) (y r : τ → ℝ) (f K : Space × Space → ℝ) {v} (hK : HI K v)
    (hr : ∀ k, HI (fun z : Space × Space => H k z.1 * G k z.2 * f z) (r k))
    (l : ∀ z t, n1 z.2 * (2 * ∑ k, t k * (∫ w, G k w * f (z.1, w)) - bf A t t) ≤ K z) (s : ℝ) :
    2 * s * ∑ k, y k * r k - s ^ 2 * bf (fun k l => A k l * ip (H k) (H l)) y y ≤ v := by
  have := ((((HI.usum fun k => (hr k).left.mul (y k)).mul (2 * s)).sub ((HI.usum fun k => HI.usum fun l => (hip (H k) (H l)).mul (y k * A k l * y l)).mul (s ^ 2))).prod hn1).le hK
    fun z => le_of_eq_of_le (by
      --> z : Space × Space
      --> ⊢ ((2 * s * ∑ i, y i * ∫ (y : Space), (H i) (z.1, y).1 * (G i) (z.1, y).2 * f (z.1, y)) - s ^ 2 * ∑ i, ∑ i_1, y i * A i i_1 * y i_1 * ((H i) z.1 * (H i_1) z.1)) * n1 z.2 = n1 z.2 * ((2 * ∑ k, s * y k * (H k) z.1 * ∫ (w : Space), (G k) w * f (z.1, w)) - bf A (fun k => s * y k * (H k) z.1) fun k => s * y k * (H k) z.1)
      rw [mul_comm]; refine congrArg _ (congrArg₂ _ ?_ ?_) <;> simp only [bf, Finset.mul_sum, mul_assoc, integral_const_mul]
      --> ⊢ ∑ x, ∑ i, s ^ 2 * (y x * (A x i * (y i * ((H x) z.1 * (H i) z.1)))) = ∑ x, ∑ x_1, s * (y x * ((H x) z.1 * (A x x_1 * (s * (y x_1 * (H x_1) z.1)))))
      exact sc2 fun _ _ => by ring1) (l z fun k => s * y k * H k z.1)
  --> this : (2 * s * ∑ i, y i * r i - s ^ 2 * ∑ i, ∑ i_1, y i * A i i_1 * y i_1 * (ip (H i)) (H i_1)) * 1 ≤ v
  refine le_of_eq_of_le ?_ this
  --> ⊢ … = (2 * s * ∑ i, y i * r i - s ^ 2 * ∑ i, ∑ i_1, y i * A i i_1 * y i_1 * (ip (H i)) (H i_1)) * 1
  rw [mul_one]; congr 2; /-> ⊢ bf (fun k l => A k l * (ip (H k)) (H l)) y y = ∑ i, ∑ i_1, y i * A i i_1 * y i_1 * (ip (H i)) (H i_1) -/ exact sc2 fun _ _ => by ring
def slack (φ : ON ι) (Us : S3) (l k : ℝ) (h a d : ι → ι → ℝ) (u w : S3) :=
  h0 u u + ip (Mu Us u) u + k * ip u u + l * ip (Ao w) w - bf h (φ.co u) (φ.co u) - bf a (φ.co w) (φ.co w) - bf d (φ.co (w - u)) (φ.co (w - u))
lemma lower (φ : ON ι) (Us : S3) (l k C0 : ℝ) (h a d : ι → ι → ℝ) (W) (G H : τ → S3) (A : τ → τ → ℝ) (om w : ℝ → ℝ)
    (bw : BM w) (ho : ∀ r, 0 < r → 0 < om r ∧ 1 ≤ om r * (r⁻¹ - w r))
    (ons : ∀ x : X, ∑ i, Us (x i) + C0 ≤ ∑ a ∈ PR, w ‖x a.1 - x a.2‖ + nuclearRepulsion nuclei)
    (one : ∀ u (v : ι → ℝ) t, 2 * ∑ j, t j * ip (G j) u - bf A t t ≤ slack φ Us l k h a d u (u + ∑ p, v p • φ.f p))
    (two : ∀ c, ∃ x y v, HI (fun z : Space × Space => om ‖z.1 - z.2‖ * (φ.gem x z + ∑ j, y j * ((G j z.1 * H j z.2 + H j z.1 * G j z.2) / 2)) ^ 2) v ∧
      bf W c c ≤ 2 * (x ⬝ᵥ c) - v - 1.25 * bf (fun k l => A k l * ip (H k) (H l)) y y)
    (f g : SX) (hf : Pauli 3 f) {c} (hg : toD g = φ.Emb c) :
    φ.e1 h (toD f) + φ.e2 W (toD f) + (C0 - 5 * k) * NN f + φ.e1 a (toD (f + g)) + φ.e1 d (toD g) ≤ En f + l * autocorrelation sv ⇑(f + g) := by
  have hU := fun i => HI.of (((sBM Us).comp fun x : X => x i).imul (hXX f f).1)
  --> hU : ∀ (i : Fin 5), HI (fun x => Us (x i) * (f x * f x)) (∫ (x : X), Us (x i) * (f x * f x))
  have hA := fun i => HI.of (((toD (f + g)).bm.comp (fun x : X => update x i (x i + sv)) (by fun_prop : Continuous _).measurable).imul (iSX (f + g)))
  --> hA : ∀ (i : Fin 5), HI (fun x => (ev (update x i (x i + sv))) (toD (f + g)) * (f + g) x) (∫ (x : X), (ev (update x i (x i + sv))) (toD (f + g)) * (f + g) x)
  have hw := fun a : Fin 5 × Fin 5 => HI.of ((bw.comp fun x : X => ‖x a.1 - x a.2‖).imul (hXX f f).1)
  --> hw : ∀ (a : Fin 5 × Fin 5), HI (fun x => w ‖x a.1 - x a.2‖ * (f x * f x)) (∫ (x : X), w ‖x a.1 - x a.2‖ * (f x * f x))
  have hs := fun i => (((((((shi i f).add ((hU i).av i)).add (((hXX f f).av i).mul k)).add (((hA i).av i).mul l)).sub (φ.sei h f i)).sub (φ.sei a (f + g) i)).sub (φ.sei d g i)).cg
    (g := fun x => n1 (x i) * slack φ Us l k h a d (Sl i x f) (Sl i x (f + g))) (fun x => by
      --> i : Fin 5;  x : X  ⊢ (long)
      simp only [slack, ← A_self, ← map_sub (Sl i x), add_sub_cancel_left]
      simp only [← (hip _ _).2, Mu_ap, Sl_ap, toD_ap, update_self, update_idem, mul_assoc, mul_comm ((f + g) (update x i (_ + sv)))]; ring) rfl
  --> hs : ∀ (i : Fin 5), HI (fun x => n1 (x i) * slack φ Us l k h a d ((Sl i x) f) ((Sl i x) (f + g))) (((hi i f + ∫ (x : X), Us (x i) * (f x * f x)) + k * (IP (toD f)) (toD f) + l * ∫ (x : X), (ev (update x i (x i + sv))) (toD (f + g)) * (f + g) x) - φ.ei h (toD f) i - φ.ei a (toD (f + g)) i - φ.ei d (toD g) i)
  have o : ∀ i x t, n1 (x i) * (2 * ∑ j, t j * (∫ y, G j y * f (update x i y)) - bf A t t) ≤ n1 (x i) * slack φ Us l k h a d (Sl i x f) (Sl i x (f + g)) := fun i x t => by
    --> i : Fin 5;  x : Fin 5 → Space;  t : τ → ℝ
    --> ⊢ n1 (x i) * ((2 * ∑ j, t j * ∫ (y : Space), (G j) y * f (update x i y)) - bf A t t) ≤ n1 (x i) * slack φ Us l k h a d ((Sl i x) f) ((Sl i x) (f + g))
    refine mul_le_mul_of_nonneg_left ?_ (n1_pos _).le
    --> ⊢ … - bf A t t ≤ …
    rw [map_add, φ.Sl_span hg]
    --> ⊢ … ≤ slack φ Us l k h a d ((Sl i x) f) ((Sl i x) f + ∑ p, (ip (φ.f p)) ((Sl i x) g) • φ.f p)
    refine le_of_eq_of_le ?_ (one _ _ t); simp only [ip_Sl]; /-> ⊢ … = 2 * ∑ x_1, t x_1 * Rr i (G x_1) (toD f) x - bf A t t -/ rfl
  obtain ⟨S, hS, eS⟩ : ∃ S : Fin 5 → ℝ, (∀ i, HI (fun x : X => n1 (x i) * slack φ Us l k h a d (Sl i x f) (Sl i x (f + g))) (S i)) ∧
      ∑ i, S i = ∑ i, hi i f + ∑ i, (∫ x : X, Us (x i) * (f x * f x)) + 5 * k * NN f + l * autocorrelation sv ⇑(f + g) - φ.e1 h (toD f) - φ.e1 a (toD (f + g)) - φ.e1 d (toD g) :=
    ⟨_, hs, by simp only [φ.e1_eq, autocorrelation, Fin.sum_univ_five, NN, toD_ap, mul_comm ((f + g) (update _ _ _))]; ring⟩
  have cn : ∀ y, 0 ≤ bf (fun k l => A k l * ip (H k) (H l)) y y := fun y => by
    --> y : τ → ℝ  ⊢ 0 ≤ bf (fun k l => A k l * (ip (H k)) (H l)) y y
    simpa using tail G H A y 0 0 0 (v := 0) ⟨integrable_zero _ _ _, by simp⟩ (fun k => by simp [HI]) (fun z t =>
      mul_nonpos_of_nonneg_of_nonpos (n1_pos _).le (by simpa [slack, ON.co, bf] using one 0 0 t)) 1
  have P : ∀ b ∈ PR, φ.eij W (toD f) b.1 b.2 ≤ Ve b f f - (∫ x : X, w ‖x b.1 - x b.2‖ * (f x * f x)) + (if Same b.1 b.2 then 0 else 1) * (1 / 2 * S b.1 + 1 / 3 * S b.2) := by
    rintro ⟨i, j⟩ hb
    --> i j : Fin 5;  hb : (i, j) ∈ PR
    --> ⊢ φ.eij W (toD f) (i, j).1 (i, j).2 ≤ (Ve (i, j) f f - ∫ (x : X), w ‖x (i, j).1 - x (i, j).2‖ * (f x * f x)) + (if Same (i, j).1 (i, j).2 then 0 else 1) * (1 / 2 * S (i, j).1 + 1 / 3 * S (i, j).2)
    have n : i ≠ j := (PR_lt hb).ne
    have L := fun (F : X → ℝ) v (h : HI F v) => (h.prod (hn1.prod hn1)).comp (mp_swap2 n)
    --> L : ∀ (F : X → ℝ) (v : ℝ), HI F v → HI (fun x => F (update (update x.1 i x.2.1) j x.2.2, x.1 i, x.1 j).1 * (n1 (update (update x.1 i x.2.1) j x.2.2, x.1 i, x.1 j).2.1 * n1 (update (update x.1 i x.2.1) j x.2.2, x.1 i, x.1 j).2.2)) (v * (1 * 1))
    have L0 := L _ _ ((hVe hb f f).sub (hw (i, j))); have L1 := L _ _ (hS i); have L2 := L _ _ (hS j)
    --> L1 : HI (fun x => n1 ((update (update x.1 i x.2.1) j x.2.2, x.1 i, x.1 j).1 i) * slack φ Us l k h a d ((Sl i (update (update x.1 i x.2.1) j x.2.2, x.1 i, x.1 j).1) f) ((Sl i (update (update x.1 i x.2.1) j x.2.2, x.1 i, x.1 j).1) (f + g)) * (n1 (update (update x.1 i x.2.1) j x.2.2, x.1 i, x.1 j).2.1 * n1 (update (update x.1 i x.2.1) j x.2.2, x.1 i, x.1 j).2.2)) (S i * (1 * 1))
    --> L2 : HI (fun x => n1 ((update (update x.1 i x.2.1) j x.2.2, x.1 i, x.1 j).1 j) * slack φ Us l k h a d ((Sl j (update (update x.1 i x.2.1) j x.2.2, x.1 i, x.1 j).1) f) ((Sl j (update (update x.1 i x.2.1) j x.2.2, x.1 i, x.1 j).1) (f + g)) * (n1 (update (update x.1 i x.2.1) j x.2.2, x.1 i, x.1 j).2.1 * n1 (update (update x.1 i x.2.1) j x.2.2, x.1 i, x.1 j).2.2)) (S j * (1 * 1))
    refine ((φ.seij n W (toD f)).lea (L0.left.add (((L1.left.mul (1 / 2)).add (L2.left.mul (1 / 3))).mul (if Same i j then 0 else 1))) ?_).trans (by simp only [mul_one, le_rfl])
    filter_upwards [L0.1.prod_right_ae, L1.1.prod_right_ae, L2.1.prod_right_ae] with x i0 i1 i2
    --> x : X
    --> i0 : Integrable (fun y => (‖update (update x i y.1) j y.2 i - update (update x i y.1) j y.2 j‖⁻¹ * (f (update (update x i y.1) j y.2) * f (update (update x i y.1) j y.2)) - w ‖update (update x i y.1) j y.2 i - update (update x i y.1) j y.2 j‖ * (f (update (update x i y.1) j y.2) * f (update (update x i y.1) j y.2))) * (n1 (x i) * n1 (x j))) volume
    --> i1 : Integrable (fun y => n1 (update (update x i y.1) j y.2 i) * slack φ Us l k h a d ((Sl i (update (update x i y.1) j y.2)) f) ((Sl i (update (update x i y.1) j y.2)) (f + g)) * (n1 (x i) * n1 (x j))) volume
    --> i2 : Integrable (fun y => n1 (update (update x i y.1) j y.2 j) * slack φ Us l k h a d ((Sl j (update (update x i y.1) j y.2)) f) ((Sl j (update (update x i y.1) j y.2)) (f + g)) * (n1 (x i) * n1 (x j))) volume
    --> ⊢ (long)
    clear L L0 L1 L2 hs hA
    have p := mul_pos (n1_pos (x i)) (n1_pos (x j))
    --> p : 0 < n1 (x i) * n1 (x j)  ⊢ (long)
    rw [integrable_mul_const_iff p.ne'.isUnit] at i0 i1 i2
    --> i0 : Integrable (fun y => … - …) volume;  i1 : Integrable (fun y => …) volume
    --> i2 : Integrable (fun y => …) volume  ⊢ (long)
    obtain ⟨v0, k0⟩ : ∃ v, HI _ v := ⟨_, HI.of i0⟩
    --> v0 : ℝ
    --> k0 : HI (fun y => ‖update (update x i y.1) j y.2 i - update (update x i y.1) j y.2 j‖⁻¹ * (f (update (update x i y.1) j y.2) * f (update (update x i y.1) j y.2)) - w ‖update (update x i y.1) j y.2 i - update (update x i y.1) j y.2 j‖ * (f (update (update x i y.1) j y.2) * f (update (update x i y.1) j y.2))) v0
    --> ⊢ (long)
    obtain ⟨v1, k1⟩ : ∃ v, HI _ v := ⟨_, HI.of i1⟩
    --> v1 : ℝ
    --> k1 : HI (fun y => n1 (update (update x i y.1) j y.2 i) * slack φ Us l k h a d ((Sl i (update (update x i y.1) j y.2)) f) ((Sl i (update (update x i y.1) j y.2)) (f + g))) v1
    --> ⊢ (long)
    obtain ⟨v2, k2⟩ : ∃ v, HI _ v := ⟨_, HI.of i2⟩
    --> v2 : ℝ
    --> k2 : HI (fun y => n1 (update (update x i y.1) j y.2 j) * slack φ Us l k h a d ((Sl j (update (update x i y.1) j y.2)) f) ((Sl j (update (update x i y.1) j y.2)) (f + g))) v2
    --> ⊢ (long)
    simp only [integral_mul_const, k0.2, k1.2, k2.2]
    --> ⊢ n1 (x i) * n1 (x j) * bf W (φ.c2 (toD f) i j x) (φ.c2 (toD f) i j x) ≤ v0 * (n1 (x i) * n1 (x j)) + (if Same i j then 0 else 1) * (1 / 2 * (v1 * (n1 (x i) * n1 (x j))) + 1 / 3 * (v2 * (n1 (x i) * n1 (x j))))
    refine (mul_le_mul_of_nonneg_left (c := v0 + (if Same i j then 0 else 1) * (1 / 2 * v1 + 1 / 3 * v2)) ?_ p.le).trans (le_of_eq (by ring))
    --> ⊢ bf W (φ.c2 (toD f) i j x) (φ.c2 (toD f) i j x) ≤ v0 + (if Same i j then 0 else 1) * (1 / 2 * v1 + 1 / 3 * v2)
    obtain ⟨xx, y, v, hv, hW⟩ := two (φ.c2 (toD f) i j x)
    --> xx : ι × ι → ℝ;  y : τ → ℝ;  v : ℝ
    --> hv : HI (fun z => om ‖z.1 - z.2‖ * (φ.gem xx z + ∑ j, y j * (((G j) z.1 * (H j) z.2 + (H j) z.1 * (G j) z.2) / 2)) ^ 2) v
    --> hW : bf W (φ.c2 (toD f) i j x) (φ.c2 (toD f) i j x) ≤ 2 * xx ⬝ᵥ φ.c2 (toD f) i j x - v - 1.25 * bf (fun k l => A k l * (ip (H k)) (H l)) y y
    have r1 := fun k => hR2 i j (G k) (H k) (toD f) x
    --> r1 : ∀ (k : τ), HI (fun z => (G k) z.1 * (H k) z.2 * (ev (update (update x i z.1) j z.2)) (toD f)) (R2 i j (G k) (H k) (toD f) x)
    have r2 := fun k => hR2 i j (H k) (G k) (toD f) x
    --> r2 : ∀ (k : τ), HI (fun z => (H k) z.1 * (G k) z.2 * (ev (update (update x i z.1) j z.2)) (toD f)) (R2 i j (H k) (G k) (toD f) x)
    have Bz := ((((HI.usum fun a : ι × ι => (hR2 i j (φ.f a.1) (φ.f a.2) (toD f) x).mul (xx a)).mul 2).add (HI.usum fun k => (r1 k).mul (y k))).add
      (HI.usum fun k => (r2 k).mul (y k))).lea (k0.add hv) (ae_pair.mono fun z hz => by
        --> z : Space × Space;  hz : 0 < ‖z.1 - z.2‖  ⊢ (long)
        obtain ⟨o1, o2⟩ := ho _ hz
        --> o1 : 0 < om ‖z.1 - z.2‖;  o2 : 1 ≤ om ‖z.1 - z.2‖ * (‖z.1 - z.2‖⁻¹ - w ‖z.1 - z.2‖)  ⊢ (long)
        simp only [toD_ap, update_self, update_of_ne n]
        generalize f _ = F
        --> F : ℝ
        --> ⊢ 2 * ∑ i, xx i * ((φ.f i.1) z.1 * (φ.f i.2) z.2 * F) + ∑ i, y i * ((G i) z.1 * (H i) z.2 * F) + ∑ i, y i * ((H i) z.1 * (G i) z.2 * F) ≤ ‖z.1 - z.2‖⁻¹ * (F * F) - w ‖z.1 - z.2‖ * (F * F) + om ‖z.1 - z.2‖ * (φ.gem xx z + ∑ j, y j * (((G j) z.1 * (H j) z.2 + (H j) z.1 * (G j) z.2) / 2)) ^ 2
        refine le_of_eq_of_le (b := 2 * (φ.gem xx z + ∑ j, y j * ((G j z.1 * H j z.2 + H j z.1 * G j z.2) / 2)) * F) ?_ ?_
        --> ⊢ 2 * ∑ i, xx i * ((φ.f i.1) z.1 * (φ.f i.2) z.2 * F) + ∑ i, y i * ((G i) z.1 * (H i) z.2 * F) + ∑ i, y i * ((H i) z.1 * (G i) z.2 * F) = 2 * (φ.gem xx z + ∑ j, y j * (((G j) z.1 * (H j) z.2 + (H j) z.1 * (G j) z.2) / 2)) * F
        · simp only [ON.gem, add_assoc, ← Finset.sum_add_distrib, mul_add (2:ℝ), add_mul _ _ F, Finset.mul_sum, Finset.sum_mul]
          --> ⊢ ∑ i, 2 * (xx i * ((φ.f i.1) z.1 * (φ.f i.2) z.2 * F)) + ∑ x, (y x * ((G x) z.1 * (H x) z.2 * F) + y x * ((H x) z.1 * (G x) z.2 * F)) = ∑ i, 2 * (xx i * ((φ.f i.1) z.1 * (φ.f i.2) z.2)) * F + ∑ i, 2 * (y i * (((G i) z.1 * (H i) z.2 + (H i) z.1 * (G i) z.2) / 2)) * F
          congr 1 <;> exact sc fun _ => by ring
        --> ⊢ 2 * … * F ≤ ‖z.1 - z.2‖⁻¹ * (F * F) - w ‖z.1 - z.2‖ * (F * F) + om ‖z.1 - z.2‖ * (φ.gem xx z + ∑ j, y j * (((G j) z.1 * (H j) z.2 + (H j) z.1 * (G j) z.2) / 2)) ^ 2
        · generalize φ.gem xx z + _ = q
          --> q : ℝ  ⊢ 2 * q * F ≤ ‖z.1 - z.2‖⁻¹ * (F * F) - w ‖z.1 - z.2‖ * (F * F) + om ‖z.1 - z.2‖ * q ^ 2
          exact le_of_mul_le_mul_left (by nlinarith [sq_nonneg (F - om ‖z.1 - z.2‖ * q), mul_le_mul_of_nonneg_right o2 (sq_nonneg F)]) o1)
    --> Bz : 2 * ∑ i_1, xx i_1 * R2 i j (φ.f i_1.1) (φ.f i_1.2) (toD f) x + ∑ i_1, y i_1 * R2 i j (G i_1) (H i_1) (toD f) x + ∑ i_1, y i_1 * R2 i j (H i_1) (G i_1) (toD f) x ≤ v0 + v
    simp only [dotProduct, ON.c2] at hW
    --> hW : … ≤ 2 * ∑ i_1, xx i_1 * R2 i j (φ.f i_1.1) (φ.f i_1.2) (toD f) x - v - …
    split_ifs with s
    --> s : Same i j  ⊢ bf W (φ.c2 (toD f) i j x) (φ.c2 (toD f) i j x) ≤ v0 + 0 * (1 / 2 * v1 + 1 / 3 * v2)
    · have : ∀ k, R2 i j (G k) (H k) (toD f) x = -1 * R2 i j (H k) (G k) (toD f) x := fun k =>
        (r1 k).eq (((r2 k).comp Measure.measurePreserving_swap).mul _) fun z => by
          --> one : ∀ (u : S3) (v : ι → ℝ) (t : τ → ℝ), … ≤ slack φ Us l k✝ h a d u (u + ∑ p, v p • φ.f p)
          --> o : ∀ (i : Fin 5) (x : Fin 5 → Space) (t : τ → ℝ), … ≤ n1 (x i) * slack φ Us l k✝ h a d ((Sl i x) f) ((Sl i x) (f + g))
          --> hS : ∀ (i : Fin 5), HI (fun x => n1 (x i) * slack φ Us l k✝ h a d ((Sl i x) f) ((Sl i x) (f + g))) (S i)
          --> eS : ∑ i, S i = … + 5 * k✝ * NN f + l * autocorrelation sv ⇑(f + g) - φ.e1 h (toD f) - φ.e1 a (toD (f + g)) - φ.e1 d (toD g)
          --> i1 : Integrable (fun y => … * slack φ Us l k✝ h a d … …) volume
          --> i2 : Integrable (fun y => … * slack φ Us l k✝ h a d … …) volume
          --> k1 : HI (fun y => … * slack φ Us l k✝ h a d … …) v1
          --> k2 : HI (fun y => … * slack φ Us l k✝ h a d … …) v2;  k : τ;  z : Space × Space
          --> ⊢ (G k) z.1 * (H k) z.2 * (ev (update (update x i z.1) j z.2)) (toD f) = -1 * ((H k) z.swap.1 * (G k) z.swap.2 * (ev (update (update x i z.swap.1) j z.swap.2)) (toD f))
          simp only [toD_ap, Prod.fst_swap, Prod.snd_swap]; rw [← up_sw n, hf i j n s.2]; /-> ⊢ (G k) z.1 * (H k) z.2 * -f (update (update x i z.2) j z.1) = -1 * ((H k) z.2 * (G k) z.1 * f (update (update x i z.2) j z.1)) -/ ring
      simp only [this, neg_one_mul, mul_neg, Finset.sum_neg_distrib] at Bz
      --> Bz : … + -∑ x_1, y x_1 * R2 i j (H x_1) (G x_1) (toD f) x + … ≤ v0 + v
      linarith [cn y]
    --> s : ¬Same i j  ⊢ bf W (φ.c2 (toD f) i j x) (φ.c2 (toD f) i j x) ≤ v0 + 1 * (1 / 2 * v1 + 1 / 3 * v2)
    · have t2 := tail G H A y _ _ _ k2 r2 (fun z t => by simpa only [update_self, update_idem, toD_ap] using o j (update (update x i z.1) j z.2) t) (-1.5)
      --> t2 : 2 * -1.5 * ∑ k, y k * R2 i j (H k) (G k) (toD f) x - (-1.5) ^ 2 * bf (fun k l => A k l * (ip (H k)) (H l)) y y ≤ v2
      have t1 := tail G H A y (fun k => R2 i j (G k) (H k) (toD f) x) (fun z => f (update (update x j z.1) i z.2)) _ (k1.comp Measure.measurePreserving_swap)
        (fun k => R2_comm n .. ▸ hR2 j i (H k) (G k) (toD f) x) (fun z t => by
          --> z : Space × Space;  t : τ → ℝ
          --> ⊢ n1 z.2 * ((2 * ∑ k, t k * ∫ (w : Space), (G k) w * f (update (update x j (z.1, w).1) i (z.1, w).2)) - bf A t t) ≤ n1 (update (update x i z.swap.1) j z.swap.2 i) * slack φ Us l k h a d ((Sl i (update (update x i z.swap.1) j z.swap.2)) f) ((Sl i (update (update x i z.swap.1) j z.swap.2)) (f + g))
          simpa only [update_self, update_idem, update_comm n, Prod.fst_swap, Prod.snd_swap] using o i (update (update x j z.1) i z.2) t) (-1)
      --> t1 : 2 * -1 * ∑ k, y k * R2 i j (G k) (H k) (toD f) x - (-1) ^ 2 * bf (fun k l => A k l * (ip (H k)) (H l)) y y ≤ v1
      linarith
  have O := ((HI.usum hU).add ((hXX f f).mul C0)).le ((HI.sum PR fun a _ => hw a).add ((hXX f f).mul (nuclearRepulsion nuclei))) fun x => by
    --> x : X
    --> ⊢ ∑ i, Us (x i) * (f x * f x) + C0 * (f x * f x) ≤ ∑ i ∈ PR, w ‖x i.1 - x i.2‖ * (f x * f x) + nuclearRepulsion nuclei * (f x * f x)
    simpa only [add_mul, Finset.sum_mul] using mul_le_mul_of_nonneg_right (ons x) (mul_self_nonneg (f x))
  --> O : (∑ i, ∫ (x : X), Us (x i) * (f x * f x)) + C0 * (IP (toD f)) (toD f) ≤ (∑ i ∈ PR, ∫ (x : X), w ‖x i.1 - x i.2‖ * (f x * f x)) + nuclearRepulsion nuclei * (IP (toD f)) (toD f)
  have Q := Finset.sum_le_sum P
  --> Q : ∑ i ∈ PR, φ.eij W (toD f) i.1 i.2 ≤ ∑ i ∈ PR, ((Ve i f f - ∫ (x : X), w ‖x i.1 - x i.2‖ * (f x * f x)) + (if Same i.1 i.2 then 0 else 1) * (1 / 2 * S i.1 + 1 / 3 * S i.2))
  have R : ∑ b ∈ PR, (if Same b.1 b.2 then 0 else 1) * (1 / 2 * S b.1 + 1 / 3 * S b.2) = ∑ i, S i := by
    simp +decide only [sum_PR, Fin.sum_univ_five, if_true, if_false]; /-> ⊢ 0 * (1 / 2 * S 0 + 1 / 3 * S 1) + 0 * (1 / 2 * S 0 + 1 / 3 * S 2) + 1 * (1 / 2 * S 0 + 1 / 3 * S 3) + 1 * (1 / 2 * S 0 + 1 / 3 * S 4) + 0 * (1 / 2 * S 1 + 1 / 3 * S 2) + 1 * (1 / 2 * S 1 + 1 / 3 * S 3) + 1 * (1 / 2 * S 1 + 1 / 3 * S 4) + 1 * (1 / 2 * S 2 + 1 / 3 * S 3) + 1 * (1 / 2 * S 2 + 1 / 3 * S 4) + 0 * (1 / 2 * S 3 + 1 / 3 * S 4) = S 0 + S 1 + S 2 + S 3 + S 4 -/ ring
  rw [Finset.sum_add_distrib, Finset.sum_sub_distrib, R, eS] at Q
  --> Q : ∑ i ∈ PR, φ.eij W (toD f) i.1 i.2 ≤ (∑ x ∈ PR, Ve x f f - ∑ x ∈ PR, ∫ (x_1 : X), w ‖x_1 x.1 - x_1 x.2‖ * (f x_1 * f x_1)) + ((∑ i, hi i f + ∑ i, ∫ (x : X), Us (x i) * (f x * f x)) + 5 * k * NN f + l * autocorrelation sv ⇑(f + g) - φ.e1 h (toD f) - φ.e1 a (toD (f + g)) - φ.e1 d (toD g))
  rw [En_eq, φ.e2_eq]; unfold NN at *; linarith
end
end Pf
end
noncomputable section
namespace Pf
open MeasureTheory Real SchwartzMap Filter Topology Function Finset

lemma cover (g : ℕ → ℝ) {x : ℝ} {n : ℕ} (p : 0 < n) (a : g 0 ≤ x) (b : x ≤ g n) : ∃ i < n, g i ≤ x ∧ x ≤ g (i + 1) := by
  induction n, p using Nat.le_induction with
  | base => exact ⟨0, one_pos, a, b⟩
  | succ n _ ih =>
    rcases le_total x (g n) with h | h
    · obtain ⟨i, u, v⟩ := ih h; exact ⟨i, by omega, v⟩
    · exact ⟨n, by omega, h, b⟩
lemma conv {x y r : ℝ} (a : x ≤ r) (b : r ≤ y) : ∃ t, 0 ≤ t ∧ 0 ≤ 1 - t ∧ r = (1 - t) * x + t * y := by
  obtain ⟨s, t, p, q, e, h⟩ := Icc_subset_segment (𝕜 := ℝ) ⟨a, b⟩
  exact ⟨t, q, by linarith, by rw [← h, ← e]; simp⟩
def gup (a m x : ℝ) := exp (-a * (2 * m * x - m ^ 2))
def gdn (a m x : ℝ) := exp (-a * m ^ 2) * (1 + a * m ^ 2 - a * x ^ 2)
lemma gup_le {a t x y r : ℝ} (h : 0 ≤ a) (p : 0 ≤ t) (q : 0 ≤ 1 - t) (e : r = (1 - t) * x + t * y) (m) :
    exp (-a * r ^ 2) ≤ (1 - t) * gup a m x + t * gup a m y := by
  refine le_trans (exp_le_exp.2 ?_) (convexOn_exp.2 trivial trivial q p (by ring))
  --> ⊢ -a * r ^ 2 ≤ (1 - t) • (-a * (2 * m * x - m ^ 2)) + t • (-a * (2 * m * y - m ^ 2))
  have := mul_nonneg h (sq_nonneg (r - m))
  --> this : 0 ≤ a * (r - m) ^ 2
  simp only [smul_eq_mul, e] at this ⊢; /-> this : 0 ≤ a * ((1 - t) * x + t * y - m) ^ 2  ⊢ -a * ((1 - t) * x + t * y) ^ 2 ≤ (1 - t) * (-a * (2 * m * x - m ^ 2)) + t * (-a * (2 * m * y - m ^ 2)) -/ linarith
lemma gdn_le {a t x y r : ℝ} (h : 0 ≤ a) (p : 0 ≤ t) (q : 0 ≤ 1 - t) (e : r = (1 - t) * x + t * y) (m) :
    (1 - t) * gdn a m x + t * gdn a m y ≤ exp (-a * r ^ 2) := by
  have := mul_le_mul_of_nonneg_left (add_one_le_exp (a * m ^ 2 - a * r ^ 2)) (exp_pos (-a * m ^ 2)).le
  --> this : rexp (-a * m ^ 2) * (a * m ^ 2 - a * r ^ 2 + 1) ≤ rexp (-a * m ^ 2) * rexp (a * m ^ 2 - a * r ^ 2)
  rw [← exp_add, show -a * m ^ 2 + (a * m ^ 2 - a * r ^ 2) = -a * r ^ 2 by ring] at this
  --> this : rexp (-a * m ^ 2) * (a * m ^ 2 - a * r ^ 2 + 1) ≤ rexp (-a * r ^ 2)
  refine le_trans ?_ this
  --> ⊢ (1 - t) * gdn a m x + t * gdn a m y ≤ rexp (-a * m ^ 2) * (a * m ^ 2 - a * r ^ 2 + 1)
  have : 0 ≤ exp (-a * m ^ 2) * a * t * (1 - t) * (x - y) ^ 2 := by positivity
  simp only [gdn, e]; /-> ⊢ (1 - t) * (rexp (-a * m ^ 2) * (1 + a * m ^ 2 - a * x ^ 2)) + t * (rexp (-a * m ^ 2) * (1 + a * m ^ 2 - a * y ^ 2)) ≤ rexp (-a * m ^ 2) * (a * m ^ 2 - a * ((1 - t) * x + t * y) ^ 2 + 1) -/ linarith
lemma min_conv {t l0 l1 h0 h1 f : ℝ} (p : 0 ≤ t) (q : 0 ≤ 1 - t) (a : (1 - t) * l0 + t * l1 ≤ f) (b : f ≤ (1 - t) * h0 + t * h1) (c) :
    (1 - t) * min (c * l0) (c * h0) + t * min (c * l1) (c * h1) ≤ c * f := by
  rcases le_total 0 c with h | h
  --> h : 0 ≤ c
  · grw [min_le_left, min_le_left]; /-> ⊢ (1 - t) * (c * l0) + t * (c * l1) ≤ c * f -/ nlinarith
  --> h : c ≤ 0
  · grw [min_le_right, min_le_right]; /-> ⊢ (1 - t) * (c * h0) + t * (c * h1) ≤ c * f -/ nlinarith
lemma min_le_conv {t : ℝ} (p : 0 ≤ t) (q : 0 ≤ 1 - t) (x y) : min x y ≤ (1 - t) * x + t * y := by
  nlinarith [min_le_left x y, min_le_right x y]
def gtl (c a m x : ℝ) := min (c * gdn a m x) (c * gup a m x)
lemma gsum_le {t x y r : ℝ} (p : 0 ≤ t) (q : 0 ≤ 1 - t) (e : r = (1 - t) * x + t * y) (m) (n) (c a : ℕ → ℝ) (h : ∀ j < n, 0 ≤ a j) :
    (1 - t) * ∑ j ∈ range n, gtl (c j) (a j) m x + t * ∑ j ∈ range n, gtl (c j) (a j) m y ≤ ∑ j ∈ range n, c j * exp (-a j * r ^ 2) := by
  simp only [mul_sum, ← sum_add_distrib]
  --> ⊢ ∑ x_1 ∈ range n, ((1 - t) * gtl (c x_1) (a x_1) m x + t * gtl (c x_1) (a x_1) m y) ≤ …
  exact sum_le_sum fun j hj => have k := h j (mem_range.1 hj); min_conv p q (gdn_le k p q e m) (gup_le k p q e m) _
lemma gtail {x r : ℝ} (p : 0 ≤ x) (q : x ≤ r) (n) (c a : ℕ → ℝ) (h : ∀ j < n, 0 ≤ a j) :
    -∑ j ∈ range n, |c j| * exp (-a j * x ^ 2) ≤ ∑ j ∈ range n, c j * exp (-a j * r ^ 2) := by
  rw [← sum_neg_distrib]; refine sum_le_sum fun j hj => neg_le_of_abs_le ?_
  --> j : ℕ;  hj : j ∈ range n  ⊢ |c j * rexp (-a j * r ^ 2)| ≤ |c j| * rexp (-a j * x ^ 2)
  have := h j (mem_range.1 hj)
  --> this : 0 ≤ a j
  simp only [abs_mul, abs_exp, neg_mul]; /-> ⊢ |c j| * rexp (-(a j * r ^ 2)) ≤ |c j| * rexp (-(a j * x ^ 2)) -/ gcongr
lemma inv_conv {t x y r u : ℝ} (p : 0 ≤ t) (q : 0 ≤ 1 - t) (e : r = (1 - t) * x + t * y) (hx : 0 < x) (hy : 0 < y) (hr : 0 < r) (hu : 0 < u) :
    (1 - t) * (2 / u - x / u ^ 2) + t * (2 / u - y / u ^ 2) ≤ r⁻¹ ∧ r⁻¹ ≤ (1 - t) * (1 / x) + t * (1 / y) := by
  constructor <;> rw [← sub_nonneg]
  --> ⊢ 0 ≤ r⁻¹ - ((1 - t) * (2 / u - x / u ^ 2) + t * (2 / u - y / u ^ 2))
  · refine le_of_le_of_eq (b := (r - u) ^ 2 / r / u ^ 2) (by positivity) ?_; field_simp; rw [e]; /-> ⊢ ((1 - t) * x + t * y - u) ^ 2 = u ^ 2 - ((1 - t) * x + t * y) * ((1 - t) * (u * 2 - x) + t * (u * 2 - y)) -/ ring
  --> ⊢ 0 ≤ (1 - t) * (1 / x) + t * (1 / y) - r⁻¹
  · refine le_of_le_of_eq (b := t * (1 - t) * (x - y) ^ 2 / r / x / y) (by positivity) ?_; field_simp; rw [e]; /-> ⊢ t * (1 - t) * (x - y) ^ 2 = ((1 - t) * x + t * y) * ((1 - t) * y + t * x) - x * y -/ ring
lemma quad_le {W E d w0 e0 p q k : ℝ} (hk : 0 < k) (h : 0 < min (min w0 e0) (w0 * e0 - max (p ^ 2) (q ^ 2)))
    (a : w0 ≤ k * W) (b : e0 ≤ k * E) (c : p ≤ k * d) (f : q ≤ k * -d) (w e : ℝ) : 2 * d * w * e ≤ W * w ^ 2 + E * e ^ 2 := by
  simp only [lt_min_iff, sub_pos, max_lt_iff] at h
  --> h : (0 < w0 ∧ 0 < e0) ∧ p ^ 2 < w0 * e0 ∧ q ^ 2 < w0 * e0
  obtain ⟨⟨h1, h2⟩, h3, h4⟩ := h
  --> h1 : 0 < w0;  h2 : 0 < e0;  h3 : p ^ 2 < w0 * e0;  h4 : q ^ 2 < w0 * e0
  have : (k * d) ^ 2 ≤ w0 * e0 := by rcases le_total 0 (k * d) with s | s <;> nlinarith
  have : 2 * (k * d) * w * e ≤ w0 * w ^ 2 + e0 * e ^ 2 :=
    le_of_mul_le_mul_left (by linarith [sq_nonneg (w0 * w - k * d * e), mul_le_mul_of_nonneg_right this (sq_nonneg e)]) h1
  exact le_of_mul_le_mul_left (by linarith [mul_le_mul_of_nonneg_right a (sq_nonneg w), mul_le_mul_of_nonneg_right b (sq_nonneg e)]) hk
lemma ng_eq (s d) : ng s d = ng s 0 * exp (-(1 / s) * d) := by simp [ng]; ring_nf
def vec (f : ℕ → ℝ) : Space := !₂[f 0, f 1, f 2]
lemma vec_ap (f) (k : Fin 3) : vec f k = f k := by fin_cases k <;> rfl
lemma vec_d (f g) : ‖vec f - vec g‖ ^ 2 = ∑ k ∈ range 3, (f k - g k) ^ 2 := by simp [nsq, vec, sum_range_succ]
lemma vec_pc (s t f g) : pc s t (vec f) (vec g) = vec fun k => (t * f k + s * g k) / (s + t) := by ext k; simp only [pc_ap, vec_ap]
lemma kc_eq {s} (h : 0 < s) (d : ℝ) : (if d < 0.000000000001 then 2 / √π * (Numerics.boys 0 (d / s) / √s) else Numerics.erf √(d / s) / √d) = kc s d := by
  have q := sq_sqrt h.le
  --> q : √s ^ 2 = s
  have z : √s ≠ 0 := by positivity
  unfold kc Phi; split_ifs with k
  --> k : d < 1e-12
  --> ⊢ 2 / √π * (Numerics.boys 0 (d / s) / √s) = 2 / √π * ∫ (v : ℝ) in 0..1 / √s, rexp (-d * v ^ 2)
  · have := intervalIntegral.integral_comp_div (a := 0) (b := 1) (fun v => exp (-d * v ^ 2)) z
    --> this : ∫ (x : ℝ) in 0..1, rexp (-d * (x / √s) ^ 2) = √s • ∫ (x : ℝ) in 0 / √s..1 / √s, rexp (-d * x ^ 2)
    congr 1; rw [div_eq_iff z, mul_comm]
    --> ⊢ Numerics.boys 0 (d / s) = √s * ∫ (v : ℝ) in 0..1 / √s, rexp (-d * v ^ 2)
    refine Eq.trans ?_ (this.trans (by simp))
    --> ⊢ Numerics.boys 0 (d / s) = ∫ (x : ℝ) in 0..1, rexp (-d * (x / √s) ^ 2)
    unfold Numerics.boys; congr 1; ext t; simp [div_pow, q]; /-> t : ℝ  ⊢ d / s * t ^ 2 = d * (t ^ 2 / s) -/ ring
  --> k : ¬d < 1e-12  ⊢ Numerics.erf √(d / s) / √d = 2 / √π * ∫ (v : ℝ) in 0..1 / √s, rexp (-d * v ^ 2)
  · have p : 0 < d := by linarith
    have y : √d ≠ 0 := by positivity
    have := intervalIntegral.integral_comp_mul_left (a := 0) (b := 1 / √s) (fun v => exp (-v ^ 2)) y
    --> this : ∫ (x : ℝ) in 0..1 / √s, rexp (-(√d * x) ^ 2) = (√d)⁻¹ • ∫ (x : ℝ) in √d * 0..√d * (1 / √s), rexp (-x ^ 2)
    simp only [mul_pow, sq_sqrt p.le, ← neg_mul] at this
    --> this : ∫ (x : ℝ) in 0..1 / √s, rexp (-d * x ^ 2) = (√d)⁻¹ • ∫ (x : ℝ) in √d * 0..√d * (1 / √s), rexp (-x ^ 2)
    rw [this, Numerics.erf, sqrt_div p.le, mul_zero, mul_one_div, smul_eq_mul]; ring
lemma onsager {s t} (h : 0 < s) (k : s / 2 < t) (c : Space) (x : X) :
    5 * ∑ i, N t c (x i) - (2.5 * ng s 0 + 12.5 * ng (2 * t - s) 0) ≤ ∑ a ∈ PR, ng s (‖x a.1 - x a.2‖ ^ 2) := by
  have a : 0 < s / 2 := by linarith
  have b : 0 < t - s / 2 := by linarith
  have := (fun f => (hip f f).nn fun _ => mul_self_nonneg _) (∑ i, N (s / 2) (x i) - (5:ℝ) • N (t - s / 2) c)
  --> this : 0 ≤ (ip (∑ i, N (s / 2) (x i) - 5 • N (t - s / 2) c)) (∑ i, N (s / 2) (x i) - 5 • N (t - s / 2) c)
  simp only [Fin.sum_univ_five, map_add, map_sub, map_smul, LinearMap.add_apply, LinearMap.sub_apply, LinearMap.smul_apply, smul_eq_mul,
    ip_N a a, ip_N a b, ip_N b a, ip_N b b, add_halves, add_sub_cancel, sub_add_cancel, sub_self, norm_zero, zero_pow two_ne_zero,
    show t - s / 2 + (t - s / 2) = 2 * t - s by ring, sum_PR, N_ap (a.trans k), norm_sub_rev] at this ⊢
  --> ⊢ 5 * (ng t (‖c - x 0‖ ^ 2) + ng t (‖c - x 1‖ ^ 2) + ng t (‖c - x 2‖ ^ 2) + ng t (‖c - x 3‖ ^ 2) + ng t (‖c - x 4‖ ^ 2)) - … ≤ ng s (‖x 0 - x 1‖ ^ 2) + ng s (‖x 0 - x 2‖ ^ 2) + ng s (‖x 0 - x 3‖ ^ 2) + ng s (‖x 0 - x 4‖ ^ 2) + ng s (‖x 1 - x 2‖ ^ 2) + ng s (‖x 1 - x 3‖ ^ 2) + ng s (‖x 1 - x 4‖ ^ 2) + ng s (‖x 2 - x 3‖ ^ 2) + ng s (‖x 2 - x 4‖ ^ 2) + ng s (‖x 3 - x 4‖ ^ 2)
  linarith
lemma h0_low (u : S3) : -72 * ip u u ≤ h0 u u := by
  have : ∀ c, Vn c u u ≤ 1 / 6 * Tk u u + 12 * ip u u := fun c => by
    --> c : Space  ⊢ ((Vn c) u) u ≤ 1 / 6 * (Tk u) u + 12 * (ip u) u
    obtain ⟨v, a, b⟩ := hardy c u
    --> v : ℝ;  a : v ≤ (Tk u) u;  b : HI (fun x => (‖x - c‖ ^ 2)⁻¹ * (u x ^ 2 / 8)) v
    have := (hVn c u u).le ((b.mul (1 / 6)).add ((hip u u).mul 12)) fun x => by
      --> x : Space  ⊢ ‖x - c‖⁻¹ * (u x * u x) ≤ 1 / 6 * ((‖x - c‖ ^ 2)⁻¹ * (u x ^ 2 / 8)) + 12 * (u x * u x)
      rw [← inv_pow]; /-> ⊢ ‖x - c‖⁻¹ * (u x * u x) ≤ 1 / 6 * (‖x - c‖⁻¹ ^ 2 * (u x ^ 2 / 8)) + 12 * (u x * u x) -/ nlinarith [sq_nonneg ((‖x - c‖⁻¹ - 24) * u x)]
    --> this : ((Vn c) u) u ≤ 1 / 6 * v + 12 * (ip u) u
    linarith
  simp [h0_ap, Fin.sum_univ_three, ZN]; /-> ⊢ 4 * ((Vn (RN 0)) u) u + ((Vn (RN 1)) u) u + ((Vn (RN 2)) u) u ≤ (Tk u) u + 72 * (ip u) u -/ linarith [this (RN 0), this (RN 1), this (RN 2)]
lemma En_low (f) : (nuclearRepulsion nuclei - 360) * NN f ≤ En f := by
  have a : ∀ i, -72 * NN f ≤ hi i f := fun i => (((hXX f f).av i).mul (-72)).le (shi i f) fun x => by
    --> i : Fin 5;  x : X
    --> ⊢ -72 * (n1 (x i) * ∫ (y : Space), f (update x i y) * f (update x i y)) ≤ n1 (x i) * (h0 ((Sl i x) f)) ((Sl i x) f)
    have := mul_le_mul_of_nonneg_left (h0_low (Sl i x f)) (n1_pos (x i)).le
    --> this : n1 (x i) * (-72 * (ip ((Sl i x) f)) ((Sl i x) f)) ≤ n1 (x i) * (h0 ((Sl i x) f)) ((Sl i x) f)
    simp only [← (hip _ _).2, Sl_ap] at this; /-> this : n1 (x i) * (-72 * ∫ (x_1 : Space), f (update x i x_1) * f (update x i x_1)) ≤ … -/ linarith
  have b : 0 ≤ ∑ a ∈ PR, Ve a f f := sum_nonneg fun a h => (hVe h f f).nn fun x => mul_nonneg (by positivity) (mul_self_nonneg _)
  rw [En_eq, Fin.sum_univ_five]; /-> ⊢ … ≤ hi 0 f + hi 1 f + hi 2 f + hi 3 f + hi 4 f + ∑ a ∈ PR, Ve a f f + nuclearRepulsion nuclei * NN f -/ linarith [a 0, a 1, a 2, a 3, a 4]
lemma state {ψ} (h : Mol.IsState ψ) : ∃ f : SX, ⇑f = ψ ∧ Pauli 3 f ∧ NN f = 1 ∧ Mol.energy ψ = En f :=
  ⟨h.2.1.toSchwartzMap h.1, rfl, h.2.2.1, (hXX _ _).2.symm.trans (by simp only [← sq]; exact h.2.2.2), (hEn (h.2.1.toSchwartzMap h.1)).2⟩
lemma ground (f : SX) (p : Pauli 3 f) : Mol.groundEnergy * NN f ≤ En f :=
  vari (E := Mol.groundEnergy) (fun ψ h => csInf_le (s := Mol.energy '' {ψ | Mol.IsState ψ}) ⟨nuclearRepulsion nuclei - 360, by
    --> ⊢ nuclearRepulsion nuclei - 360 ∈ lowerBounds (Mol.energy '' {ψ | Mol.IsState ψ})
    rintro _ ⟨ψ, h, rfl⟩; obtain ⟨f, -, -, a, b⟩ := state h; simpa only [a, b, mul_one] using En_low f⟩ ⟨ψ, h, rfl⟩) f p
lemma finish (l0 l1 a b : ℝ) (p0 : 0 < l0) (p1 : l1 < 0) (ne : ∃ f : SX, Pauli 3 f ∧ 0 < NN f)
    (h0 : ∀ f : SX, Pauli 3 f → l0 * a * NN f ≤ l0 * autocorrelation sv f + 1000001 * (En f - Mol.groundEnergy * NN f))
    (h1 : ∀ f : SX, Pauli 3 f → l1 * b * NN f ≤ l1 * autocorrelation sv f + 1000001 * (En f - Mol.groundEnergy * NN f))
    (x y : ℝ) (hx : x < a) (hy : b < y) : Claim x ∧ ¬Claim y := by
  have N : (Mol.energy '' {ψ | Mol.IsState ψ}).Nonempty := by
    by_contra n
    --> n : ¬(Mol.energy '' {ψ | Mol.IsState ψ}).Nonempty  ⊢ False
    obtain ⟨f, p, q⟩ := ne
    --> f : SX;  p : Pauli 3 ⇑f;  q : 0 < NN f
    have := vari (E := (En f + 1) / NN f) (fun ψ h => (n (Set.Nonempty.image _ ⟨ψ, h⟩)).elim) f p
    --> this : (En f + 1) / NN f * NN f ≤ En f
    rw [div_mul_cancel₀ _ q.ne'] at this; /-> this : En f + 1 ≤ En f -/ linarith
  let S := {a | ∃ ε > 0, ∀ ψ, Mol.IsState ψ → Mol.energy ψ ≤ Mol.groundEnergy + ε → a ≤ autocorrelation sv ψ}
  have A : x ∈ S := ⟨l0 * (a - x) / 1000001, by nlinarith, fun ψ h k => by
    --> ψ : (Fin 5 → Space) → ℝ;  h : Mol.IsState ψ
    --> k : Mol.energy ψ ≤ Mol.groundEnergy + l0 * (a - x) / 1000001  ⊢ x ≤ autocorrelation sv ψ
    obtain ⟨f, rfl, p, q, r⟩ := state h
    --> f : SX;  h : Mol.IsState ⇑f;  k : Mol.energy ⇑f ≤ Mol.groundEnergy + l0 * (a - x) / 1000001
    --> p : Pauli 3 ⇑f;  q : NN f = 1;  r : Mol.energy ⇑f = En f  ⊢ x ≤ autocorrelation sv ⇑f
    have := h0 f p; rw [q] at this; /-> this : l0 * a * 1 ≤ l0 * autocorrelation sv ⇑f + 1000001 * (En f - Mol.groundEnergy * 1) -/ exact le_of_mul_le_mul_left (by linarith) p0⟩
  have B : ∀ z ∈ S, z ≤ (b + y) / 2 := fun z ⟨ε, e, h⟩ => by
    --> z : ℝ;  x✝ : z ∈ S;  ε : ℝ;  e : ε > 0
    --> h : ∀ (ψ : (Fin 5 → Space) → ℝ), Mol.IsState ψ → Mol.energy ψ ≤ Mol.groundEnergy + ε → z ≤ autocorrelation sv ψ
    --> ⊢ z ≤ (b + y) / 2
    obtain ⟨_, ⟨ψ, s, rfl⟩, k⟩ := exists_lt_of_csInf_lt N (lt_min (lt_add_of_pos_right Mol.groundEnergy e)
      (lt_add_of_pos_right Mol.groundEnergy (show 0 < l1 * (b - y) / 2000002 by nlinarith)))
    --> ψ : (Fin 5 → Space) → ℝ;  s : ψ ∈ {ψ | Mol.IsState ψ}
    --> k : Mol.energy ψ < min (Mol.groundEnergy + ε) (Mol.groundEnergy + l1 * (b - y) / 2000002)
    rw [lt_min_iff] at k
    --> k : Mol.energy ψ < Mol.groundEnergy + ε ∧ Mol.energy ψ < Mol.groundEnergy + l1 * (b - y) / 2000002
    refine (h ψ s k.1.le).trans ?_
    --> ⊢ autocorrelation sv ψ ≤ (b + y) / 2
    obtain ⟨f, rfl, p, q, r⟩ := state s
    --> f : SX;  s : ⇑f ∈ {ψ | Mol.IsState ψ}
    --> k : Mol.energy ⇑f < Mol.groundEnergy + ε ∧ Mol.energy ⇑f < Mol.groundEnergy + l1 * (b - y) / 2000002
    --> p : Pauli 3 ⇑f;  q : NN f = 1;  r : Mol.energy ⇑f = En f  ⊢ autocorrelation sv ⇑f ≤ (b + y) / 2
    have := h1 f p; rw [q] at this; /-> this : l1 * b * 1 ≤ l1 * autocorrelation sv ⇑f + 1000001 * (En f - Mol.groundEnergy * 1) -/ exact le_of_mul_le_mul_left (a := -l1) (by linarith [k.2]) (by linarith)
  exact ⟨le_csSup ⟨_, B⟩ A, fun h => by linarith [le_trans h (csSup_le ⟨_, A⟩ B)]⟩

section
variable {α β : Type} [Fintype α] [Fintype β]
lemma psd_fin {n m} (h : Numerics.psd n m) : PSD fun i j : Fin n => m i j := fun x => by
  --> ⊢ 0 ≤ bf (fun i j => m ↑i ↑j) x x
  simpa [sum_range, bf] using h fun i => if k : i < n then x ⟨i, k⟩ else 0
def BF (m : α → α → ℝ) : LinearMap.BilinForm ℝ (α → ℝ) := ∑ a, ∑ b, m a b • (LinearMap.mul ℝ ℝ).compl₁₂ (LinearMap.proj a) (LinearMap.proj b)
lemma BF_ap (m : α → α → ℝ) (x y) : BF m x y = bf m x y := by simp [BF]; /-> ⊢ ∑ x_1, ∑ x_2, m x_1 x_2 * (x x_1 * y x_2) = bf m x y -/ exact sc2 fun _ _ => by ring
lemma bf_pull [DecidableEq β] (m : β → β → ℝ) (f : α → β) (u x : α → ℝ) :
    bf (fun a b => u a * m (f a) (f b) * u b) x x = bf m (fun i => ∑ a, x a * if f a = i then u a else 0) (fun i => ∑ a, x a * if f a = i then u a else 0) := by
  have : (fun i => ∑ a, x a * if f a = i then u a else 0) = ∑ a, x a • fun i => if f a = i then u a else 0 := by ext; /-> x✝ : β  ⊢ (∑ a, x a * if f a = x✝ then u a else 0) = (∑ a, x a • fun i => if f a = i then u a else 0) x✝ -/ simp
  rw [this, ← BF_ap m, bil]; /-> ⊢ … = bf (fun a b => ((BF m) fun i => if f a = i then u a else 0) fun i => if f b = i then u b else 0) x x -/ simp [BF_ap, bf]
lemma PSD.pull {m : β → β → ℝ} (h : PSD m) (f : α → β) (u : α → ℝ) : PSD fun a b => u a * m (f a) (f b) * u b := fun x => by
  --> ⊢ 0 ≤ bf (fun a b => u a * m (f a) (f b) * u b) x x
  classical
  rw [bf_pull]; /-> ⊢ 0 ≤ bf m (fun i => ∑ a, x a * if f a = i then u a else 0) fun i => ∑ a, x a * if f a = i then u a else 0 -/ exact h _
lemma psd_map {n m} (h : Numerics.psd n m) (f : α → ℕ) (k : ∀ a, f a < n) : PSD fun a b => m (f a) (f b) := by
  simpa using (psd_fin h).pull (fun a => ⟨f a, k a⟩) 1
lemma PSD.add {m n : α → α → ℝ} (h : PSD m) (k : PSD n) : PSD fun a b => m a b + n a b := fun x => bf_add m n x x ▸ add_nonneg (h x) (k x)
lemma PSD.cg {m n : α → α → ℝ} (h : PSD m) (k : ∀ a b, m a b = n a b) : PSD n := by rwa [← funext₂ k]
lemma psd_small [DecidableEq α] (m : α → α → ℝ) (e : ℝ) (h : ∀ a b, |m a b| ≤ e) : PSD fun a b => m a b + if a = b then Fintype.card α * e else 0 := fun x => by
  --> ⊢ 0 ≤ bf (fun a b => m a b + if a = b then ↑(Fintype.card α) * e else 0) x x
  have : 0 ≤ ∑ a, ∑ b, (x a * m a b * x b + e / 2 * x a ^ 2 + e / 2 * x b ^ 2) := sum_nonneg fun a _ => sum_nonneg fun b _ => by
    --> a : α;  x✝¹ : a ∈ univ;  b : α;  x✝ : b ∈ univ
    --> ⊢ 0 ≤ x a * m a b * x b + e / 2 * x a ^ 2 + e / 2 * x b ^ 2
    obtain ⟨p, q⟩ := abs_le.1 (h a b)
    --> p : -e ≤ m a b;  q : m a b ≤ e
    linarith [mul_le_mul_of_nonneg_right p (sq_nonneg (x a + x b)), mul_le_mul_of_nonneg_right q (sq_nonneg (x a - x b))]
  have k : bf (fun a b => if a = b then Fintype.card α * e else 0) x x = Fintype.card α * e * ∑ a, x a ^ 2 := by
    simp [bf, mul_sum]; /-> ⊢ ∑ x_1, x x_1 * (↑(Fintype.card α) * e) * x x_1 = ∑ i, ↑(Fintype.card α) * e * x i ^ 2 -/ exact sc fun _ => by ring
  rw [bf_add, k, bf]; simp only [sum_add_distrib, sum_const, ← mul_sum, nsmul_eq_mul, card_univ] at this; /-> this : 0 ≤ ∑ x_1, ∑ x_2, x x_1 * m x_1 x_2 * x x_2 + ↑(Fintype.card α) * (e / 2 * ∑ i, x i ^ 2) + ↑(Fintype.card α) * (e / 2 * ∑ i, x i ^ 2)  ⊢ 0 ≤ ∑ a, ∑ b, x a * m a b * x b + ↑(Fintype.card α) * e * ∑ a, x a ^ 2 -/ linarith
def blk (n : ℕ → ℕ) (m : ℕ → ℕ → ℕ → ℝ) (a b : Σ b : Fin 4, Fin (n b)) := if a.1 = b.1 then m a.1 a.2 b.2 else 0
lemma bf_blk (n m x) : bf (blk n m) x x = ∑ b : Fin 4, bf (fun i j : Fin (n b) => m b i j) (fun i => x ⟨b, i⟩) (fun i => x ⟨b, i⟩) := by
  simp [bf, blk, Fintype.sum_sigma]
lemma psd_blk (n : ℕ → ℕ) (m : ℕ → ℕ → ℕ → ℕ → ℝ) {e : ℝ} (p : 0 ≤ e)
    (h : ∀ b < 4, Numerics.psd (n b) (fun i j => m b i b j - if i = j then (∑ b ∈ range 4, n b : ℕ) * e else 0) ∧
      ∀ c < 4, b = c ∨ ∀ i < n b, ∀ j < n c, |m b i c j| ≤ e) : PSD fun a b : Σ b : Fin 4, Fin (n b) => m a.1 a.2 b.1 b.2 := by
  have A : PSD (blk n fun b i j => m b i b j - if i = j then (∑ b ∈ range 4, n b : ℕ) * e else 0) := fun x => by
    --> x : (b : Fin 4) × Fin (n ↑b) → ℝ
    --> ⊢ 0 ≤ bf (blk n fun b i j => m b i b j - if i = j then ↑(∑ b ∈ range 4, n b) * e else 0) x x
    rw [bf_blk]; /-> ⊢ 0 ≤ ∑ b, bf (fun i j => m ↑b ↑i ↑b ↑j - if ↑i = ↑j then ↑(∑ b ∈ range 4, n b) * e else 0) (fun i => x ⟨b, i⟩) fun i => x ⟨b, i⟩ -/ exact sum_nonneg fun b _ => psd_fin (h b b.2).1 _
  refine (A.add (psd_small (fun a b => if a.1 = b.1 then 0 else m a.1 a.2 b.1 b.2) e fun a b => ?_)).cg ?_
  --> a b : (b : Fin 4) × Fin (n ↑b)  ⊢ |if a.fst = b.fst then 0 else m ↑a.fst ↑a.snd ↑b.fst ↑b.snd| ≤ e
  · split_ifs with k
    --> k : a.fst = b.fst  ⊢ |0| ≤ e
    · simpa
    --> k : ¬a.fst = b.fst  ⊢ |m ↑a.fst ↑a.snd ↑b.fst ↑b.snd| ≤ e
    · exact ((h _ a.1.2).2 _ b.1.2).resolve_left (Fin.val_injective.ne k) _ a.2.2 _ b.2.2
  --> ⊢ ∀ (a b : (b : Fin 4) × Fin (n ↑b)), blk n (fun b i j => m b i b j - if i = j then ↑(∑ b ∈ range 4, n b) * e else 0) a b + ((if a.fst = b.fst then 0 else m ↑a.fst ↑a.snd ↑b.fst ↑b.snd) + if a = b then ↑(Fintype.card ((b : Fin 4) × Fin (n ↑b))) * e else 0) = m ↑a.fst ↑a.snd ↑b.fst ↑b.snd
  · rintro ⟨b, i⟩ ⟨c, j⟩
    --> b : Fin 4;  i : Fin (n ↑b);  c : Fin 4;  j : Fin (n ↑c)
    --> ⊢ blk n … ⟨b, i⟩ ⟨c, j⟩ + ((if ⟨b, i⟩.fst = ⟨c, j⟩.fst then 0 else m ↑⟨b, i⟩.fst ↑⟨b, i⟩.snd ↑⟨c, j⟩.fst ↑⟨c, j⟩.snd) + if ⟨b, i⟩ = ⟨c, j⟩ then … else 0) = m ↑⟨b, i⟩.fst ↑⟨b, i⟩.snd ↑⟨c, j⟩.fst ↑⟨c, j⟩.snd
    by_cases k : b = c
    --> k : b = c
    · subst k; /-> j : Fin (n ↑b)  ⊢ blk n … ⟨b, i⟩ ⟨b, j⟩ + ((if ⟨b, i⟩.fst = ⟨b, j⟩.fst then 0 else m ↑⟨b, i⟩.fst ↑⟨b, i⟩.snd ↑⟨b, j⟩.fst ↑⟨b, j⟩.snd) + if ⟨b, i⟩ = ⟨b, j⟩ then … else 0) = m ↑⟨b, i⟩.fst ↑⟨b, i⟩.snd ↑⟨b, j⟩.fst ↑⟨b, j⟩.snd -/ simp [blk, sum_range, Fin.val_inj]
    --> k : ¬b = c
    · simp [blk, k]
lemma sum_add_fin (a b : ℕ) (f : ℕ → ℝ) : ∑ i ∈ range (a + b), f i = ∑ i : Fin a ⊕ Fin b, f (Sum.elim (↑) (a + ↑·) i) := by
  rw [sum_range_add]; /-> ⊢ ∑ x ∈ range a, f x + ∑ x ∈ range b, f (a + x) = ∑ i, f (Sum.elim Fin.val (fun x => a + ↑x) i) -/ simp [sum_range]
lemma bf_factor (Q : α → α → ℝ) (X Y : α → β → ℝ) (P : β → β → ℝ) (x : α → ℝ) :
    bf (fun i j => Q i j + ∑ k, X i k * (2 * Y j k + ∑ l, P k l * X j l)) x x =
    bf Q x x + 2 * bf (fun k j => Y j k) (fun k => ∑ i, x i * X i k) x + bf P (fun k => ∑ i, x i * X i k) (fun k => ∑ i, x i * X i k) := by
  have : ∀ u v : α → ℝ, bf (fun i j => u i * v j) x x = (∑ i, x i * u i) * ∑ i, x i * v i := fun u v => by
    --> u v : α → ℝ  ⊢ bf (fun i j => u i * v j) x x = (∑ i, x i * u i) * ∑ i, x i * v i
    rw [sum_mul_sum]; /-> ⊢ bf (fun i j => u i * v j) x x = ∑ i, ∑ j, x i * u i * (x j * v j) -/ exact sc2 fun _ _ => by ring
  rw [bf_add, bf_sum, add_assoc]; congr 1; simp only [this]
  --> ⊢ ∑ x_1, (∑ i, x i * X i x_1) * ∑ i, x i * (2 * Y i x_1 + ∑ l, P x_1 l * X i l) = … + …
  rw [bf, bf, mul_sum, ← sum_add_distrib]; refine sc fun k => ?_
  --> k : β
  --> ⊢ (∑ i, x i * X i k) * ∑ i, x i * (2 * Y i k + ∑ l, P k l * X i l) = 2 * ∑ b, (∑ i, x i * X i k) * Y b k * x b + ∑ b, (∑ i, x i * X i k) * P k b * ∑ i, x i * X i b
  generalize ∑ i, x i * X i k = a
  --> a : ℝ
  --> ⊢ a * ∑ i, x i * (2 * Y i k + ∑ l, P k l * X i l) = 2 * ∑ b, a * Y b k * x b + ∑ b, a * P k b * ∑ i, x i * X i b
  simp only [mul_add, sum_add_distrib, mul_sum]; congr 1
  --> ⊢ ∑ i, a * (x i * (2 * Y i k)) = ∑ i, 2 * (a * Y i k * x i)
  · exact sc fun _ => by ring
  --> ⊢ ∑ x_1, ∑ i, a * (x x_1 * (P k i * X x_1 i)) = ∑ x_1, ∑ i, a * P k x_1 * (x i * X i x_1)
  · rw [sum_comm]; /-> ⊢ ∑ y, ∑ x_1, a * (x x_1 * (P k y * X x_1 y)) = ∑ x_1, ∑ i, a * P k x_1 * (x i * X i x_1) -/ exact sc2 fun _ _ => by ring
lemma schur {n : ℕ} (W R P : ℕ → ℕ → ℝ) (e : ∀ i j, P i j = ∑ k : Fin n, W i k * R k j)
    (h : Numerics.psd (n + n) fun i j => if i < n then (if j < n then W i j else -2 * P i (j - n)) else if j < n then 0 else R (i - n) (j - n)) (c : Fin n → ℝ) :
    ∃ x, bf (fun i j : Fin n => W i j) c c ≤ 2 * (x ⬝ᵥ c) - bf (fun i j : Fin n => R i j) x x := by
  let x := fun k : Fin n => ∑ i, c i * W i k
  have A := psd_map h (Sum.elim (fun i : Fin n => i.1) fun i : Fin n => n + i) (by rintro (i | i) <;> simp <;> omega) (Sum.elim c x)
  have B : x ⬝ᵥ c = bf (fun i j : Fin n => W i j) c c := by simp only [dotProduct, x, sum_mul]; /-> ⊢ ∑ x, ∑ i, c i * W ↑i ↑x * c x = bf (fun i j => W ↑i ↑j) c c -/ exact sum_comm
  have C : ∑ i, ∑ j : Fin n, c i * (2 * P i j) * x j = 2 * bf (fun i j : Fin n => R i j) (fun k : Fin n => ∑ i, c i * W i k) x := by
    simp only [bf, e, mul_sum, sum_mul]
    --> ⊢ ∑ x_1, ∑ x_2, ∑ i, c x_1 * (2 * (W ↑x_1 ↑i * R ↑i ↑x_2)) * x x_2 = ∑ x_1, ∑ x_2, ∑ i, 2 * (c i * W ↑i ↑x_1 * R ↑x_1 ↑x_2 * x x_2)
    rw [sum_comm, sc fun _ => sum_comm, sum_comm]; /-> ⊢ ∑ y, ∑ x_1, ∑ x_2, c x_2 * (2 * (W ↑x_2 ↑y * R ↑y ↑x_1)) * x x_1 = … -/ exact sc fun _ => sc2 fun _ _ => by ring
  change _ = 2 * bf _ x x at C
  --> C : ∑ i, ∑ j, c i * (2 * P ↑i ↑j) * x j = 2 * bf (fun i j => R ↑i ↑j) x x
  refine ⟨x, ?_⟩; simp [bf, sum_add_distrib] at A B C ⊢; /-> A : 0 ≤ ∑ x, ∑ a₁, c x * W ↑x ↑a₁ * c a₁ + -∑ x_1, ∑ x_2, c x_1 * (2 * P ↑x_1 ↑x_2) * x x_2 + ∑ x_1, ∑ x_2, x x_1 * R ↑x_1 ↑x_2 * x x_2;  B : x ⬝ᵥ c = ∑ x, ∑ x_1, c x * W ↑x ↑x_1 * c x_1;  C : ∑ i, ∑ j, c i * (2 * P ↑i ↑j) * x j = 2 * ∑ x_1, ∑ x_2, x x_1 * R ↑x_1 ↑x_2 * x x_2  ⊢ ∑ x, ∑ x_1, c x * W ↑x ↑x_1 * c x_1 ≤ 2 * x ⬝ᵥ c - ∑ x_1, ∑ x_2, x x_1 * R ↑x_1 ↑x_2 * x x_2 -/ linarith
end

section
variable {ι : Type} [Fintype ι] [DecidableEq ι]
def AL (K : ι × ι → ι × ι → ℝ) : ((Fin 5 → ι) → ℝ) →ₗ[ℝ] ((Fin 5 → ι) → ℝ) where
  toFun := act K
  map_add' x y := by ext t; /-> t : Fin 5 → ι  ⊢ act K (x + y) t = (act K x + act K y) t -/ simp [act, mul_add, sum_add_distrib]
  map_smul' c x := by ext t; /-> t : Fin 5 → ι  ⊢ act K (c • x) t = ((RingHom.id ℝ) c • act K x) t -/ simp [act, mul_sum, mul_left_comm]
def ATs (ι) : Submodule ℝ ((Fin 5 → ι) → ℝ) where
  carrier := {c | AT c}
  zero_mem' := fun _ _ _ _ => by simp
  add_mem' := fun a b i j s t => by simp [a i j s, b i j s, add_comm]
  smul_mem' := fun c x a i j s t => by simp [a i j s]
lemma AT_act {K : ι × ι → ι × ι → ℝ} (h : ∀ a b, K a b = K a.swap b.swap) {c} (k : AT c) : AT (act K c) := fun u v s t => by
  --> ⊢ act K c (t ∘ ⇑(Equiv.swap u v)) = -act K c t
  let F := fun (t : Fin 5 → ι) i j => ∑ b : ι × ι, K (t i, t j) b * c (update (update t i b.1) j b.2)
  have S : ∀ t i j, j < i → F t i j = F t j i := fun t i j l => Fintype.sum_equiv (Equiv.prodComm _ _) _ _ fun b => by
    --> i j : Fin 5;  l : j < i;  b : ι × ι
    --> ⊢ K (t i, t j) b * c (update (update t i b.1) j b.2) = K (t j, t i) ((Equiv.prodComm ι ι) b) * c (update (update t j ((Equiv.prodComm ι ι) b).1) i ((Equiv.prodComm ι ι) b).2)
    rw [h, update_comm l.ne']; /-> ⊢ K (t i, t j).swap b.swap * c (update (update t j b.2) i b.1) = … -/ rfl
  have E : ∀ t, act K c t = (∑ i, ∑ j, if i = j then 0 else F t i j) / 2 := fun t => by
    --> ⊢ act K c t = (∑ i, ∑ j, if i = j then 0 else F t i j) / 2
    change ∑ a ∈ PR, F t a.1 a.2 = _
    --> ⊢ ∑ a ∈ PR, F t a.1 a.2 = (∑ i, ∑ j, if i = j then 0 else F t i j) / 2
    simp +decide only [sum_PR, Fin.sum_univ_five, if_true, if_false]
    --> ⊢ F t 0 1 + F t 0 2 + F t 0 3 + F t 0 4 + F t 1 2 + F t 1 3 + F t 1 4 + F t 2 3 + F t 2 4 + F t 3 4 = (0 + F t 0 1 + F t 0 2 + F t 0 3 + F t 0 4 + (F t 1 0 + 0 + F t 1 2 + F t 1 3 + F t 1 4) + (F t 2 0 + F t 2 1 + 0 + F t 2 3 + F t 2 4) + (F t 3 0 + F t 3 1 + F t 3 2 + 0 + F t 3 4) + (F t 4 0 + F t 4 1 + F t 4 2 + F t 4 3 + 0)) / 2
    simp (disch := decide) only [S t 1 0, S t 2 0, S t 3 0, S t 4 0, S t 2 1, S t 3 1, S t 4 1, S t 3 2, S t 4 2, S t 4 3]; /-> ⊢ … = (… + (F t 0 1 + 0 + F t 1 2 + F t 1 3 + F t 1 4) + (F t 0 2 + F t 1 2 + 0 + F t 2 3 + F t 2 4) + (F t 0 3 + F t 1 3 + F t 2 3 + 0 + F t 3 4) + (F t 0 4 + F t 1 4 + F t 2 4 + F t 3 4 + 0)) / 2 -/ ring
  rw [E, E, ← neg_div]; congr 1; simp only [← sum_neg_distrib]
  --> ⊢ (∑ i, ∑ j, if i = j then 0 else F (t ∘ ⇑(Equiv.swap u v)) i j) = ∑ x, ∑ x_1, -if x = x_1 then 0 else F t x x_1
  refine Fintype.sum_equiv (Equiv.swap u v) _ _ fun i => Fintype.sum_equiv (Equiv.swap u v) _ _ fun j => ?_
  --> i j : Fin 5
  --> ⊢ (if i = j then 0 else F (t ∘ ⇑(Equiv.swap u v)) i j) = -if (Equiv.swap u v) i = (Equiv.swap u v) j then 0 else F t ((Equiv.swap u v) i) ((Equiv.swap u v) j)
  simp only [EmbeddingLike.apply_eq_iff_eq]; split_ifs
  --> h✝ : i = j  ⊢ 0 = -0
  · simp
  --> h✝ : ¬i = j  ⊢ F (t ∘ ⇑(Equiv.swap u v)) i j = -F t ((Equiv.swap u v) i) ((Equiv.swap u v) j)
  · simp only [F, ← sum_neg_distrib, ← mul_neg, ← k u v s, update_comp_equiv, Equiv.symm_apply_apply, comp_apply]
lemma AT.sw {c : (Fin 5 → ι) → ℝ} (h : AT c) (p q r s t : ι) : c ![q, p, r, s, t] = -c ![p, q, r, s, t] ∧
    c ![p, r, q, s, t] = -c ![p, q, r, s, t] ∧ c ![p, q, r, t, s] = -c ![p, q, r, s, t] := by
  refine ⟨.trans ?_ (h 0 1 (by decide) _), .trans ?_ (h 1 2 (by decide) _), .trans ?_ (h 3 4 (by decide) _)⟩ <;>
    (congr 1; ext k; fin_cases k <;> rfl)
def tupk (k : ℕ) (x y z r s : ι) : Fin 5 → ι := if k = 0 then ![r, s, x, y, z] else if k = 1 then ![x, y, r, s, z] else ![x, y, z, r, s]
def FF (K : ι × ι → ι × ι → ℝ) (v : (Fin 5 → ι) → ℝ) (k : ℕ) (x y z p q : ι) := ∑ b : ι × ι, K (p, q) b * v (tupk k x y z b.1 b.2)
lemma act_FF (K : ι × ι → ι × ι → ℝ) {v} (h : AT v) (a b c d e : ι) : act K v ![a, b, c, d, e] =
    FF K v 0 c d e a b - FF K v 0 b d e a c + FF K v 1 b c e a d - FF K v 1 b c d a e + FF K v 0 a d e b c - FF K v 1 a c e b d
      + FF K v 1 a c d b e + FF K v 1 a b e c d - FF K v 1 a b d c e + FF K v 2 a b c d e := by
  have u : ∀ (t : Fin 5 → ι) i r, v (update t i r) = v ![update t i r 0, update t i r 1, update t i r 2, update t i r 3, update t i r 4] := fun t i r => by
    --> t : Fin 5 → ι;  i : Fin 5;  r : ι
    --> ⊢ v (update t i r) = v ![update t i r 0, update t i r 1, update t i r 2, update t i r 3, update t i r 4]
    congr 1; ext k; /-> k : Fin 5  ⊢ update t i r k = ![update t i r 0, update t i r 1, update t i r 2, update t i r 3, update t i r 4] k -/ fin_cases k <;> rfl
  simp only [act, sum_PR, FF, ← sum_add_distrib, ← sum_sub_distrib]
  refine sc fun ⟨r, s⟩ => ?_
  --> x✝ : ι × ι;  r s : ι  ⊢ (long)
  simp only [u]; simp [tupk]
  rw [(h.sw r s b d e).2.1, (h.sw b r c s e).1, (h.sw b c r s e).2.1, (h.sw b r c d s).1, (h.sw b c r d s).2.1, (h.sw b c r s d).2.2,
    (h.sw r a s d e).1, (h.sw r s a d e).2.1, (h.sw a c r s e).2.1, (h.sw a c r d s).2.1, (h.sw a c r s d).2.2, (h.sw a b r s d).2.2]; ring
end
def Srt (M : ℕ) : Finset (Fin 5 → Fin M) := univ.filter fun t => (t 0 < t 1 ∧ t 1 < t 2) ∧ t 3 < t 4
lemma sum_srt {M} (f : (Fin 5 → Fin M) → ℝ) (s : ∀ i j, Same i j → ∀ t, f (t ∘ Equiv.swap i j) = f t)
    (z : ∀ i j, Same i j → ∀ t, t i = t j → f t = 0) : ∑ t, f t = 12 * ∑ t ∈ Srt M, f t := by
  have R : ∀ i j, Same i j → ∀ g : (Fin 5 → Fin M) → ℝ, ∑ t, g t * f t = ∑ t, g (t ∘ Equiv.swap i j) * f t := fun i j h g =>
    Fintype.sum_bijective (· ∘ Equiv.swap i j) (Involutive.bijective fun t => swsw t i j) _ _ fun t => by simp only [swsw, s i j h]
  let I := fun a b c : Fin M => if a < b ∧ b < c then (1:ℝ) else 0
  let J := fun a b : Fin M => if a < b then (1:ℝ) else 0
  let T := fun i j k : Fin 5 => ∑ t, I (t i) (t j) (t k) * J (t 3) (t 4) * f t
  have a1 : T 0 1 2 = T 1 0 2 := R 0 1 (by decide) _
  have a2 : T 0 1 2 = T 0 2 1 := R 1 2 (by decide) _
  have a3 : T 0 1 2 = T 2 1 0 := R 0 2 (by decide) _
  have a4 : T 1 0 2 = T 2 0 1 := R 1 2 (by decide) _
  have a5 : T 1 0 2 = T 1 2 0 := R 0 2 (by decide) _
  have a6 : ∑ t, J (t 3) (t 4) * f t = ∑ t, J (t 4) (t 3) * f t := R 3 4 (by decide) _
  have a7 : ∑ t, f t = ∑ t, J (t 3) (t 4) * f t + ∑ t, J (t 4) (t 3) * f t := by
    rw [← sum_add_distrib]; refine sc fun t => ?_
    --> t : Fin 5 → Fin M  ⊢ f t = J (t 3) (t 4) * f t + J (t 4) (t 3) * f t
    have := z 3 4 (by decide) t
    --> this : t 3 = t 4 → f t = 0
    simp only [J]; clear * - this; /-> ⊢ f t = (if t 3 < t 4 then 1 else 0) * f t + (if t 4 < t 3 then 1 else 0) * f t -/ grind
  have a8 : ∑ t, J (t 3) (t 4) * f t = T 0 1 2 + T 1 0 2 + T 0 2 1 + T 2 1 0 + T 2 0 1 + T 1 2 0 := by
    simp only [T, ← sum_add_distrib]; refine sc fun t => ?_
    --> t : Fin 5 → Fin M
    --> ⊢ J (t 3) (t 4) * f t = I (t 0) (t 1) (t 2) * J (t 3) (t 4) * f t + I (t 1) (t 0) (t 2) * J (t 3) (t 4) * f t + I (t 0) (t 2) (t 1) * J (t 3) (t 4) * f t + I (t 2) (t 1) (t 0) * J (t 3) (t 4) * f t + I (t 2) (t 0) (t 1) * J (t 3) (t 4) * f t + I (t 1) (t 2) (t 0) * J (t 3) (t 4) * f t
    by_cases h : f t = 0
    --> h : f t = 0
    · simp [h]
    --> h : ¬f t = 0
    have p := mt (z 0 1 (by decide) t) h; have q := mt (z 0 2 (by decide) t) h; have r := mt (z 1 2 (by decide) t) h
    --> p : ¬t 0 = t 1;  q : ¬t 0 = t 2;  r : ¬t 1 = t 2
    simp only [← add_mul]; congr 1; refine (one_mul _).symm.trans ?_; congr 1
    --> ⊢ 1 = I (t 0) (t 1) (t 2) + I (t 1) (t 0) (t 2) + I (t 0) (t 2) (t 1) + I (t 2) (t 1) (t 0) + I (t 2) (t 0) (t 1) + I (t 1) (t 2) (t 0)
    simp only [I]; clear * - p q r; /-> ⊢ 1 = (((((if t 0 < t 1 ∧ t 1 < t 2 then 1 else 0) + if t 1 < t 0 ∧ t 0 < t 2 then 1 else 0) + if t 0 < t 2 ∧ t 2 < t 1 then 1 else 0) + if t 2 < t 1 ∧ t 1 < t 0 then 1 else 0) + if t 2 < t 0 ∧ t 0 < t 1 then 1 else 0) + if t 1 < t 2 ∧ t 2 < t 0 then 1 else 0 -/ split_ifs <;> first | omega | norm_num
  have a9 : T 0 1 2 = ∑ t ∈ Srt M, f t := by
    rw [Srt, sum_filter]; refine sc fun t => ?_
    --> t : Fin 5 → Fin M
    --> ⊢ I (t 0) (t 1) (t 2) * J (t 3) (t 4) * f t = if (t 0 < t 1 ∧ t 1 < t 2) ∧ t 3 < t 4 then f t else 0
    simp only [I, J, ite_zero_mul_ite_zero]; /-> ⊢ (if (t 0 < t 1 ∧ t 1 < t 2) ∧ t 3 < t 4 then 1 * 1 else 0) * f t = … -/ simp
  linarith
lemma AT.zero {ι} {c : (Fin 5 → ι) → ℝ} (h : AT c) {i j} (s : Same i j) {t : Fin 5 → ι} (e : t i = t j) : c t = 0 := by
  have := h i j s t
  --> this : c (t ∘ ⇑(Equiv.swap i j)) = -c t
  rw [show t ∘ Equiv.swap i j = t from funext (Equiv.apply_swap_eq_self e)] at this; /-> this : c t = -c t -/ linarith
lemma dot_srt {M} {x y : (Fin 5 → Fin M) → ℝ} (a : AT x) (b : AT y) : x ⬝ᵥ y = 12 * ∑ t ∈ Srt M, x t * y t :=
  sum_srt _ (fun i j s t => by rw [a i j s, b i j s]; ring) fun i j s t e => by rw [a.zero s e, zero_mul]
lemma srt_nest (M) (g : ℕ → ℕ → ℕ → ℕ → ℕ → ℕ) : ∑ t ∈ Srt M, g (t 0) (t 1) (t 2) (t 3) (t 4) =
    ∑ c ∈ range M, ∑ b ∈ range c, ∑ a ∈ range b, ∑ e ∈ range M, ∑ d ∈ range e, g a b c d e := by
  simp only [sum_sigma']
  --> ⊢ … = ∑ x ∈ (range M).sigma fun a => (range a).sigma fun a => (range a).sigma fun a => (range M).sigma range, g x.snd.snd.fst x.snd.fst x.fst x.snd.snd.snd.snd x.snd.snd.snd.fst
  refine sum_bij (fun t _ => ⟨t 2, t 1, t 0, t 4, t 3⟩) ?_ ?_ ?_ fun _ _ => rfl
  --> ⊢ ∀ a ∈ Srt M, ⟨↑(a 2), ⟨↑(a 1), ⟨↑(a 0), ⟨↑(a 4), ↑(a 3)⟩⟩⟩⟩ ∈ …
  · simp +contextual [Srt]
  --> ⊢ ∀ a₁ ∈ Srt M, ∀ a₂ ∈ Srt M, ⟨↑(a₁ 2), ⟨↑(a₁ 1), ⟨↑(a₁ 0), ⟨↑(a₁ 4), ↑(a₁ 3)⟩⟩⟩⟩ = ⟨↑(a₂ 2), ⟨↑(a₂ 1), ⟨↑(a₂ 0), ⟨↑(a₂ 4), ↑(a₂ 3)⟩⟩⟩⟩ → a₁ = a₂
  · intro t _ u _ h; simp at h; ext k; /-> t : Fin 5 → Fin M;  ha₁✝ : t ∈ Srt M;  u : Fin 5 → Fin M;  ha₂✝ : u ∈ Srt M;  h : ↑(t 2) = ↑(u 2) ∧ ↑(t 1) = ↑(u 1) ∧ ↑(t 0) = ↑(u 0) ∧ ↑(t 4) = ↑(u 4) ∧ ↑(t 3) = ↑(u 3);  k : Fin 5  ⊢ ↑(t k) = ↑(u k) -/ fin_cases k <;> simp [h]
  --> ⊢ ∀ b ∈ …, ∃ a, ∃ (_ : a ∈ Srt M), ⟨↑(a 2), ⟨↑(a 1), ⟨↑(a 0), ⟨↑(a 4), ↑(a 3)⟩⟩⟩⟩ = b
  · rintro ⟨c, b, a, e, d⟩ h; simp at h
    --> c b a e d : ℕ;  h : c < M ∧ b < c ∧ a < b ∧ e < M ∧ d < e
    --> ⊢ ∃ a_1, ∃ (_ : a_1 ∈ Srt M), ⟨↑(a_1 2), ⟨↑(a_1 1), ⟨↑(a_1 0), ⟨↑(a_1 4), ↑(a_1 3)⟩⟩⟩⟩ = ⟨c, ⟨b, ⟨a, ⟨e, d⟩⟩⟩⟩
    exact ⟨![⟨a, by omega⟩, ⟨b, by omega⟩, ⟨c, by omega⟩, ⟨d, by omega⟩, ⟨e, by omega⟩], by simp [Srt, h], rfl⟩
end Pf
end
noncomputable section
namespace Pf
open MeasureTheory Real SchwartzMap Function Finset Numerics

lemma ngn_eq : ngn = ng := rfl
lemma kgn_eq : kgn = kg := rfl
lemma kcn_eq {s} (h : 0 < s) (d) : kcn s d = kc s d := kc_eq h d
lemma gs_pos (j) : 0 < gs j := exp_pos _
lemma ga_nn (j) : 0 ≤ ga j := (one_div_pos.2 (gs_pos j)).le
lemma pS_pos (i j) : 0 < pS i j := ps_pos (gs_pos i) (gs_pos j)
def G (j : ℕ) : S3 := N (gs j) (vec (gc j))
lemma G_ap (j x) : G j x = gh j * exp (-ga j * ‖x - vec (gc j)‖ ^ 2) := (N_ap (gs_pos j) _ _).trans (ng_eq _ _)
lemma ip_G (i j) : ip (G i) (G j) = ov i j := by rw [G, G, ip_N (gs_pos _) (gs_pos _), vec_d]; /-> ⊢ ng (gs i + gs j) (∑ k ∈ range 3, (gc i k - gc j k) ^ 2) = ov i j -/ rfl
lemma Tk_G (i j) : Tk (G i) (G j) = kin i j := by rw [G, G, Tk_N (gs_pos _) (gs_pos _), vec_d]; /-> ⊢ tg (gs i + gs j) (∑ k ∈ range 3, (gc i k - gc j k) ^ 2) = kin i j -/ rfl
lemma Mu_G (i j) : Mu (G i) (G j) = ov i j • N (pS i j) (vec (pC i j)) := by rw [G, G, Mu_N (gs_pos _) (gs_pos _), vec_d, vec_pc]; /-> ⊢ ng (gs i + gs j) (∑ k ∈ range 3, (gc i k - gc j k) ^ 2) • N (ps (gs i) (gs j)) (vec fun k => (gs j * gc i k + gs i * gc j k) / (gs i + gs j)) = ov i j • N (pS i j) (vec (pC i j)) -/ rfl
lemma RN_eq (A : Fin 3) : RN A = vec (rn A) := by fin_cases A <;> rfl
lemma ZN_eq (A : Fin 3) : ZN A = zn A := by fin_cases A <;> rfl
lemma Vn_G (A i j) : Vn (vec (rn A)) (G i) (G j) = vn A i j := by
  rw [G, G, Vn_N (gs_pos _) (gs_pos _), vec_pc, vec_d, vec_d, vn, kcn_eq (pS_pos _ _)]; /-> ⊢ ng (gs i + gs j) (∑ k ∈ range 3, (gc i k - gc j k) ^ 2) * kc (ps (gs i) (gs j)) (∑ k ∈ range 3, ((gs j * gc i k + gs i * gc j k) / (gs i + gs j) - rn A k) ^ 2) = ov i j * kc (pS i j) (∑ k ∈ range 3, (pC i j k - rn A k) ^ 2) -/ rfl
lemma h0_eq (f g) : h0 f g = Tk f g - ∑ A ∈ range 3, zn A * Vn (vec (rn A)) f g := by simp only [h0_ap, sum_range, RN_eq, ZN_eq]
lemma EN_eq : nuclearRepulsion nuclei = EN := by
  rw [show nuclei = [(4, vec (rn 0)), (1, vec (rn 1)), (1, vec (rn 2))] from rfl]
  --> ⊢ nuclearRepulsion [(4, vec (rn 0)), (1, vec (rn 1)), (1, vec (rn 2))] = EN
  simp only [EN, rd, ← vec_d, sqrt_sq (norm_nonneg _)]; /-> ⊢ … = 4 / ‖vec (rn 0) - vec (rn 1)‖ + 4 / ‖vec (rn 0) - vec (rn 2)‖ + 1 / ‖vec (rn 1) - vec (rn 2)‖ -/ simp [nuclearRepulsion]
def Yr (m A : ℕ) (r : ℝ) := cu0 m A + ∑ j ∈ range NU, cA m A j * gh (oU + j) * exp (-ga (oU + j) * r ^ 2)
lemma rad_le {r} (h : 0 < r) : ∃ i < NR + 2, ∃ k > 0, ∀ m A t a c, 0 ≤ t → rad m A t a c i ≤ k * (t * (r ^ 2)⁻¹ + a * r⁻¹ + c * Yr m A r) := by
  have P : ∀ i, 0 < rg i := fun i => exp_pos _
  have Y : ∀ m A c, c * Yr m A r = c * cu0 m A + ∑ j ∈ range NU, c * cA m A j * gh (oU + j) * exp (-ga (oU + j) * r ^ 2) := fun m A c => by
    --> m A : ℕ;  c : ℝ
    --> ⊢ c * Yr m A r = c * cu0 m A + ∑ j ∈ range NU, c * cA m A j * gh (oU + j) * rexp (-ga (oU + j) * r ^ 2)
    simp only [Yr, mul_add, mul_sum, mul_assoc]
  have T : ∀ m A c x, 0 ≤ x → x ≤ r → radt m A c x ≤ c * Yr m A r := fun m A c x p q => by
    --> m A : ℕ;  c x : ℝ;  p : 0 ≤ x;  q : x ≤ r  ⊢ radt m A c x ≤ c * Yr m A r
    rw [Y, radt]; /-> ⊢ c * cu0 m A - ∑ j ∈ range NU, |c * cA m A j * gh (oU + j)| * rexp (-ga (oU + j) * x ^ 2) ≤ c * cu0 m A + ∑ j ∈ range NU, c * cA m A j * gh (oU + j) * rexp (-ga (oU + j) * r ^ 2) -/ linarith [gtail p q NU (fun j => c * cA m A j * gh (oU + j)) (fun j => ga (oU + j)) fun _ _ => ga_nn _]
  rcases le_or_gt r (rg 0) with u | u
  --> u : r ≤ rg 0
  · refine ⟨NR + 1, by omega, r, h, fun m A t a c p => ?_⟩
    --> m A : ℕ;  t a c : ℝ;  p : 0 ≤ t
    --> ⊢ rad m A t a c (NR + 1) ≤ r * (t * (r ^ 2)⁻¹ + a * r⁻¹ + c * Yr m A r)
    rw [rad, if_neg (by omega), if_neg (by omega), show r * (t * (r ^ 2)⁻¹ + a * r⁻¹ + c * Yr m A r) = t / r + a + r * (c * Yr m A r) by field_simp]
    --> ⊢ t / rg 0 + a - rg 0 * |radt m A c 0| ≤ t / r + a + r * (c * Yr m A r)
    have := (neg_abs_le _).trans (T m A c 0 le_rfl h.le)
    --> this : -|radt m A c 0| ≤ c * Yr m A r
    nlinarith [div_le_div_of_nonneg_left p h u, abs_nonneg (radt m A c 0)]
  --> u : rg 0 < r
  rcases le_or_gt (rg NR) r with v | v
  --> v : rg NR ≤ r
  · refine ⟨NR, by omega, 1, one_pos, fun m A t a c p => ?_⟩
    --> m A : ℕ;  t a c : ℝ;  p : 0 ≤ t  ⊢ rad m A t a c NR ≤ 1 * (t * (r ^ 2)⁻¹ + a * r⁻¹ + c * Yr m A r)
    rw [rad, if_neg (by omega), if_pos rfl, ← div_eq_mul_inv a]
    --> ⊢ radt m A c (rg NR) - |a| / rg NR ≤ 1 * (t * (r ^ 2)⁻¹ + a / r + c * Yr m A r)
    have := div_le_div_of_nonneg_right (neg_abs_le a) h.le
    --> this : -|a| / r ≤ a / r
    rw [neg_div] at this
    --> this : -(|a| / r) ≤ a / r
    linarith [T m A c _ (P _).le v, div_le_div_of_nonneg_left (abs_nonneg a) (P _) v, show 0 ≤ t * (r ^ 2)⁻¹ by positivity]
  --> v : r < rg NR
  obtain ⟨i, l, x, y⟩ := cover rg (Nat.pos_of_ne_zero fun z => by rw [z] at v; linarith) u.le v.le
  --> i : ℕ;  l : i < NR;  x : rg i ≤ r;  y : r ≤ rg (i + 1)
  obtain ⟨s, s0, s1, e⟩ := conv x y
  --> s : ℝ;  s0 : 0 ≤ s;  s1 : 0 ≤ 1 - s;  e : r = (1 - s) * rg i + s * rg (i + 1)
  refine ⟨i, by omega, 1, one_pos, fun m A t a c p => ?_⟩
  --> m A : ℕ;  t a c : ℝ;  p : 0 ≤ t  ⊢ rad m A t a c i ≤ 1 * (t * (r ^ 2)⁻¹ + a * r⁻¹ + c * Yr m A r)
  rw [rad, if_pos l, radm, Y]
  --> ⊢ t / rg (i + 1) ^ 2 + c * cu0 m A + min (rad0 m A t a c ((rg i + rg (i + 1)) / 2) (rg i)) (rad0 m A t a c ((rg i + rg (i + 1)) / 2) (rg (i + 1))) ≤ 1 * (t * (r ^ 2)⁻¹ + a * r⁻¹ + (c * cu0 m A + ∑ j ∈ range NU, c * cA m A j * gh (oU + j) * rexp (-ga (oU + j) * r ^ 2)))
  have I := inv_conv s0 s1 e (P _) (P _) h (half_pos (add_pos (P i) (P (i + 1))))
  --> I : (1 - s) * (2 / ((rg i + rg (i + 1)) / 2) - rg i / ((rg i + rg (i + 1)) / 2) ^ 2) + s * (2 / ((rg i + rg (i + 1)) / 2) - rg (i + 1) / ((rg i + rg (i + 1)) / 2) ^ 2) ≤ r⁻¹ ∧ r⁻¹ ≤ (1 - s) * (1 / rg i) + s * (1 / rg (i + 1))
  have a1 := min_conv s0 s1 I.1 I.2 a
  --> a1 : (1 - s) * min (a * (2 / ((rg i + rg (i + 1)) / 2) - rg i / ((rg i + rg (i + 1)) / 2) ^ 2)) (a * (1 / rg i)) + s * min (a * (2 / ((rg i + rg (i + 1)) / 2) - rg (i + 1) / ((rg i + rg (i + 1)) / 2) ^ 2)) (a * (1 / rg (i + 1))) ≤ a * r⁻¹
  have a2 := gsum_le s0 s1 e ((rg i + rg (i + 1)) / 2) NU (fun j => c * cA m A j * gh (oU + j)) (fun j => ga (oU + j)) fun _ _ => ga_nn _
  --> a2 : (1 - s) * ∑ j ∈ range NU, gtl (c * cA m A j * gh (oU + j)) (ga (oU + j)) ((rg i + rg (i + 1)) / 2) (rg i) + s * ∑ j ∈ range NU, gtl (c * cA m A j * gh (oU + j)) (ga (oU + j)) ((rg i + rg (i + 1)) / 2) (rg (i + 1)) ≤ ∑ j ∈ range NU, c * cA m A j * gh (oU + j) * rexp (-ga (oU + j) * r ^ 2)
  have a3 : t / rg (i + 1) ^ 2 ≤ t * (r ^ 2)⁻¹ := by rw [← div_eq_mul_inv]; /-> ⊢ t / rg (i + 1) ^ 2 ≤ t / r ^ 2 -/ gcongr
  grw [min_le_conv s0 s1]
  --> ⊢ t / rg (i + 1) ^ 2 + c * cu0 m A + ((1 - s) * rad0 m A t a c ((rg i + rg (i + 1)) / 2) (rg i) + s * rad0 m A t a c ((rg i + rg (i + 1)) / 2) (rg (i + 1))) ≤ …
  simp only [rad0, show ∀ c a m x, tl0 c a m x = gtl c a m x from fun c a m x => ite_eq_right_iff.2 fun h => by simp [h, gtl, tl]]; linarith
def UA (m A : ℕ) : S3 := ∑ j ∈ range NU, cA m A j • G (oU + j)
lemma UA_ap {A} (h : A < 3) (m x) : cu0 m A + UA m A x = Yr m A ‖x - vec (rn A)‖ := by
  simp only [UA, Yr, ssum, ssmul, G_ap]; congr 1; refine sum_congr rfl fun j _ => ?_
  --> j : ℕ;  x✝ : j ∈ range NU
  --> ⊢ cA m A j * (gh (oU + j) * rexp (-ga (oU + j) * ‖x - vec (gc (oU + j))‖ ^ 2)) = cA m A j * gh (oU + j) * rexp (-ga (oU + j) * ‖x - vec (rn A)‖ ^ 2)
  unfold cA; split_ifs with k
  --> k : gn (oU + j) = A  ⊢ cu m j * … = cu m j * gh (oU + j) * …
  · rw [show gc (oU + j) = rn A by ext; simp [gc, k, h]]; /-> ⊢ cu m j * (gh (oU + j) * …) = cu m j * gh (oU + j) * rexp (-ga (oU + j) * ‖x - vec (rn A)‖ ^ 2) -/ ring
  --> k : ¬gn (oU + j) = A  ⊢ 0 * … = 0 * gh (oU + j) * …
  · simp
def Us : S3 := ∑ j ∈ range 3, (5 * wc j) • G (oU + j)
def UT (m : ℕ) : S3 := ∑ j ∈ range NU, tu m j • G (oU + j)
def om (r : ℝ) := r + (o0 + ∑ k ∈ range nO, oc k * exp (-og k * r ^ 2))
def ww (r : ℝ) := ∑ k ∈ range 3, wc k * ng (ws k) (r ^ 2) - w0
lemma Mu_comm (f g) : Mu f g = Mu g f := by ext; /-> x✝ : Space  ⊢ ((Mu f) g) x✝ = ((Mu g) f) x✝ -/ exact mul_comm _ _
def Ug (m : ℕ) (f : S3) := ip (Mu f (UT m))
def Sform (s : ℕ) : LinearMap.BilinForm ℝ S3 := ∑ k ∈ range (nI + nA s), Sc s k • GF (St s k) (Su s k)
lemma Sform_comm (s f g) : Sform s f g = Sform s g f := by
  have : ∀ t u, GF t u f g = GF t u g f := fun t u => (hGF ..).eq (hGF ..) fun k => by unfold dens; /-> t u : ℝ;  k : Space  ⊢ mu t u k * (((hat k) f).re * ((hat k) g).re + ((hat k) f).im * ((hat k) g).im) = mu t u k * (((hat k) g).re * ((hat k) f).re + ((hat k) g).im * ((hat k) f).im) -/ ring
  simp [Sform, this]
def GT (j : ℕ) : S3 := (200000000000 : ℝ) • (G j - N (gs j + 1 / 100000000000) (vec (gc j)))
def Gf (f : ℕ) := G (oU + (oF + f))
def B1 (m : ℕ) : S3 := ∑ a ∈ range (l1 m), cw m a • N (cs m a) (vec (cc m a))
lemma cs_pos (m a) : 0 < cs m a := by
  have := gs_pos m
  --> this : 0 < gs m
  unfold cs; /-> ⊢ 0 < if m < nP then if a < 2 then gs m + ↑a / 100000000000 else pS (oU + (a - 2)) m else if m < 2 * nP then gs (m - nP) else gs (m - 2 * nP) -/ split_ifs <;> first | exact gs_pos _ | exact pS_pos _ _ | positivity
lemma B1_2 (j) : B1 (2 * nP + j) = G j := by
  have : ¬2 * nP + j < nP := by omega
  simp [B1, l1, cw, cs, vec, cc, this, G]
lemma B1_1 {j} (h : j < nP) : B1 (nP + j) = Ao (G j) := by
  have : nP + j < 2 * nP := by omega
  rw [Ao_eq, G, Sh_N (gs_pos _), Sh_N (gs_pos _)]
  --> ⊢ B1 (nP + j) = (1 / 2) • (N (gs j) (vec (gc j) + sv) + N (gs j) (vec (gc j) + -sv))
  simp [B1, l1, cw, cs, this, sum_range_succ]
  --> ⊢ 2⁻¹ • N (gs j) (vec (cc (nP + j) 0)) + 2⁻¹ • N (gs j) (vec (cc (nP + j) 1)) = 2⁻¹ • N (gs j) (vec (gc j) + sv) + 2⁻¹ • N (gs j) (vec (gc j) + -sv)
  congr 3 <;> ext k <;> fin_cases k <;> norm_num [vec, cc, this, sv]
lemma B1_0 {j} (h : j < nP) : B1 j = GT j - Mu (UT 1) (G j) := by
  rw [B1, l1, if_pos h, sum_range_add, sub_eq_add_neg]; congr 1
  --> ⊢ ∑ x ∈ range 2, cw j x • N (cs j x) (vec (cc j x)) = GT j
  · norm_num [sum_range_succ, cw, cs, vec, cc, h, GT, G]; /-> ⊢ 200000000000 • N (gs j) !₂[gc j 0, gc j 1, gc j 2] + -(200000000000 • N (gs j + 1 / 100000000000) !₂[gc j 0, gc j 1, gc j 2]) = 200000000000 • (N (gs j) !₂[gc j 0, gc j 1, gc j 2] - N (gs j + 1 / 100000000000) !₂[gc j 0, gc j 1, gc j 2]) -/ module
  --> ⊢ ∑ x ∈ range NU, cw j (2 + x) • N (cs j (2 + x)) (vec (cc j (2 + x))) = -(Mu (UT 1)) (G j)
  · rw [Mu_comm, UT, map_sum, ← sum_neg_distrib]; refine sum_congr rfl fun a _ => ?_
    --> a : ℕ;  x✝ : a ∈ range NU
    --> ⊢ cw j (2 + a) • N (cs j (2 + a)) (vec (cc j (2 + a))) = -(Mu (G j)) (tu 1 a • G (oU + a))
    rw [map_smul, Mu_comm, Mu_G, smul_smul]; /-> ⊢ … = -((tu 1 a * ov (oU + a) j) • N (pS (oU + a) j) (vec (pC (oU + a) j))) -/ simp [cw, cs, vec, cc, h, show ¬2 + a ≤ 1 by omega]
lemma O1_eq (m j) : O1 m j = ip (B1 m) (G j) := by simp [O1, B1, G, ip_N (cs_pos _ _) (gs_pos _), vec_d, ngn_eq]
lemma C_eq {p} (h : p < M) (i) : C p i = (Cd p i - ∑ q ∈ range p, (∑ j ∈ range n, C q j * SC p j) * C q i) /
    √(∑ j ∈ range n, Cd p j * SC p j - ∑ q ∈ range p, (∑ j ∈ range n, C q j * SC p j) ^ 2) := by
  have : ∀ q, ∑ j ∈ range n, C q j * SC p j = ∑ l ∈ range M, CB q l * SM p l := fun q => by
    --> q : ℕ  ⊢ ∑ j ∈ range n, C q j * SC p j = ∑ l ∈ range M, CB q l * SM p l
    simp only [C, SM, sum_mul, mul_sum, mul_assoc]; /-> ⊢ ∑ j ∈ range n, ∑ x ∈ range M, CB q x * (Cd x j * SC p j) = ∑ l ∈ range M, ∑ i ∈ range n, CB q l * (Cd l i * SC p i) -/ exact sum_comm
  simp only [this]
  --> ⊢ C p i = (Cd p i - ∑ x ∈ range p, (∑ l ∈ range M, CB x l * SM p l) * C x i) / √(∑ j ∈ range n, Cd p j * SC p j - ∑ x ∈ range p, (∑ l ∈ range M, CB x l * SM p l) ^ 2)
  rw [C, sum_congr rfl fun k _ => by rw [CB]]
  --> ⊢ ∑ k ∈ range M, ((if k = p then 1 else 0) - ∑ q ∈ range p, (∑ l ∈ range M, CB q l * SM p l) * CB q k) / √(SM p p - ∑ q ∈ range p, (∑ l ∈ range M, CB q l * SM p l) ^ 2) * Cd k i = …
  simp only [div_mul_eq_mul_div, ← sum_div]; refine congrArg₂ _ ?_ rfl
  --> ⊢ ∑ i_1 ∈ range M, ((if i_1 = p then 1 else 0) - ∑ q ∈ range p, (∑ l ∈ range M, CB q l * SM p l) * CB q i_1) * Cd i_1 i = Cd p i - …
  simp only [sub_mul, sum_sub_distrib, sum_mul (range p)]; refine congrArg₂ _ (by simp [h]) ?_
  --> ⊢ ∑ x ∈ range M, ∑ i_1 ∈ range p, (∑ l ∈ range M, CB i_1 l * SM p l) * CB i_1 x * Cd x i = …
  rw [sum_comm]; /-> ⊢ ∑ y ∈ range p, ∑ x ∈ range M, (∑ l ∈ range M, CB y l * SM p l) * CB y x * Cd x i = … -/ simp only [C, mul_assoc, ← mul_sum]
def phi (p : ℕ) : S3 := ∑ i ∈ range n, C p i • G i
def Pb : S3 →ₗ[ℝ] S3 := ∑ f ∈ range NF, be f • (ip (Gf f)).smulRight (Gf f)
lemma Pb_ap (u) : Pb u = ∑ f ∈ range NF, (be f * ip (Gf f) u) • Gf f := by simp [Pb, smul_smul]
lemma Pb_ip (u v) : ip (Pb u) v = ∑ f ∈ range NF, be f * ip (Gf f) u * ip (Gf f) v := by simp [Pb_ap]
def Fw (s : ℕ) : LinearMap.BilinForm ℝ S3 := (1 - 10000 : ℝ) • Tk - ∑ A ∈ range 3, zn A • ((1 + lal A) • Vn (vec (rn A)) + ltw A • Tk)
  + ip ∘ₗ (lam s • Ao + (kap s - tu0 0) • LinearMap.id - Mu (UT 0) + Pb)
def Rw (s : ℕ) : S3 →ₗ[ℝ] S3 := lam s • Ao + k1 s • LinearMap.id - Mu (UT 1) + Pb

variable (H : Facts)
include H
lemma UT_eq (m) : UT m = ∑ A ∈ range 3, zn A • UA m A - Us := by
  simp only [UT, tu, sub_smul, sum_sub_distrib, sum_smul, UA, smul_sum, smul_smul, ite_smul, zero_smul, ← sum_filter]
  --> ⊢ ∑ x ∈ range NU, ∑ i ∈ range 3, (zn i * cA m i x) • G (oU + x) - ∑ a ∈ range NU with a < 3, (5 * wc a) • G (oU + a) = ∑ A ∈ range 3, ∑ x ∈ range NU, (zn A * cA m A x) • G (oU + x) - Us
  rw [sum_comm, Us]; congr 2; have := (f1 H).1; ext; simp; /-> this : 3 ≤ NU  ⊢ a✝ < 3 → a✝ < NU -/ omega
lemma lad {A} (h : A < 3) (w e : S3) : Vn (vec (rn A)) (w + e) (w + e) ≤ (1 + lal A) * Vn (vec (rn A)) w w + ltw A * Tk w w + cu0 0 A * ip w w + ip (Mu (UA 0 A) w) w
    + 2 * (cu0 1 A * ip w e + ip (Mu (UA 1 A) w) e) + lte A * Tk e e + cu0 2 A * ip e e + ip (Mu (UA 2 A) e) e := by
  obtain ⟨a, b, c⟩ := f0 H A h
  --> a : 0 ≤ ltw A;  b : 0 ≤ lte A
  --> c : ∀ i < NR + 2, 0 < radc (rad 0 A (ltw A / 8) (lal A) 1 i) (rad 2 A (lte A / 8) (-1) 1 i) (rad 1 A 0 1 (-1) i) (rad 1 A 0 (-1) 1 i)
  refine ladder _ _ _ _ _ _ _ _ _ _ a b (fun x hx => ?_) w e
  --> x : Space;  hx : 0 < ‖x - vec (rn A)‖
  --> ⊢ ∀ (w e : ℝ), 2 * (‖x - vec (rn A)‖⁻¹ - (cu0 1 A + (UA 1 A) x)) * w * e ≤ (ltw A / 8 * (‖x - vec (rn A)‖ ^ 2)⁻¹ + lal A * ‖x - vec (rn A)‖⁻¹ + (cu0 0 A + (UA 0 A) x)) * w ^ 2 + (lte A / 8 * (‖x - vec (rn A)‖ ^ 2)⁻¹ - ‖x - vec (rn A)‖⁻¹ + (cu0 2 A + (UA 2 A) x)) * e ^ 2
  obtain ⟨i, l, k, p, q⟩ := rad_le hx
  --> i : ℕ;  l : i < NR + 2;  k : ℝ;  p : k > 0
  --> q : ∀ (m A_1 : ℕ) (t a c : ℝ), 0 ≤ t → rad m A_1 t a c i ≤ k * (t * (‖x - vec (rn A)‖ ^ 2)⁻¹ + a * ‖x - vec (rn A)‖⁻¹ + c * Yr m A_1 ‖x - vec (rn A)‖)
  simp only [UA_ap h]
  --> ⊢ ∀ (w e : ℝ), 2 * (‖x - vec (rn A)‖⁻¹ - Yr 1 A ‖x - vec (rn A)‖) * w * e ≤ (… + Yr 0 A ‖x - vec (rn A)‖) * w ^ 2 + (… + Yr 2 A ‖x - vec (rn A)‖) * e ^ 2
  exact quad_le p (c i l) ((q _ _ _ _ _ (by positivity)).trans_eq (by ring)) ((q _ _ _ _ _ (by positivity)).trans_eq (by ring))
    ((q _ _ _ _ _ le_rfl).trans_eq (by ring)) ((q _ _ _ _ _ le_rfl).trans_eq (by ring))
omit H in
lemma ww_eq (r) : ww r = -(w0 + ∑ k ∈ range 3, wa k * exp (-(1 / ws k) * r ^ 2)) := by
  simp only [ww, ng_eq _ (r ^ 2), wa, ngn_eq, sum_range_succ, sum_range_zero]; /-> ⊢ 0 + wc 0 * (ng (ws 0) 0 * rexp (-(1 / ws 0) * r ^ 2)) + wc 1 * (ng (ws 1) 0 * rexp (-(1 / ws 1) * r ^ 2)) + wc 2 * (ng (ws 2) 0 * rexp (-(1 / ws 2) * r ^ 2)) - w0 = -(w0 + (0 + -wc 0 * ng (ws 0) 0 * rexp (-(1 / ws 0) * r ^ 2) + -wc 1 * ng (ws 1) 0 * rexp (-(1 / ws 1) * r ^ 2) + -wc 2 * ng (ws 2) 0 * rexp (-(1 / ws 2) * r ^ 2))) -/ ring
lemma ww_bm : BM ww := by
  have : ∀ k < 3, BM fun r : ℝ => wa k * exp (-(1 / ws k) * r ^ 2) := fun k h => (BM.const _).mul ⟨by fun_prop, 1, fun r => by
    --> k : ℕ;  h : k < 3;  r : ℝ  ⊢ ‖(fun r => rexp (-(1 / ws k) * r ^ 2)) r‖ ≤ 1
    have := ((f1 H).2 k h).1
    --> this : 0 < ws k
    simp; /-> ⊢ 0 ≤ (ws k)⁻¹ * r ^ 2 -/ positivity⟩
  simpa [funext ww_eq, sum_range_succ] using (BM.const 0).sub ((BM.const w0).add (((this 0 (by simp)).add (this 1 (by simp))).add (this 2 (by simp))))
lemma om_ok (r : ℝ) (h : 0 < r) : 0 < om r ∧ 1 ≤ om r * (r⁻¹ - ww r) := by
  obtain ⟨a, b, c, d, e⟩ := f2 H
  --> a : orr 0 = 0;  b : 0 ≤ orr NO;  c : ∀ i < NO, 0 < omc (orr i) (orr (i + 1))
  --> d : ∑ k ∈ range nO, |oc k| * rexp (-og k * orr NO ^ 2) ≤ o0
  --> e : ∑ k ∈ range 3, |wa k| * rexp (-(1 / ws k) * orr NO ^ 2) ≤ w0
  have W : ∀ k < 3, 0 ≤ 1 / ws k := fun k h => (one_div_pos.2 ((f1 H).2 k h).1).le
  have O : ∀ k < nO, 0 ≤ og k := fun _ _ => abs_nonneg _
  suffices ∃ o w, 0 < o ∧ r ≤ o * w ∧ o ≤ om r ∧ w ≤ 1 - r * ww r by
    --> this : ∃ o w, 0 < o ∧ r ≤ o * w ∧ o ≤ om r ∧ w ≤ 1 - r * ww r
    obtain ⟨o, w, p, q, s, t⟩ := this
    --> o w : ℝ;  p : 0 < o;  q : r ≤ o * w;  s : o ≤ om r;  t : w ≤ 1 - r * ww r
    have z : 0 < w := (mul_pos_iff_of_pos_left p).1 (h.trans_le q)
    refine ⟨p.trans_le s, le_of_mul_le_mul_left ?_ h⟩
    --> ⊢ r * 1 ≤ r * (om r * (r⁻¹ - ww r))
    rw [mul_one]; /-> ⊢ r ≤ r * (om r * (r⁻¹ - ww r)) -/ exact (q.trans (mul_le_mul s t z.le (p.le.trans s))).trans_eq (by field_simp)
  rw [ww_eq, om]
  --> ⊢ ∃ o w, 0 < o ∧ r ≤ o * w ∧ o ≤ r + (o0 + ∑ k ∈ range nO, oc k * rexp (-og k * r ^ 2)) ∧ w ≤ 1 - r * -(w0 + ∑ k ∈ range 3, wa k * rexp (-(1 / ws k) * r ^ 2))
  rcases le_or_gt (orr NO) r with v | v
  --> v : orr NO ≤ r
  · exact ⟨r, 1, h, by simp, by linarith [gtail b v nO oc og O], by nlinarith [gtail b v 3 wa _ W]⟩
  --> v : r < orr NO
  obtain ⟨i, l, x, y⟩ := cover orr (Nat.pos_of_ne_zero fun z => by rw [z] at v; linarith) (a.le.trans h.le) v.le
  --> i : ℕ;  l : i < NO;  x : orr i ≤ r;  y : r ≤ orr (i + 1)
  obtain ⟨s, s0, s1, e⟩ := conv x y
  --> s : ℝ;  s0 : 0 ≤ s;  s1 : 0 ≤ 1 - s;  e : r = (1 - s) * orr i + s * orr (i + 1)
  obtain ⟨p, q⟩ := lt_min_iff.1 (c i l)
  --> p : 0 < orr i + (o0 + min (ol0 ((orr i + orr (i + 1)) / 2) (orr i)) (ol0 ((orr i + orr (i + 1)) / 2) (orr (i + 1))))
  --> q : 0 < (orr i + (o0 + min (ol0 ((orr i + orr (i + 1)) / 2) (orr i)) (ol0 ((orr i + orr (i + 1)) / 2) (orr (i + 1))))) * (1 + min (orr i * (w0 + min (wl0 ((orr i + orr (i + 1)) / 2) (orr i)) (wl0 ((orr i + orr (i + 1)) / 2) (orr (i + 1))))) (orr (i + 1) * (w0 + min (wl0 ((orr i + orr (i + 1)) / 2) (orr i)) (wl0 ((orr i + orr (i + 1)) / 2) (orr (i + 1)))))) - orr (i + 1)
  refine ⟨_, _, p, y.trans (sub_pos.1 q).le, add_le_add x (add_le_add le_rfl ((min_le_conv s0 s1 _ _).trans (gsum_le s0 s1 e _ nO oc og O))), ?_⟩
  --> ⊢ 1 + min (orr i * (w0 + min (wl0 ((orr i + orr (i + 1)) / 2) (orr i)) (wl0 ((orr i + orr (i + 1)) / 2) (orr (i + 1))))) (orr (i + 1) * (w0 + min (wl0 ((orr i + orr (i + 1)) / 2) (orr i)) (wl0 ((orr i + orr (i + 1)) / 2) (orr (i + 1))))) ≤ …
  have : ∀ w z : ℝ, w ≤ z → 1 + min (orr i * w) (orr (i + 1) * w) ≤ 1 - r * -z := fun w z k => by
    --> w z : ℝ;  k : w ≤ z  ⊢ 1 + min (orr i * w) (orr (i + 1) * w) ≤ 1 - r * -z
    have := mul_le_mul_of_nonneg_left k h.le
    --> this : r * w ≤ r * z
    rcases le_total 0 w with u | u
    --> u : 0 ≤ w
    · grw [min_le_left]; /-> ⊢ 1 + orr i * w ≤ 1 - r * -z -/ linarith [mul_le_mul_of_nonneg_right x u]
    --> u : w ≤ 0
    · grw [min_le_right]; /-> ⊢ 1 + orr (i + 1) * w ≤ 1 - r * -z -/ linarith [mul_le_mul_of_nonpos_right y u]
  exact this _ _ (add_le_add le_rfl ((min_le_conv s0 s1 _ _).trans (gsum_le s0 s1 e _ 3 wa _ W)))
lemma axis (k : ℕ) (l : k < 3) (x : ℝ) (hx : k = 2 → 0 ≤ x) : ∃ b < nb k, ∀ y < nb 1, ∀ z < nb 2, sel k y z = b → ∃ i < bm k y z, ∃ t : ℝ, 0 ≤ t ∧ 0 ≤ 1 - t ∧ ∀ j < NH,
    (1 - t) * LO (bs k y z + i) j + t * LO (bs k y z + (i + 1)) j ≤ 67108864 * exp (-ga (oU + j) * (x - gc (oU + j) k) ^ 2) ∧
    67108864 * exp (-ga (oU + j) * (x - gc (oU + j) k) ^ 2) ≤ (1 - t) * HT (bs k y z + i) j + t * HT (bs k y z + (i + 1)) j := by
  obtain ⟨u, u1, u2, u3, u4⟩ : ∃ u : ℝ, (if k = 2 then 0 else -256) ≤ u ∧ u ≤ 256 ∧ (-256 < u → u < 256 → x = u) ∧ ∀ c, |c| ≤ 256 → (u - c) ^ 2 ≤ (x - c) ^ 2 := by
    rcases le_total x (-256) with a | a
    --> a : x ≤ -256
    · exact ⟨-256, by split_ifs with h; exacts [(hx h).trans a, le_rfl], by norm_num, by simp, fun c h => by nlinarith [(abs_le.1 h).1]⟩
    --> a : -256 ≤ x
    rcases le_total 256 x with b | b
    --> b : 256 ≤ x
    · exact ⟨256, by split_ifs <;> norm_num, le_rfl, by simp, fun c h => by nlinarith [(abs_le.1 h).2]⟩
    --> b : x ≤ 256
    exact ⟨x, by split_ifs with h; exacts [hx h, a], b, by simp, by simp⟩
  obtain ⟨p, q, r⟩ := (f6 H).2 k l
  --> p : 0 < nb k;  q : br k 0 = if k = 2 then 0 else -256;  r : br k (nb k) = 256
  obtain ⟨b, b1, b2, b3⟩ := cover (br k) p (q.le.trans u1) (u2.trans r.ge)
  --> b : ℕ;  b1 : b < nb k;  b2 : br k b ≤ u;  b3 : u ≤ br k (b + 1)
  refine ⟨b, b1, fun y hy z hz e => ?_⟩
  --> y : ℕ;  hy : y < nb 1;  z : ℕ;  hz : z < nb 2;  e : sel k y z = b
  obtain ⟨p, q, r, v⟩ := f7 H y hy z hz k l
  --> p : 0 < bm k y z;  q : nx (bs k y z) = br k (sel k y z)
  --> r : nx (bs k y z + bm k y z) = br k (sel k y z + 1)
  --> v : ∀ i < bm k y z, bs k y z + i < NDN ∧ nv (bs k y z + i) = 1 ∧ na (bs k y z + i) = k
  obtain ⟨i, a1, a2, a3⟩ := cover (fun i => nx (bs k y z + i)) (x := u) p (by simpa only [add_zero, q, e]) (by simpa only [r, e])
  --> i : ℕ;  a1 : i < bm k y z;  a2 : nx (bs k y z + i) ≤ u;  a3 : u ≤ nx (bs k y z + (i + 1))
  obtain ⟨t, t0, t1, te⟩ := conv a2 a3
  --> t : ℝ;  t0 : 0 ≤ t;  t1 : 0 ≤ 1 - t
  --> te : u = (1 - t) * nx (bs k y z + i) + t * nx (bs k y z + (i + 1))
  obtain ⟨v1, v2, v3⟩ := v i a1
  --> v1 : bs k y z + i < NDN;  v2 : nv (bs k y z + i) = 1;  v3 : na (bs k y z + i) = k
  refine ⟨i, a1, t, t0, t1, fun j hj => ?_⟩
  --> j : ℕ;  hj : j < NH
  obtain ⟨A, B⟩ := (f4 H _ v1).resolve_left (not_not.2 v2) j hj
  --> A : 0 ≤ hic (ga (oU + j)) (nx (bs k y z + i) - gc (oU + j) (na (bs k y z + i))) (nx (bs k y z + i + 1) - gc (oU + j) (na (bs k y z + i))) ↑(HT (bs k y z + i) j) ↑(HT (bs k y z + i + 1) j)
  --> B : LO (bs k y z + i) j = 0 ∧ LO (bs k y z + i + 1) j = 0 ∨ -256 < nx (bs k y z + i) ∧ nx (bs k y z + i + 1) < 256 ∧ 0 ≤ loc (ga (oU + j)) (nx (bs k y z + i) - gc (oU + j) (na (bs k y z + i))) (nx (bs k y z + i + 1) - gc (oU + j) (na (bs k y z + i))) ↑(LO (bs k y z + i) j) ↑(LO (bs k y z + i + 1) j)
  simp only [hic, loc, v3, le_min_iff, sub_nonneg, add_assoc, show up = gup from rfl, show dn = gdn from rfl] at A B
  --> A : gup (ga (oU + j)) (mid (ga (oU + j)) (nx (bs k y z + i) - gc (oU + j) k) (nx (bs k y z + (i + 1)) - gc (oU + j) k)) (nx (bs k y z + i) - gc (oU + j) k) ≤ ↑(HT (bs k y z + i) j) / 67108864 ∧ gup (ga (oU + j)) (mid (ga (oU + j)) (nx (bs k y z + i) - gc (oU + j) k) (nx (bs k y z + (i + 1)) - gc (oU + j) k)) (nx (bs k y z + (i + 1)) - gc (oU + j) k) ≤ ↑(HT (bs k y z + (i + 1)) j) / 67108864
  have e2 : u - gc (oU + j) k = (1 - t) * (nx (bs k y z + i) - gc (oU + j) k) + t * (nx (bs k y z + (i + 1)) - gc (oU + j) k) := by linarith
  constructor
  --> ⊢ (1 - t) * ↑(LO (bs k y z + i) j) + t * ↑(LO (bs k y z + (i + 1)) j) ≤ 67108864 * rexp (-ga (oU + j) * (x - gc (oU + j) k) ^ 2)
  · rcases B with ⟨c, d⟩ | ⟨c, d, e, f⟩
    --> c : LO (bs k y z + i) j = 0;  d : LO (bs k y z + (i + 1)) j = 0
    · simp [c, d, exp_nonneg]
    --> c : -256 < nx (bs k y z + i);  d : nx (bs k y z + (i + 1)) < 256
    --> e : ↑(LO (bs k y z + i) j) / 67108864 ≤ gdn (ga (oU + j)) ((nx (bs k y z + i) - gc (oU + j) k + (nx (bs k y z + (i + 1)) - gc (oU + j) k)) / 2) (nx (bs k y z + i) - gc (oU + j) k)
    --> f : ↑(LO (bs k y z + (i + 1)) j) / 67108864 ≤ gdn (ga (oU + j)) ((nx (bs k y z + i) - gc (oU + j) k + (nx (bs k y z + (i + 1)) - gc (oU + j) k)) / 2) (nx (bs k y z + (i + 1)) - gc (oU + j) k)
    · rw [u3 (c.trans_le a2) (a3.trans_lt d)]
      --> ⊢ … ≤ 67108864 * rexp (-ga (oU + j) * (u - gc (oU + j) k) ^ 2)
      linarith [(add_le_add (mul_le_mul_of_nonneg_left e t1) (mul_le_mul_of_nonneg_left f t0)).trans (gdn_le (ga_nn _) t0 t1 e2 _)]
  --> ⊢ 67108864 * rexp (-ga (oU + j) * (x - gc (oU + j) k) ^ 2) ≤ (1 - t) * ↑(HT (bs k y z + i) j) + t * ↑(HT (bs k y z + (i + 1)) j)
  · have := exp_le_exp.2 (mul_le_mul_of_nonpos_left (u4 _ ((f3 H).2 j hj k l)) (neg_nonpos.2 (ga_nn (oU + j))))
    --> this : rexp (-ga (oU + j) * (x - gc (oU + j) k) ^ 2) ≤ rexp (-ga (oU + j) * (u - gc (oU + j) k) ^ 2)
    linarith [(gup_le (ga_nn _) t0 t1 e2 _).trans (add_le_add (mul_le_mul_of_nonneg_left A.1 t1) (mul_le_mul_of_nonneg_left A.2 t0))]
lemma grid (c : ℕ → ℝ) (p q : ℕ → ℕ) (L : ℕ) (hc : ∀ j < NH, c j * gh (oU + j) * 16777216 ≤ (p j : ℝ) - q j)
    (h : ∀ y < nb 1, ∀ z < nb 2, ∀ a < bm 0 y z + 1, ∀ b < bm 1 y z + 1, ∀ d < bm 2 y z + 1,
      ∑ j ∈ range NH, ((p j * (HT (bs 1 y z + b) j * HT (bs 2 y z + d) j / 67108864 + 1) + 67108863) / 67108864) * HT (bs 0 y z + a) j ≤
      L + ∑ j ∈ range NH, (q j * (LO (bs 1 y z + b) j * LO (bs 2 y z + d) j / 67108864) / 67108864) * LO (bs 0 y z + a) j) (x : Space) (hx : 0 ≤ x 2) :
    (∑ j ∈ range NH, c j * G (oU + j) x) * 1125899906842624 ≤ L := by
  obtain ⟨w, hw, A⟩ := axis H 0 (by simp) (x 0) (by simp)
  --> w : ℕ;  hw : w < nb 0
  --> A : ∀ y < nb 1, ∀ z < nb 2, sel 0 y z = w → ∃ i < bm 0 y z, ∃ t, 0 ≤ t ∧ 0 ≤ 1 - t ∧ ∀ j < NH, (1 - t) * ↑(LO (bs 0 y z + i) j) + t * ↑(LO (bs 0 y z + (i + 1)) j) ≤ 67108864 * rexp (-ga (oU + j) * (x.ofLp 0 - gc (oU + j) 0) ^ 2) ∧ 67108864 * rexp (-ga (oU + j) * (x.ofLp 0 - gc (oU + j) 0) ^ 2) ≤ (1 - t) * ↑(HT (bs 0 y z + i) j) + t * ↑(HT (bs 0 y z + (i + 1)) j)
  obtain ⟨y, hy, B⟩ := axis H 1 (by simp) (x 1) (by simp)
  --> y : ℕ;  hy : y < nb 1
  --> B : ∀ y_1 < nb 1, ∀ z < nb 2, sel 1 y_1 z = y → ∃ i < bm 1 y_1 z, ∃ t, 0 ≤ t ∧ 0 ≤ 1 - t ∧ ∀ j < NH, (1 - t) * ↑(LO (bs 1 y_1 z + i) j) + t * ↑(LO (bs 1 y_1 z + (i + 1)) j) ≤ 67108864 * rexp (-ga (oU + j) * (x.ofLp 1 - gc (oU + j) 1) ^ 2) ∧ 67108864 * rexp (-ga (oU + j) * (x.ofLp 1 - gc (oU + j) 1) ^ 2) ≤ (1 - t) * ↑(HT (bs 1 y_1 z + i) j) + t * ↑(HT (bs 1 y_1 z + (i + 1)) j)
  obtain ⟨z, hz, D⟩ := axis H 2 (by simp) (x 2) fun _ => hx
  --> z : ℕ;  hz : z < nb 2
  --> D : ∀ y < nb 1, ∀ z_1 < nb 2, sel 2 y z_1 = z → ∃ i < bm 2 y z_1, ∃ t, 0 ≤ t ∧ 0 ≤ 1 - t ∧ ∀ j < NH, (1 - t) * ↑(LO (bs 2 y z_1 + i) j) + t * ↑(LO (bs 2 y z_1 + (i + 1)) j) ≤ 67108864 * rexp (-ga (oU + j) * (x.ofLp 2 - gc (oU + j) 2) ^ 2) ∧ 67108864 * rexp (-ga (oU + j) * (x.ofLp 2 - gc (oU + j) 2) ^ 2) ≤ (1 - t) * ↑(HT (bs 2 y z_1 + i) j) + t * ↑(HT (bs 2 y z_1 + (i + 1)) j)
  obtain ⟨a, ha, r, r0, r1, A⟩ := A y hy z hz (by have := (f6 H).1; simp [sel]; /-> this : nb 0 = 1  ⊢ 0 = w -/ omega)
  --> a : ℕ;  ha : a < bm 0 y z;  r : ℝ;  r0 : 0 ≤ r;  r1 : 0 ≤ 1 - r
  --> A : ∀ j < NH, (1 - r) * ↑(LO (bs 0 y z + a) j) + r * ↑(LO (bs 0 y z + (a + 1)) j) ≤ … ∧ … ≤ (1 - r) * ↑(HT (bs 0 y z + a) j) + r * ↑(HT (bs 0 y z + (a + 1)) j)
  obtain ⟨b, hb, s, s0, s1, B⟩ := B y hy z hz rfl
  --> b : ℕ;  hb : b < bm 1 y z;  s : ℝ;  s0 : 0 ≤ s;  s1 : 0 ≤ 1 - s
  --> B : ∀ j < NH, (1 - s) * ↑(LO (bs 1 y z + b) j) + s * ↑(LO (bs 1 y z + (b + 1)) j) ≤ … ∧ … ≤ (1 - s) * ↑(HT (bs 1 y z + b) j) + s * ↑(HT (bs 1 y z + (b + 1)) j)
  obtain ⟨d, hd, t, t0, t1, D⟩ := D y hy z hz rfl
  --> d : ℕ;  hd : d < bm 2 y z;  t : ℝ;  t0 : 0 ≤ t;  t1 : 0 ≤ 1 - t
  --> D : ∀ j < NH, (1 - t) * ↑(LO (bs 2 y z + d) j) + t * ↑(LO (bs 2 y z + (d + 1)) j) ≤ … ∧ … ≤ (1 - t) * ↑(HT (bs 2 y z + d) j) + t * ↑(HT (bs 2 y z + (d + 1)) j)
  let P := fun u v : ℕ → ℝ => ∑ j ∈ range NH, (p j * u j - q j * v j) ≤ 67108864 * 67108864 * L
  have cv : ∀ {t : ℝ}, 0 ≤ t → 0 ≤ 1 - t → ∀ {u v u' v'}, P u v → P u' v' → P (fun j => (1 - t) * u j + t * u' j) (fun j => (1 - t) * v j + t * v' j) := fun {t} t0 t1 {u v u' v'} e f => by
    --> t0✝ : 0 ≤ t✝;  t1✝ : 0 ≤ 1 - t✝
    --> D : ∀ j < NH, (1 - t✝) * ↑(LO (bs 2 y z + d) j) + t✝ * ↑(LO (bs 2 y z + (d + 1)) j) ≤ … ∧ … ≤ (1 - t✝) * ↑(HT (bs 2 y z + d) j) + t✝ * ↑(HT (bs 2 y z + (d + 1)) j)
    --> u v u' v' : ℕ → ℝ;  e : P u v;  f : P u' v'
    --> ⊢ P (fun j => (1 - t) * u j + t * u' j) fun j => (1 - t) * v j + t * v' j
    refine le_of_eq_of_le ?_ ((add_le_add (mul_le_mul_of_nonneg_left e t1) (mul_le_mul_of_nonneg_left f t0)).trans_eq (by ring))
    --> ⊢ ∑ j ∈ range NH, (↑(p j) * (fun j => (1 - t) * u j + t * u' j) j - ↑(q j) * (fun j => (1 - t) * v j + t * v' j) j) = (1 - t) * ∑ j ∈ range NH, (↑(p j) * u j - ↑(q j) * v j) + t * ∑ j ∈ range NH, (↑(p j) * u' j - ↑(q j) * v' j)
    simp only [mul_sum, ← sum_add_distrib]; /-> ⊢ ∑ x ∈ range NH, (↑(p x) * ((1 - t) * u x + t * u' x) - ↑(q x) * ((1 - t) * v x + t * v' x)) = ∑ x ∈ range NH, ((1 - t) * (↑(p x) * u x - ↑(q x) * v x) + t * (↑(p x) * u' x - ↑(q x) * v' x)) -/ exact sum_congr rfl fun _ _ => by ring
  have N0 : ∀ a < bm 0 y z + 1, ∀ b < bm 1 y z + 1, ∀ d < bm 2 y z + 1, P (fun j => HT (bs 1 y z + b) j * HT (bs 2 y z + d) j * HT (bs 0 y z + a) j)
      (fun j => LO (bs 1 y z + b) j * LO (bs 2 y z + d) j * LO (bs 0 y z + a) j) := fun a ha b hb d hd => by
    --> ha✝ : a✝ < bm 0 y z
    --> A : ∀ j < NH, (1 - r) * ↑(LO (bs 0 y z + a✝) j) + r * ↑(LO (bs 0 y z + (a✝ + 1)) j) ≤ … ∧ … ≤ (1 - r) * ↑(HT (bs 0 y z + a✝) j) + r * ↑(HT (bs 0 y z + (a✝ + 1)) j)
    --> hb✝ : b✝ < bm 1 y z
    --> B : ∀ j < NH, (1 - s) * ↑(LO (bs 1 y z + b✝) j) + s * ↑(LO (bs 1 y z + (b✝ + 1)) j) ≤ … ∧ … ≤ (1 - s) * ↑(HT (bs 1 y z + b✝) j) + s * ↑(HT (bs 1 y z + (b✝ + 1)) j)
    --> hd✝ : d✝ < bm 2 y z
    --> D : ∀ j < NH, (1 - t) * ↑(LO (bs 2 y z + d✝) j) + t * ↑(LO (bs 2 y z + (d✝ + 1)) j) ≤ … ∧ … ≤ (1 - t) * ↑(HT (bs 2 y z + d✝) j) + t * ↑(HT (bs 2 y z + (d✝ + 1)) j)
    --> ha : a < bm 0 y z + 1;  hb : b < bm 1 y z + 1;  hd : d < bm 2 y z + 1
    --> ⊢ P (fun j => ↑(HT (bs 1 y z + b) j) * ↑(HT (bs 2 y z + d) j) * ↑(HT (bs 0 y z + a) j)) fun j => ↑(LO (bs 1 y z + b) j) * ↑(LO (bs 2 y z + d) j) * ↑(LO (bs 0 y z + a) j)
    have := Nat.mul_le_mul_left (67108864 * 67108864) (h y hy z hz a ha b hb d hd)
    --> this : 67108864 * 67108864 * ∑ j ∈ range NH, (p j * (HT (bs 1 y z + b) j * HT (bs 2 y z + d) j / 67108864 + 1) + 67108863) / 67108864 * HT (bs 0 y z + a) j ≤ 67108864 * 67108864 * (L + ∑ j ∈ range NH, q j * (LO (bs 1 y z + b) j * LO (bs 2 y z + d) j / 67108864) / 67108864 * LO (bs 0 y z + a) j)
    rw [mul_add, mul_sum, mul_sum] at this
    --> this : ∑ i ∈ range NH, 67108864 * 67108864 * ((p i * (HT (bs 1 y z + b) i * HT (bs 2 y z + d) i / 67108864 + 1) + 67108863) / 67108864 * HT (bs 0 y z + a) i) ≤ 67108864 * 67108864 * L + ∑ i ∈ range NH, 67108864 * 67108864 * (q i * (LO (bs 1 y z + b) i * LO (bs 2 y z + d) i / 67108864) / 67108864 * LO (bs 0 y z + a) i)
    simp only [P, sum_sub_distrib, sub_le_iff_le_add]; norm_cast
    --> ⊢ ∑ x ∈ range NH, p x * (HT (bs 1 y z + b) x * HT (bs 2 y z + d) x * HT (bs 0 y z + a) x) ≤ 67108864 * 67108864 * L + ∑ x ∈ range NH, q x * (LO (bs 1 y z + b) x * LO (bs 2 y z + d) x * LO (bs 0 y z + a) x)
    have U : ∀ p m k : ℕ, p * (m * k) ≤ 67108864 * 67108864 * (((p * (m / 67108864 + 1) + 67108863) / 67108864) * k) := fun p m k => by
      --> hc : ∀ j < NH, c j * gh (oU + j) * 16777216 ≤ ↑(p✝ j) - ↑(q j)
      --> h : ∀ y < nb 1, ∀ z < nb 2, ∀ a < bm 0 y z + 1, ∀ b < bm 1 y z + 1, ∀ d < bm 2 y z + 1, ∑ j ∈ range NH, (p✝ j * … + 67108863) / 67108864 * HT (bs 0 y z + a) j ≤ …
      --> this : ∑ i ∈ range NH, 67108864 * 67108864 * ((p✝ i * … + 67108863) / 67108864 * HT (bs 0 y z + a) i) ≤ …
      --> p m k : ℕ  ⊢ p * (m * k) ≤ 67108864 * 67108864 * ((p * (m / 67108864 + 1) + 67108863) / 67108864 * k)
      have u : ∀ m : ℕ, m ≤ 67108864 * (m / 67108864 + 1) := fun m => by omega
      have v : ∀ m : ℕ, m ≤ 67108864 * ((m + 67108863) / 67108864) := fun m => by omega
      linarith [Nat.mul_le_mul_left (p * k) (u m), Nat.mul_le_mul_left k (v (p * (m / 67108864 + 1)))]
    have V : ∀ p m k : ℕ, 67108864 * 67108864 * ((p * (m / 67108864) / 67108864) * k) ≤ p * (m * k) := fun p m k => by
      --> hc : ∀ j < NH, c j * gh (oU + j) * 16777216 ≤ ↑(p✝ j) - ↑(q j)
      --> h : ∀ y < nb 1, ∀ z < nb 2, ∀ a < bm 0 y z + 1, ∀ b < bm 1 y z + 1, ∀ d < bm 2 y z + 1, ∑ j ∈ range NH, (p✝ j * … + 67108863) / 67108864 * HT (bs 0 y z + a) j ≤ …
      --> this : ∑ i ∈ range NH, 67108864 * 67108864 * ((p✝ i * … + 67108863) / 67108864 * HT (bs 0 y z + a) i) ≤ …
      --> p m k : ℕ  ⊢ 67108864 * 67108864 * (p * (m / 67108864) / 67108864 * k) ≤ p * (m * k)
      have u : ∀ m : ℕ, 67108864 * (m / 67108864) ≤ m := fun m => by omega
      linarith [Nat.mul_le_mul_left (p * k) (u m), Nat.mul_le_mul_left k (u (p * (m / 67108864)))]
    exact (sum_le_sum fun j _ => U ..).trans (this.trans (add_le_add le_rfl (sum_le_sum fun j _ => V ..)))
  have N1 := fun b hb d hd => cv r0 r1 (N0 a (by omega) b hb d hd) (N0 (a + 1) (by omega) b hb d hd)
  --> N1 : ∀ b < bm 1 y z + 1, ∀ d < bm 2 y z + 1, P (fun j => (1 - r) * (↑(HT (bs 1 y z + b) j) * ↑(HT (bs 2 y z + d) j) * ↑(HT (bs 0 y z + a) j)) + r * (↑(HT (bs 1 y z + b) j) * ↑(HT (bs 2 y z + d) j) * ↑(HT (bs 0 y z + (a + 1)) j))) fun j => (1 - r) * (↑(LO (bs 1 y z + b) j) * ↑(LO (bs 2 y z + d) j) * ↑(LO (bs 0 y z + a) j)) + r * (↑(LO (bs 1 y z + b) j) * ↑(LO (bs 2 y z + d) j) * ↑(LO (bs 0 y z + (a + 1)) j))
  have N2 := fun d hd => cv s0 s1 (N1 b (by omega) d hd) (N1 (b + 1) (by omega) d hd)
  have N3 := cv t0 t1 (N2 d (by omega)) (N2 (d + 1) (by omega))
  suffices (∑ j ∈ range NH, c j * G (oU + j) x) * (16777216 * 67108864 ^ 3) ≤ 67108864 * 67108864 * L by linarith
  rw [sum_mul]; refine le_trans (sum_le_sum fun j hj => ?_) N3
  --> j : ℕ;  hj : j ∈ range NH  ⊢ (long)
  have hj := mem_range.1 hj
  --> hj : j < NH  ⊢ (long)
  have U := mul_le_mul (mul_le_mul (A j hj).2 (B j hj).2 (by positivity) (by positivity)) (D j hj).2 (by positivity) (by positivity)
  --> U : 67108864 * rexp (-ga (oU + j) * (x.ofLp 0 - gc (oU + j) 0) ^ 2) * (67108864 * rexp (-ga (oU + j) * (x.ofLp 1 - gc (oU + j) 1) ^ 2)) * (67108864 * rexp (-ga (oU + j) * (x.ofLp 2 - gc (oU + j) 2) ^ 2)) ≤ ((1 - r) * ↑(HT (bs 0 y z + a) j) + r * ↑(HT (bs 0 y z + (a + 1)) j)) * ((1 - s) * ↑(HT (bs 1 y z + b) j) + s * ↑(HT (bs 1 y z + (b + 1)) j)) * ((1 - t) * ↑(HT (bs 2 y z + d) j) + t * ↑(HT (bs 2 y z + (d + 1)) j))
  --> ⊢ (long)
  have V := mul_le_mul (mul_le_mul (A j hj).1 (B j hj).1 (by positivity) (by positivity)) (D j hj).1 (by positivity) (by positivity)
  --> V : ((1 - r) * ↑(LO (bs 0 y z + a) j) + r * ↑(LO (bs 0 y z + (a + 1)) j)) * ((1 - s) * ↑(LO (bs 1 y z + b) j) + s * ↑(LO (bs 1 y z + (b + 1)) j)) * ((1 - t) * ↑(LO (bs 2 y z + d) j) + t * ↑(LO (bs 2 y z + (d + 1)) j)) ≤ 67108864 * rexp (-ga (oU + j) * (x.ofLp 0 - gc (oU + j) 0) ^ 2) * (67108864 * rexp (-ga (oU + j) * (x.ofLp 1 - gc (oU + j) 1) ^ 2)) * (67108864 * rexp (-ga (oU + j) * (x.ofLp 2 - gc (oU + j) 2) ^ 2))
  --> ⊢ (long)
  have Z := mul_le_mul_of_nonneg_right (hc j hj) (le_trans (by positivity) V)
  rw [G_ap, nsq, mul_add, mul_add, exp_add, exp_add]; simp only [PiLp.sub_apply, vec_ap]
  have U := mul_le_mul_of_nonneg_left U (Nat.cast_nonneg (p j))
  --> U : ↑(p j) * (… * …) ≤ ↑(p j) * (… * …)  ⊢ (long)
  have V := mul_le_mul_of_nonneg_left V (Nat.cast_nonneg (q j))
  --> V : ↑(q j) * (… * …) ≤ ↑(q j) * (… * …)  ⊢ (long)
  simp only [Fin.val_zero, Fin.val_one, Fin.val_two]
  linarith only [U, V, Z]
lemma grid2 (c : ℕ → ℝ) (p q : ℕ → ℕ) (L : ℕ) (hd : ∀ j < NH, c (mh j) * gh (oU + j) * 16777216 ≤ (p j : ℝ) - q j) (hc : ∀ j < NH, c j * gh (oU + j) * 16777216 ≤ (p j : ℝ) - q j)
    (h : ∀ y < nb 1, ∀ z < nb 2, ∀ a < bm 0 y z + 1, ∀ b < bm 1 y z + 1, ∀ d < bm 2 y z + 1,
      ∑ j ∈ range NH, ((p j * (HT (bs 1 y z + b) j * HT (bs 2 y z + d) j / 67108864 + 1) + 67108863) / 67108864) * HT (bs 0 y z + a) j ≤
      L + ∑ j ∈ range NH, (q j * (LO (bs 1 y z + b) j * LO (bs 2 y z + d) j / 67108864) / 67108864) * LO (bs 0 y z + a) j) (x : Space) :
    (∑ j ∈ range NH, c j * G (oU + j) x) * 1125899906842624 ≤ L := by
  rcases le_total 0 (x 2) with k | k
  --> k : 0 ≤ x.ofLp 2
  · exact grid H c p q L hc h x k
  --> k : x.ofLp 2 ≤ 0
  refine le_of_eq_of_le (congrArg (· * _) ?_) (grid H (fun j => c (mh j)) p q L hd h !₂[x 0, x 1, -x 2] (by simpa))
  --> ⊢ ∑ j ∈ range NH, c j * (G (oU + j)) x = ∑ j ∈ range NH, c (mh j) * (G (oU + j)) !₂[x.ofLp 0, x.ofLp 1, -x.ofLp 2]
  have F := fun j h => f42 H j (mem_range.1 h)
  --> F : ∀ j ∈ range NH, mh j < NH ∧ mh (mh j) = j ∧ gl (oU + mh j) = gl (oU + j) ∧ (mh j = j ∨ gc (oU + mh j) 0 = gc (oU + j) 0) ∧ (mh j = j ∨ gc (oU + mh j) 1 = gc (oU + j) 1) ∧ gc (oU + mh j) 2 = -gc (oU + j) 2 ∧ am1 (mh j) * gh (oU + j) * 16777216 ≤ ↑(ap j) - ↑(an j) ∧ am2 (mh j) * gh (oU + j) * 16777216 ≤ ↑(aq j)
  have a := fun j h => mem_range.2 (F j h).1
  --> a : ∀ j ∈ range NH, mh j ∈ range NH
  have b := fun j h => (F j h).2.1
  --> b : ∀ j ∈ range NH, mh (mh j) = j
  refine sum_nbij' mh mh a a b b fun j h => ?_
  --> j : ℕ;  h : j ∈ range NH
  --> ⊢ c j * (G (oU + j)) x = c (mh (mh j)) * (G (oU + mh j)) !₂[x.ofLp 0, x.ofLp 1, -x.ofLp 2]
  obtain ⟨-, a, b, c, d, e, -⟩ := F j h
  --> hd : ∀ j < NH, c✝ (mh j) * gh (oU + j) * 16777216 ≤ ↑(p j) - ↑(q j)
  --> hc : ∀ j < NH, c✝ j * gh (oU + j) * 16777216 ≤ ↑(p j) - ↑(q j);  a : mh (mh j) = j
  --> b : gl (oU + mh j) = gl (oU + j);  c : mh j = j ∨ gc (oU + mh j) 0 = gc (oU + j) 0
  --> d : mh j = j ∨ gc (oU + mh j) 1 = gc (oU + j) 1;  e : gc (oU + mh j) 2 = -gc (oU + j) 2
  --> ⊢ c✝ j * (G (oU + j)) x = c✝ (mh (mh j)) * (G (oU + mh j)) !₂[x.ofLp 0, x.ofLp 1, -x.ofLp 2]
  replace c : gc (oU + mh j) 0 = gc (oU + j) 0 := c.elim (fun h => by rw [h]) id
  replace d : gc (oU + mh j) 1 = gc (oU + j) 1 := d.elim (fun h => by rw [h]) id
  simp only [a, G, N_ap (gs_pos _), nsq]; simp only [gs, b]; congr 2; simp [vec, c, d, e]; /-> ⊢ (x.ofLp 2 - gc (oU + j) 2) ^ 2 = (-x.ofLp 2 + gc (oU + j) 2) ^ 2 -/ ring
lemma crude (e : S3) : ip (Mu (UT 2) e) e ≤ th * Tk e e + ip (Pb e) e + lev * ip e e := by
  obtain ⟨a, b, c⟩ := f5 H
  --> a : ↑levN ≤ lev * 1125899906842624;  b : ↑thN ≤ th * 1125899906842624
  --> c : ∀ j < NH, am1 j * gh (oU + j) * 16777216 ≤ ↑(ap j) - ↑(an j) ∧ am2 j * gh (oU + j) * 16777216 ≤ ↑(aq j)
  have k := fun y hy z hz i hi j hj => (f8 H ((i + j) % 32) (by omega) y hy z hz i hi j hj).resolve_left (not_not.2 rfl)
  --> k : ∀ y < nb 1, ∀ z < nb 2, ∀ i < bm 1 y z + 1, ∀ j < bm 2 y z + 1, col (bs 0 y z) (bm 0 y z) (bs 1 y z + i) (bs 2 y z + j) = 0
  have bl : ∀ f : ℕ → ℕ, ∑ j ∈ range NH, f j = ∑ b ∈ range (NH / 12), ∑ j ∈ range 12, f (12 * b + j) := fun f => by
    --> f : ℕ → ℕ  ⊢ ∑ j ∈ range NH, f j = ∑ b ∈ range (NH / 12), ∑ j ∈ range 12, f (12 * b + j)
    conv_lhs => rw [f39 H]
    --> ⊢ ∑ j ∈ range (12 * (NH / 12)), f j = ∑ b ∈ range (NH / 12), ∑ j ∈ range 12, f (12 * b + j)
    induction NH / 12 with
    --> ⊢ ∑ j ∈ range (12 * 0), f j = ∑ b ∈ range 0, ∑ j ∈ range 12, f (12 * b + j)
    | zero => rfl
    --> m : ℕ;  ih : ∑ j ∈ range (12 * m), f j = ∑ b ∈ range m, ∑ j ∈ range 12, f (12 * b + j)
    --> ⊢ ∑ j ∈ range (12 * (m + 1)), f j = ∑ b ∈ range (m + 1), ∑ j ∈ range 12, f (12 * b + j)
    | succ m ih => rw [sum_range_succ _ m, ← ih, Nat.mul_succ, sum_range_add]
  simp only [col, sum_eq_zero_iff, Nat.add_eq_zero_iff, Nat.sub_eq_zero_iff_le, mem_range] at k
  have R : (range NH).filter (· < NU) = range NU := by have := (f3 H).1; ext; simp; /-> this : NU ≤ NH;  a✝ : ℕ  ⊢ a✝ < NU → a✝ < NH -/ omega
  have A := grid2 H am1 ap an levN (fun j h => (f42 H j h).2.2.2.2.2.2.1) (fun j h => (c j h).1) fun y hy z hz a ha b hb d hd => le_trans (by
    --> y : ℕ;  hy : y < nb 1;  z : ℕ;  hz : z < nb 2;  a : ℕ;  ha : a < bm 0 y z + 1;  b : ℕ
    --> hb : b < bm 1 y z + 1;  d : ℕ;  hd : d < bm 2 y z + 1
    --> ⊢ ∑ j ∈ range NH, (ap j * (HT (bs 1 y z + b) j * HT (bs 2 y z + d) j / 67108864 + 1) + 67108863) / 67108864 * HT (bs 0 y z + a) j ≤ ∑ x ∈ range NU, (ap x * (HT (bs 1 y z + b) x * HT (bs 2 y z + d) x / 67108864 + 1) + 67108863) / 67108864 * HT (bs 0 y z + a) x
    rw [← R, sum_filter]; refine sum_le_sum fun j _ => ?_
    --> j : ℕ;  x✝ : j ∈ range NH
    --> ⊢ … ≤ if j < NU then (ap j * (HT (bs 1 y z + b) j * HT (bs 2 y z + d) j / 67108864 + 1) + 67108863) / 67108864 * HT (bs 0 y z + a) j else 0
    split_ifs with z
    --> hz : z✝ < nb 2;  ha : a < bm 0 y z✝ + 1;  hb : b < bm 1 y z✝ + 1;  hd : d < bm 2 y z✝ + 1;  z : j < NU
    --> ⊢ (ap j * (HT (bs 1 y z✝ + b) j * HT (bs 2 y z✝ + d) j / 67108864 + 1) + 67108863) / 67108864 * HT (bs 0 y z✝ + a) j ≤ (ap j * (HT (bs 1 y z✝ + b) j * HT (bs 2 y z✝ + d) j / 67108864 + 1) + 67108863) / 67108864 * HT (bs 0 y z✝ + a) j
    exacts [le_rfl, by simp [ap, z]]) ((k y hy z hz b hb d hd a ha).1.trans (add_le_add le_rfl (by
      --> y : ℕ;  hy : y < nb 1;  z : ℕ;  hz : z < nb 2;  a : ℕ;  ha : a < bm 0 y z + 1;  b : ℕ
      --> hb : b < bm 1 y z + 1;  d : ℕ;  hd : d < bm 2 y z + 1  ⊢ (long)
      rw [bl]; exact sum_le_sum fun _ _ => by split_ifs; /-> x✝ : x✝¹ ∈ range (NH / 12);  h✝ : ∑ x ∈ range 12, an (12 * x✝¹ + x) * (LO (bs 1 y z + b) (12 * x✝¹ + x) * LO (bs 2 y z + d) (12 * x✝¹ + x) / 67108864) / 67108864 < 200  ⊢ 0 ≤ ∑ x ∈ range 12, an (12 * x✝¹ + x) * (LO (bs 1 y z + b) (12 * x✝¹ + x) * LO (bs 2 y z + d) (12 * x✝¹ + x) / 67108864) / 67108864 * LO (bs 0 y z + a) (12 * x✝¹ + x) -/ exacts [Nat.zero_le _, le_rfl])))
  --> A : ∀ (x : Space), (∑ j ∈ range NH, am1 j * (G (oU + j)) x) * 1125899906842624 ≤ ↑levN
  have B := grid2 H am2 aq 0 thN (fun j h => by simpa using (f42 H j h).2.2.2.2.2.2.2) (fun j h => by simpa using (c j h).2) fun y hy z hz a ha b hb d hd => le_trans (by
    --> y : ℕ;  hy : y < nb 1;  z : ℕ;  hz : z < nb 2;  a : ℕ;  ha : a < bm 0 y z + 1;  b : ℕ
    --> hb : b < bm 1 y z + 1;  d : ℕ;  hd : d < bm 2 y z + 1  ⊢ (long)
    rw [bl]; refine sum_le_sum fun _ _ => ?_
    --> x✝ : x✝¹ ∈ range (NH / 12)  ⊢ (long)
    split_ifs
    --> h✝ : ∑ x ∈ range 12, (aq (12 * x✝¹ + x) * (HT (bs 1 y z + b) (12 * x✝¹ + x) * HT (bs 2 y z + d) (12 * x✝¹ + x) / 67108864 + 1) + 67108863) / 67108864 < 100
    --> ⊢ ∑ j ∈ range 12, (aq (12 * x✝¹ + j) * (HT (bs 1 y z + b) (12 * x✝¹ + j) * HT (bs 2 y z + d) (12 * x✝¹ + j) / 67108864 + 1) + 67108863) / 67108864 * HT (bs 0 y z + a) (12 * x✝¹ + j) ≤ (∑ x ∈ range 12, (aq (12 * x✝¹ + x) * (HT (bs 1 y z + b) (12 * x✝¹ + x) * HT (bs 2 y z + d) (12 * x✝¹ + x) / 67108864 + 1) + 67108863) / 67108864) * 100000000
    · rw [sum_mul]; /-> ⊢ … ≤ ∑ i ∈ range 12, (aq (12 * x✝¹ + i) * (HT (bs 1 y z + b) (12 * x✝¹ + i) * HT (bs 2 y z + d) (12 * x✝¹ + i) / 67108864 + 1) + 67108863) / 67108864 * 100000000 -/ exact sum_le_sum fun _ _ => Nat.mul_le_mul_left _ (by unfold HT; /-> x✝² : x✝³ ∈ range (NH / 12);  h✝ : ∑ x ∈ range 12, (aq (12 * x✝³ + x) * (HT (bs 1 y z + b) (12 * x✝³ + x) * HT (bs 2 y z + d) (12 * x✝³ + x) / 67108864 + 1) + 67108863) / 67108864 < 100;  x✝ : x✝¹ ∈ range 12  ⊢ min (fl2 (67108864 * max (hi1 (bs 0 y z + a) (12 * x✝³ + x✝¹) (bs 0 y z + a)) (hi1 (bs 0 y z + a - 1) (12 * x✝³ + x✝¹) (bs 0 y z + a)) + 1e-3) + 1) 100000000 ≤ 100000000 -/ exact min_le_right _ _)
    --> h✝ : ¬∑ x ∈ range 12, (aq (12 * x✝¹ + x) * (HT (bs 1 y z + b) (12 * x✝¹ + x) * HT (bs 2 y z + d) (12 * x✝¹ + x) / 67108864 + 1) + 67108863) / 67108864 < 100
    --> ⊢ ∑ j ∈ range 12, (aq (12 * x✝¹ + j) * (HT (bs 1 y z + b) (12 * x✝¹ + j) * HT (bs 2 y z + d) (12 * x✝¹ + j) / 67108864 + 1) + 67108863) / 67108864 * HT (bs 0 y z + a) (12 * x✝¹ + j) ≤ ∑ j ∈ range 12, (aq (12 * x✝¹ + j) * (HT (bs 1 y z + b) (12 * x✝¹ + j) * HT (bs 2 y z + d) (12 * x✝¹ + j) / 67108864 + 1) + 67108863) / 67108864 * HT (bs 0 y z + a) (12 * x✝¹ + j)
    · exact le_rfl) ((k y hy z hz b hb d hd a ha).2.trans (Nat.le_add_right _ _))
  --> B : ∀ (x : Space), (∑ j ∈ range NH, am2 j * (G (oU + j)) x) * 1125899906842624 ≤ ↑thN
  have S : ∀ f : ℕ → ℝ, ∑ j ∈ range NH, (if j < oF then 0 else f j) = ∑ j ∈ range NF, f (oF + j) := fun f => by
    --> f : ℕ → ℝ  ⊢ (∑ j ∈ range NH, if j < oF then 0 else f j) = ∑ j ∈ range NF, f (oF + j)
    rw [NH, sum_range_add, sum_eq_zero fun j h => if_pos (mem_range.1 h)]; /-> ⊢ (0 + ∑ x ∈ range NF, if oF + x < oF then 0 else f (oF + x)) = ∑ j ∈ range NF, f (oF + j) -/ simp
  simp only [am1, am2, sub_mul, ite_mul, zero_mul, sum_sub_distrib, S, ← sum_filter, R, Nat.add_sub_cancel_left] at A B
  --> A : ∀ (x : Space), (∑ x_1 ∈ range NU, tu 2 x_1 * (G (oU + x_1)) x) * 1125899906842624 - (∑ x_1 ∈ range NF, be x_1 * (G (oU + (oF + x_1))) x) * 1125899906842624 ≤ ↑levN
  --> B : ∀ (x : Space), (∑ x_1 ∈ range NF, be x_1 * gs (oU + (oF + x_1)) * (G (oU + (oF + x_1))) x) * 1125899906842624 ≤ ↑thN
  obtain ⟨v, v1, v2⟩ := poin_sum (range NF) be (fun f => gs (oU + (oF + f))) (fun f => vec (gc (oU + (oF + f)))) (fun f _ => ⟨(exp_pos _).le, gs_pos _⟩) th
    (fun x => le_of_mul_le_mul_right ((B x).trans b) (by norm_num)) e
  --> v : ℝ
  --> v1 : v ≤ th * (Tk e) e + ∑ i ∈ range NF, be i * (ip (N (gs (oU + (oF + i))) (vec (gc (oU + (oF + i)))))) e ^ 2
  --> v2 : HI (fun x => (∑ i ∈ range NF, be i * (N (gs (oU + (oF + i))) (vec (gc (oU + (oF + i))))) x) * e x ^ 2) v
  have := (hip (Mu (UT 2) e) e).le (v2.add ((hip e e).mul lev)) fun x => by
    --> x : Space
    --> ⊢ ((Mu (UT 2)) e) x * e x ≤ (∑ i ∈ range NF, be i * (N (gs (oU + (oF + i))) (vec (gc (oU + (oF + i))))) x) * e x ^ 2 + lev * (e x * e x)
    have := mul_le_mul_of_nonneg_right ((A x).trans a) (sq_nonneg (e x))
    --> this : ((∑ x_1 ∈ range NU, tu 2 x_1 * (G (oU + x_1)) x) * 1125899906842624 - (∑ x_1 ∈ range NF, be x_1 * (G (oU + (oF + x_1))) x) * 1125899906842624) * e x ^ 2 ≤ lev * 1125899906842624 * e x ^ 2
    simp only [Mu_ap, UT, ssum, ssmul, G] at this ⊢; /-> this : ((∑ x_1 ∈ range NU, tu 2 x_1 * (N (gs (oU + x_1)) (vec (gc (oU + x_1)))) x) * 1125899906842624 - (∑ x_1 ∈ range NF, be x_1 * (N (gs (oU + (oF + x_1))) (vec (gc (oU + (oF + x_1))))) x) * 1125899906842624) * e x ^ 2 ≤ lev * 1125899906842624 * e x ^ 2  ⊢ (∑ x_1 ∈ range NU, tu 2 x_1 * (N (gs (oU + x_1)) (vec (gc (oU + x_1)))) x) * e x * e x ≤ … -/ linarith
  --> this : (ip ((Mu (UT 2)) e)) e ≤ v + lev * (ip e) e
  simp only [Pb_ip, Gf, G, mul_assoc, ← sq]; /-> ⊢ (ip ((Mu (UT 2)) e)) e ≤ th * (Tk e) e + ∑ f ∈ range NF, be f * (ip (N (gs (oU + (oF + f))) (vec (gc (oU + (oF + f)))))) e ^ 2 + lev * (ip e) e -/ linarith
lemma mult {s} (l : s < 2) (z e : S3) : 0 ≤ 2 * ip z e + rho * Tk e e + lam s * ip (Ao e) e + km s * ip e e + Sform s z z := by
  refine dual_ineq _ _ _ _ _ _ _ (fun x y hx => ?_) z e
  --> x y : ℝ;  hx : 0 ≤ x
  --> ⊢ 0 < rho * (x + y ^ 2) / 2 + lam s * cos (1.5 * y) + km s ∧ 1 ≤ (rho * (x + y ^ 2) / 2 + lam s * cos (1.5 * y) + km s) * ∑ i ∈ range (nI + nA s), Sc s i * (rexp (-|St s i| * x / 4) * rexp (-|Su s i| * y ^ 2 / 4))
  obtain ⟨r0, n0, t0, x0, y0, xy, yn⟩ := f12 H
  --> r0 : 0 < rho;  n0 : 0 < nI;  t0 : sIt 0 = 0;  x0 : mg 0 0 = 0;  y0 : mg 1 0 = 0
  --> xy : mg 0 NM ≤ mg 1 NM ^ 2;  yn : ∀ j < NM + 1, 0 ≤ mg 1 j
  obtain ⟨A, B⟩ := f14 H s l
  --> A : 1 ≤ (rho * mg 0 NM / 2 - |lam s| + km s) * sIc 0
  --> B : ∀ i < NM, ∀ j < NM, 1 ≤ (rho * mg 0 i / 2 + mz s j) * ∑ k ∈ range (nI + nA s), mx s (i + 1) k * my s (j + 1) k
  have P := fun k (h : k ∈ range (nI + nA s)) => (f13 H s l k (mem_range.1 h)).1
  --> P : ∀ k ∈ range (nI + nA s), 0 ≤ Sc s k
  have K : ∀ {a b c d : ℝ}, 1 ≤ a * b → 0 ≤ b → a ≤ c → b ≤ d → 0 < c ∧ 1 ≤ c * d := fun {a b c d} p q r t => by
    --> a b c d : ℝ;  p : 1 ≤ a * b;  q : 0 ≤ b;  r : a ≤ c;  t : b ≤ d  ⊢ 0 < c ∧ 1 ≤ c * d
    have : 0 < a := by nlinarith
    exact ⟨by linarith, by nlinarith⟩
  rcases le_or_gt (mg 0 NM) (x + y ^ 2) with h | h
  --> h : mg 0 NM ≤ x + y ^ 2
  · have m : 0 ∈ range (nI + nA s) := by simp [n0]
    refine K A (by simpa [Sc, n0] using P 0 m) ?_ (le_trans (by simp [Sc, St, Su, n0, t0]) (single_le_sum (fun k h => by have := P k h; positivity) m))
    --> ⊢ rho * mg 0 NM / 2 - |lam s| + km s ≤ rho * (x + y ^ 2) / 2 + lam s * cos (1.5 * y) + km s
    have := neg_le_of_abs_le ((abs_mul _ _).trans_le (mul_le_of_le_one_right (abs_nonneg (lam s)) (abs_cos_le_one (1.5 * y))))
    --> this : -|lam s| ≤ lam s * cos (1.5 * y)
    nlinarith
  --> h : x + y ^ 2 < mg 0 NM
  have p : 0 < NM := Nat.pos_of_ne_zero fun z => by rw [z] at h; /-> h : x + y ^ 2 < mg 0 0;  z : NM = 0  ⊢ False -/ linarith [sq_nonneg y]
  obtain ⟨i, i0, i1, i2⟩ := cover (mg 0) p (x0.le.trans hx) (by linarith [sq_nonneg y])
  --> i : ℕ;  i0 : i < NM;  i1 : mg 0 i ≤ x;  i2 : x ≤ mg 0 (i + 1)
  obtain ⟨j, j0, j1, j2⟩ := cover (mg 1) p (y0.le.trans (abs_nonneg y)) (abs_le_of_sq_le_sq (by linarith) (yn _ (by omega)))
  --> j : ℕ;  j0 : j < NM;  j1 : mg 1 j ≤ |y|;  j2 : |y| ≤ mg 1 (j + 1)
  have j3 := pow_le_pow_left₀ (yn j (by omega)) j1 2
  --> j3 : mg 1 j ^ 2 ≤ |y| ^ 2
  have j4 := pow_le_pow_left₀ (abs_nonneg y) j2 2
  --> j4 : |y| ^ 2 ≤ mg 1 (j + 1) ^ 2
  rw [sq_abs] at j3 j4
  --> j3 : mg 1 j ^ 2 ≤ y ^ 2;  j4 : y ^ 2 ≤ mg 1 (j + 1) ^ 2
  refine K (B i i0 j j0) (sum_nonneg fun k h => by have := P k h; unfold mx my; positivity) ?_ (sum_le_sum fun k h => ?_)
  --> ⊢ rho * mg 0 i / 2 + mz s j ≤ rho * (x + y ^ 2) / 2 + lam s * cos (1.5 * y) + km s
  · have a : |cos (1.5 * y) - cos (1.5 * mg 1 j)| ≤ 1.5 * (mg 1 (j + 1) - mg 1 j) := by
      rw [← cos_abs (1.5 * y), abs_mul, abs_of_pos (a := (1.5:ℝ)) (by norm_num)]
      --> ⊢ |cos (1.5 * |y|) - cos (1.5 * mg 1 j)| ≤ 1.5 * (mg 1 (j + 1) - mg 1 j)
      exact (abs_cos_sub_cos_le _ _).trans (abs_le.2 ⟨by linarith, by linarith⟩)
    have := neg_le_of_abs_le ((abs_mul _ _).trans_le (mul_le_mul_of_nonneg_left a (abs_nonneg (lam s))))
    --> this : -(|lam s| * (1.5 * (mg 1 (j + 1) - mg 1 j))) ≤ lam s * (cos (1.5 * y) - cos (1.5 * mg 1 j))
    unfold mz; /-> ⊢ rho * mg 0 i / 2 + (rho * mg 1 j ^ 2 / 2 + lam s * cos (1.5 * mg 1 j) - |lam s| * (1.5 * (mg 1 (j + 1) - mg 1 j)) + km s) ≤ … -/ linarith [mul_le_mul_of_nonneg_left (add_le_add i1 j3) r0.le]
  --> k : ℕ;  h : k ∈ range (nI + nA s)
  --> ⊢ mx s (i + 1) k * my s (j + 1) k ≤ Sc s k * (rexp (-|St s k| * x / 4) * rexp (-|Su s k| * y ^ 2 / 4))
  · have := P k h
    --> this : 0 ≤ Sc s k
    simp only [mx, my, mul_assoc, neg_mul]; /-> ⊢ Sc s k * (rexp (-(|St s k| * mg 0 (i + 1)) / 4) * rexp (-(|Su s k| * mg 1 (j + 1) ^ 2) / 4)) ≤ Sc s k * (rexp (-(|St s k| * x) / 4) * rexp (-(|Su s k| * y ^ 2) / 4)) -/ gcongr
lemma core1 {s} (l : s < 2) (w v e z : S3) (h : ∀ k, hat k v = (2 / (1 / 100000000000) * (1 - exp (-(1 / 100000000000) * p2 k / 4))) • hat k w) :
    Fw s w w + 10000 * ip v w + 2 * ip (v + Rw s w - z) e - Sform s z z ≤
    h0 (w + e) (w + e) + ip (Mu Us (w + e)) (w + e) + kap s * ip (w + e) (w + e) + lam s * ip (Ao (w + e)) (w + e) + ip (Pb (w + e)) (w + e) := by
  have a1 := heat_ineq (s := 1 / 10000) (by norm_num) (by norm_num) w v e h
  --> a1 : 0 ≤ 2 * ((Tk w) e - (ip v) e) + 1 / 10000 * (Tk e) e + (1 / 10000)⁻¹ * ((Tk w) w - (ip v) w)
  have a2 := mult H l z e
  --> a2 : 0 ≤ 2 * (ip z) e + rho * (Tk e) e + lam s * (ip (Ao e)) e + km s * (ip e) e + ((Sform s) z) z
  have a3 := crude H e
  --> a3 : (ip ((Mu (UT 2)) e)) e ≤ th * (Tk e) e + (ip (Pb e)) e + lev * (ip e) e
  have b0 := lad H (A := 0) (by simp) w e
  --> b0 : ((Vn (vec (rn 0))) (w + e)) (w + e) ≤ (1 + lal 0) * ((Vn (vec (rn 0))) w) w + ltw 0 * (Tk w) w + cu0 0 0 * (ip w) w + (ip ((Mu (UA 0 0)) w)) w + 2 * (cu0 1 0 * (ip w) e + (ip ((Mu (UA 1 0)) w)) e) + lte 0 * (Tk e) e + cu0 2 0 * (ip e) e + (ip ((Mu (UA 2 0)) e)) e
  have b1 := lad H (A := 1) (by simp) w e
  --> b1 : ((Vn (vec (rn 1))) (w + e)) (w + e) ≤ (1 + lal 1) * ((Vn (vec (rn 1))) w) w + ltw 1 * (Tk w) w + cu0 0 1 * (ip w) w + (ip ((Mu (UA 0 1)) w)) w + 2 * (cu0 1 1 * (ip w) e + (ip ((Mu (UA 1 1)) w)) e) + lte 1 * (Tk e) e + cu0 2 1 * (ip e) e + (ip ((Mu (UA 2 1)) e)) e
  have b2 := lad H (A := 2) (by simp) w e
  --> b2 : ((Vn (vec (rn 2))) (w + e)) (w + e) ≤ (1 + lal 2) * ((Vn (vec (rn 2))) w) w + ltw 2 * (Tk w) w + cu0 0 2 * (ip w) w + (ip ((Mu (UA 0 2)) w)) w + 2 * (cu0 1 2 * (ip w) e + (ip ((Mu (UA 1 2)) w)) e) + lte 2 * (Tk e) e + cu0 2 2 * (ip e) e + (ip ((Mu (UA 2 2)) e)) e
  have U : ∀ m f, Mu (UT m) f = ∑ A ∈ range 3, zn A • Mu (UA m A) f - Mu Us f := fun m f => by
    --> m : ℕ;  f : S3  ⊢ (Mu (UT m)) f = ∑ A ∈ range 3, zn A • (Mu (UA m A)) f - (Mu Us) f
    rw [Mu_comm, UT_eq H]; simp only [map_sub, map_sum, map_smul]; /-> ⊢ ∑ x ∈ range 3, zn x • (Mu f) (UA m x) - (Mu f) Us = ∑ A ∈ range 3, zn A • (Mu (UA m A)) f - (Mu Us) f -/ simp only [Mu_comm f]
  have c1 : ip (Mu Us e) w = ip (Mu Us w) e := (hip ..).eq (hip ..) fun x => by simp only [Mu_ap]; /-> x : Space  ⊢ Us x * e x * w x = Us x * w x * e x -/ ring
  have c3 : ip (Pb e) w = ip (Pb w) e := by simp only [Pb_ip, mul_right_comm]
  rw [h0_eq]
  --> ⊢ … ≤ (Tk (w + e)) (w + e) - ∑ A ∈ range 3, zn A * ((Vn (vec (rn A))) (w + e)) (w + e) + (ip ((Mu Us) (w + e))) (w + e) + kap s * (ip (w + e)) (w + e) + lam s * (ip (Ao (w + e))) (w + e) + (ip (Pb (w + e))) (w + e)
  simp only [sum_range_succ, sum_range_zero]
  --> ⊢ … ≤ (Tk (w + e)) (w + e) - (0 + zn 0 * ((Vn (vec (rn 0))) (w + e)) (w + e) + zn 1 * ((Vn (vec (rn 1))) (w + e)) (w + e) + zn 2 * ((Vn (vec (rn 2))) (w + e)) (w + e)) + (ip ((Mu Us) (w + e))) (w + e) + kap s * (ip (w + e)) (w + e) + lam s * (ip (Ao (w + e))) (w + e) + (ip (Pb (w + e))) (w + e)
  generalize Vn (vec (rn 0)) (w + e) (w + e) = v0 at *
  --> v0 : ℝ
  --> b0 : v0 ≤ (1 + lal 0) * ((Vn (vec (rn 0))) w) w + ltw 0 * (Tk w) w + cu0 0 0 * (ip w) w + (ip ((Mu (UA 0 0)) w)) w + 2 * (cu0 1 0 * (ip w) e + (ip ((Mu (UA 1 0)) w)) e) + lte 0 * (Tk e) e + cu0 2 0 * (ip e) e + (ip ((Mu (UA 2 0)) e)) e
  --> ⊢ … ≤ (Tk (w + e)) (w + e) - (0 + zn 0 * v0 + … + …) + (ip ((Mu Us) (w + e))) (w + e) + kap s * (ip (w + e)) (w + e) + lam s * (ip (Ao (w + e))) (w + e) + (ip (Pb (w + e))) (w + e)
  generalize Vn (vec (rn 1)) (w + e) (w + e) = v1 at *
  --> v1 : ℝ
  --> b1 : v1 ≤ (1 + lal 1) * ((Vn (vec (rn 1))) w) w + ltw 1 * (Tk w) w + cu0 0 1 * (ip w) w + (ip ((Mu (UA 0 1)) w)) w + 2 * (cu0 1 1 * (ip w) e + (ip ((Mu (UA 1 1)) w)) e) + lte 1 * (Tk e) e + cu0 2 1 * (ip e) e + (ip ((Mu (UA 2 1)) e)) e
  --> ⊢ … ≤ (Tk (w + e)) (w + e) - (0 + zn 0 * v0 + zn 1 * v1 + …) + (ip ((Mu Us) (w + e))) (w + e) + kap s * (ip (w + e)) (w + e) + lam s * (ip (Ao (w + e))) (w + e) + (ip (Pb (w + e))) (w + e)
  generalize Vn (vec (rn 2)) (w + e) (w + e) = v2 at *
  --> v2 : ℝ
  --> b2 : v2 ≤ (1 + lal 2) * ((Vn (vec (rn 2))) w) w + ltw 2 * (Tk w) w + cu0 0 2 * (ip w) w + (ip ((Mu (UA 0 2)) w)) w + 2 * (cu0 1 2 * (ip w) e + (ip ((Mu (UA 1 2)) w)) e) + lte 2 * (Tk e) e + cu0 2 2 * (ip e) e + (ip ((Mu (UA 2 2)) e)) e
  --> ⊢ … ≤ (Tk (w + e)) (w + e) - (0 + zn 0 * v0 + zn 1 * v1 + zn 2 * v2) + (ip ((Mu Us) (w + e))) (w + e) + kap s * (ip (w + e)) (w + e) + lam s * (ip (Ao (w + e))) (w + e) + (ip (Pb (w + e))) (w + e)
  simp only [Fw, Rw, rho, km, k1, tu0, LinearMap.comp_apply, LinearMap.id_apply, LinearMap.add_apply, LinearMap.sub_apply, LinearMap.smul_apply, U, map_add, map_sub, map_smul,
    smul_eq_mul, sum_range_succ, sum_range_zero, zero_add, c1, c3, ip_comm e w, Tk_comm e w, A_comm e w, show zn 0 = 4 from rfl, show zn 1 = 1 from rfl, show zn 2 = 1 from rfl] at a2 a3 ⊢
  --> a2 : 0 ≤ 2 * (ip z) e + (1 - 1e-4 - th - (4 * lte 0 + 1 * lte 1 + 1 * lte 2)) * (Tk e) e + lam s * (ip (Ao e)) e + (kap s - (4 * cu0 2 0 + 1 * cu0 2 1 + 1 * cu0 2 2) - lev) * (ip e) e + ((Sform s) z) z
  --> a3 : 4 * (ip ((Mu (UA 2 0)) e)) e + 1 * (ip ((Mu (UA 2 1)) e)) e + 1 * (ip ((Mu (UA 2 2)) e)) e - (ip ((Mu Us) e)) e ≤ …
  --> ⊢ (long)
  linarith
lemma S0_eq {s} (l : s < 2) (m k) : S0 2 m k / (π * rp) + S0 s m k / (π * rp) = Sform s (B1 m) (B1 k) := by
  have A : ∀ (x y) (c d : ℕ → ℝ), 0 < x → 0 < y → Sform s (N x (vec c)) (N y (vec d)) =
      (sk 2 (x + y) (c 0 - d 0) (c 1 - d 1) (c 2 - d 2) + sk s (x + y) (c 0 - d 0) (c 1 - d 1) (c 2 - d 2)) / (π * rp) := fun x y c d p q => by
    --> x y : ℝ;  c d : ℕ → ℝ;  p : 0 < x;  q : 0 < y
    --> ⊢ ((Sform s) (N x (vec c))) (N y (vec d)) = (sk 2 (x + y) (c 0 - d 0) (c 1 - d 1) (c 2 - d 2) + sk s (x + y) (c 0 - d 0) (c 1 - d 1) (c 2 - d 2)) / (π * rp)
    simp only [Sform, LinearMap.sum_apply, LinearMap.smul_apply, smul_eq_mul]
    --> ⊢ ∑ x_1 ∈ range (nI + nA s), Sc s x_1 * ((GF (St s x_1) (Su s x_1)) (N x (vec c))) (N y (vec d)) = …
    rw [sum_congr rfl fun k h => by rw [GF_N p q (f13 H s l k (mem_range.1 h)).2.1 (f13 H s l k (mem_range.1 h)).2.2], sum_range_add]
    simp only [sk, if_true, if_neg l.ne]; rw [add_div, sum_div, sum_div]
    congr 1 <;> refine sum_congr rfl fun k h => ?_
    --> h : k ∈ range nI
    --> ⊢ Sc s k * (rexp (-(((vec c).ofLp 0 - (vec d).ofLp 0) ^ 2 + ((vec c).ofLp 2 - (vec d).ofLp 2) ^ 2) / (x + y + St s k) + -((vec c).ofLp 1 - (vec d).ofLp 1) ^ 2 / (x + y + Su s k)) / ((x + y + St s k) * √(x + y + Su s k)) / (π * √π)) = sIc k * si (-((c 0 - d 0) * (c 0 - d 0) + (c 2 - d 2) * (c 2 - d 2)) + -((c 1 - d 1) * (c 1 - d 1))) (x + y + sIt k) / (π * rp)
    · simp [Sc, St, Su, mem_range.1 h, si, vec, rp, mul_div_assoc, ← sq, add_div]
    --> h : k ∈ range (nA s)
    --> ⊢ Sc s (nI + k) * (rexp (-(((vec c).ofLp 0 - (vec d).ofLp 0) ^ 2 + ((vec c).ofLp 2 - (vec d).ofLp 2) ^ 2) / (x + y + St s (nI + k)) + -((vec c).ofLp 1 - (vec d).ofLp 1) ^ 2 / (x + y + Su s (nI + k))) / ((x + y + St s (nI + k)) * √(x + y + Su s (nI + k))) / (π * √π)) = sAc s k * sa (-((c 0 - d 0) * (c 0 - d 0) + (c 2 - d 2) * (c 2 - d 2))) (-((c 1 - d 1) * (c 1 - d 1))) (x + y + sAt s k) (x + y + sAu s k) / (π * rp)
    · simp [Sc, St, Su, sa, vec, rp, mul_div_assoc, ← sq]
  simp only [S0, B1]
  rw [LinearMap.BilinForm.sum_left]
  simp only [map_sum, map_smul, LinearMap.smul_apply, smul_eq_mul, A _ _ _ _ (cs_pos _ _) (cs_pos _ _), sum_div, ← sum_add_distrib]
  refine sum_congr rfl fun a _ => sum_congr rfl fun b _ => ?_
  --> a : ℕ;  x✝¹ : a ∈ range (l1 m);  b : ℕ;  x✝ : b ∈ range (l1 k)  ⊢ (long)
  split_ifs with z
  --> z : cw m a = 0 ∨ cw k b = 0
  --> ⊢ 0 / (π * rp) + 0 / (π * rp) = cw k b * (cw m a * ((sk 2 (cs m a + cs k b) (cc m a 0 - cc k b 0) (cc m a 1 - cc k b 1) (cc m a 2 - cc k b 2) + sk s (cs m a + cs k b) (cc m a 0 - cc k b 0) (cc m a 1 - cc k b 1) (cc m a 2 - cc k b 2)) / (π * rp)))
  · rcases z with z | z <;> simp [z]
  --> z : ¬(cw m a = 0 ∨ cw k b = 0)  ⊢ (long)
  · ring
lemma S4_eq {s} (l : s < 2) (m k) (z : ¬(m < N1 ∧ k < N1 ∧ tri (mj m) (mj k) < tri m k)) : S4 s m k = Sform s (B1 m) (B1 k) := by
  have t : ∀ a b, tri a b = tri b a := fun a b => by simp only [tri, max_comm, min_comm]
  unfold S4 S1; by_cases h : k ≤ m
  --> h : k ≤ m  ⊢ (long)
  · simp only [if_pos h, if_pos (And.intro h z), S0_eq H l]
  --> h : ¬k ≤ m  ⊢ (long)
  · rw [t (mj m), t m, and_left_comm] at z
    --> z : ¬(k < N1 ∧ m < N1 ∧ tri (mj k) (mj m) < tri k m)  ⊢ (long)
    simp only [if_neg h, if_pos (And.intro (not_le.1 h).le z), S0_eq H l, Sform_comm]
lemma mj_eq {m} (h : m < N1) : l1 (mj m) = l1 m ∧ ∀ a < l1 m, cw (mj m) a = cw m a ∧ cs (mj m) a = cs m a ∧
    cc (mj m) a 0 = cc m a 0 ∧ cc (mj m) a 1 = cc m a 1 ∧ cc (mj m) a 2 = -cc m a 2 := by
  obtain ⟨-, l, g, x, y, z⟩ := (f40 H).2 m h
  --> l : l1 (mj m) = l1 m;  g : gl (ix (mj m)) = gl (ix m);  x : mj m = m ∨ gc (ix (mj m)) 0 = gc (ix m) 0
  --> y : mj m = m ∨ gc (ix (mj m)) 1 = gc (ix m) 1;  z : gc (ix (mj m)) 2 = -gc (ix m) 2
  have g : gs _ = gs _ := congrArg exp g
  --> g : gs (ix (mj m)) = gs (ix m)
  replace x : gc (ix (mj m)) 0 = gc (ix m) 0 := x.elim (fun h => by rw [h]) id
  replace y : gc (ix (mj m)) 1 = gc (ix m) 1 := y.elim (fun h => by rw [h]) id
  have n := (f1 H).1
  --> n : 3 ≤ NU
  generalize mj m = k at *
  --> k : ℕ;  l : l1 k = l1 m;  g✝ : gl (ix k) = gl (ix m);  z : gc (ix k) 2 = -gc (ix m) 2
  --> g : gs (ix k) = gs (ix m);  x : gc (ix k) 0 = gc (ix m) 0;  y : gc (ix k) 1 = gc (ix m) 1
  --> ⊢ l1 k = l1 m ∧ ∀ a < l1 m, cw k a = cw m a ∧ cs k a = cs m a ∧ cc k a 0 = cc m a 0 ∧ cc k a 1 = cc m a 1 ∧ cc k a 2 = -cc m a 2
  have p : (k < nP ↔ m < nP) ∧ (k < 2 * nP ↔ m < 2 * nP) := by unfold l1 at l; /-> l : (if k < nP then 2 + NU else if k < 2 * nP then 2 else 1) = if m < nP then 2 + NU else if m < 2 * nP then 2 else 1 -/ split_ifs at l <;> omega
  refine ⟨l, fun a ha => ?_⟩
  --> a : ℕ;  ha : a < l1 m
  simp only [ix, cw, cs, cc, p, l1] at g x y z ha ⊢
  --> ha : a < if m < nP then 2 + NU else if m < 2 * nP then 2 else 1
  --> g : gs (if m < nP then k else if m < 2 * nP then k - nP else k - 2 * nP) = gs (if m < nP then m else if m < 2 * nP then m - nP else m - 2 * nP)
  --> x : gc (if m < nP then k else if m < 2 * nP then k - nP else k - 2 * nP) 0 = gc (if m < nP then m else if m < 2 * nP then m - nP else m - 2 * nP) 0
  --> y : gc (if m < nP then k else if m < 2 * nP then k - nP else k - 2 * nP) 1 = gc (if m < nP then m else if m < 2 * nP then m - nP else m - 2 * nP) 1
  --> z : gc (if m < nP then k else if m < 2 * nP then k - nP else k - 2 * nP) 2 = -gc (if m < nP then m else if m < 2 * nP then m - nP else m - 2 * nP) 2
  --> ⊢ (long)
  by_cases u : m < nP
  --> u : m < nP  ⊢ (long)
  · simp only [if_pos u] at g x y z ha ⊢
    --> g : gs k = gs m;  x : gc k 0 = gc m 0;  y : gc k 1 = gc m 1;  z : gc k 2 = -gc m 2;  ha : a < 2 + NU
    --> ⊢ (long)
    split_ifs
    --> h✝ : a < 2
    --> ⊢ 200000000000 * (1 - 2 * ↑a) = 200000000000 * (1 - 2 * ↑a) ∧ gs k + ↑a / 100000000000 = gs m + ↑a / 100000000000 ∧ gc k 0 = gc m 0 ∧ gc k 1 = gc m 1 ∧ gc k 2 = -gc m 2
    · exact ⟨rfl, by rw [g], x, y, z⟩
    --> h✝ : ¬a < 2
    --> ⊢ -tu 1 (a - 2) * ov (oU + (a - 2)) k = -tu 1 (a - 2) * ov (oU + (a - 2)) m ∧ pS (oU + (a - 2)) k = pS (oU + (a - 2)) m ∧ pC (oU + (a - 2)) k 0 = pC (oU + (a - 2)) m 0 ∧ pC (oU + (a - 2)) k 1 = pC (oU + (a - 2)) m 1 ∧ pC (oU + (a - 2)) k 2 = -pC (oU + (a - 2)) m 2
    · simp [ov, gdd, pS, pC, sum_range_succ, g, x, y, z, (f40 H).1 (a - 2) (by omega), neg_div]
  --> u : ¬m < nP  ⊢ (long)
  · by_cases v : m < 2 * nP <;> simp only [u, v, if_true, if_false] at g x y z ⊢ <;> simp [g, x, y, z]
lemma S2_eq {s} (l : s < 2) (m k) : S2 s m k = Sform s (B1 m) (B1 k) := by
  unfold S2; split_ifs with h
  swap; /-> h : ¬(m < N1 ∧ k < N1 ∧ tri (mj m) (mj k) < tri m k)  ⊢ S4 s m k = ((Sform s) (B1 m)) (B1 k) -/ · exact S4_eq H l m k h
  --> h : m < N1 ∧ k < N1 ∧ tri (mj m) (mj k) < tri m k  ⊢ S4 s (mj m) (mj k) = ((Sform s) (B1 m)) (B1 k)
  have : ∀ s, S0 s (mj m) (mj k) = S0 s m k := fun s => by
    --> l : s✝ < 2  ⊢ S0 s (mj m) (mj k) = S0 s m k
    unfold S0; rw [(mj_eq H h.1).1, (mj_eq H h.2.1).1]
    refine sum_congr rfl fun a p => sum_congr rfl fun b q => ?_
    --> a : ℕ;  p : a ∈ range (l1 m);  b : ℕ;  q : b ∈ range (l1 k)
    --> ⊢ (if cw (mj m) a = 0 ∨ cw (mj k) b = 0 then 0 else cw (mj m) a * sk s (cs (mj m) a + cs (mj k) b) (cc (mj m) a 0 - cc (mj k) b 0) (cc (mj m) a 1 - cc (mj k) b 1) (cc (mj m) a 2 - cc (mj k) b 2) * cw (mj k) b) = if cw m a = 0 ∨ cw k b = 0 then 0 else cw m a * sk s (cs m a + cs k b) (cc m a 0 - cc k b 0) (cc m a 1 - cc k b 1) (cc m a 2 - cc k b 2) * cw k b
    simp only [(mj_eq H h.1).2 a (mem_range.1 p), (mj_eq H h.2.1).2 b (mem_range.1 q), sk, ← neg_sub', neg_mul_neg]
  rw [S4_eq H l _ _ (by rw [((f40 H).2 m h.1).1, ((f40 H).2 k h.2.1).1]; omega), ← S0_eq H l, ← S0_eq H l, this, this]
lemma phi_on : ∀ p < M, ∀ q < M, ip (phi p) (phi q) = if p = q then 1 else 0 := by
  suffices ∀ m ≤ M, ∀ p < m, ∀ q < m, ip (phi p) (phi q) = if p = q then 1 else 0 from this M le_rfl
  intro m; induction m with
  --> ⊢ 0 ≤ M → ∀ p < 0, ∀ q < 0, (ip (phi p)) (phi q) = if p = q then 1 else 0
  | zero => simp
  | succ m ih =>
    --> m : ℕ;  ih : m ≤ M → ∀ p < m, ∀ q < m, (ip (phi p)) (phi q) = if p = q then 1 else 0
    --> ⊢ m + 1 ≤ M → ∀ p < m + 1, ∀ q < m + 1, (ip (phi p)) (phi q) = if p = q then 1 else 0
    intro l; have ih := ih (by omega)
    --> l : m + 1 ≤ M;  ih : ∀ p < m, ∀ q < m, (ip (phi p)) (phi q) = if p = q then 1 else 0
    let f := ∑ i ∈ range n, Cd m i • G i
    have S : ∀ j, SC m j = ip (G j) f := fun j => by rw [ip_comm]; /-> j : ℕ  ⊢ SC m j = (ip f) (G j) -/ simp [f, SC, ip_G]
    have c : ∀ q, ∑ j ∈ range n, C q j * SC m j = ip (phi q) f := fun q => by simp [S, phi]
    have d : ∑ j ∈ range n, Cd m j * SC m j = ip f f := by rw [ip.sum_left]; /-> ⊢ ∑ j ∈ range n, Cd m j * SC m j = ∑ i ∈ range n, (ip (Cd m i • G i)) f -/ simp [S]
    have P := (f9 H).2.2 m l
    --> P : 0 < ∑ j ∈ range n, Cd m j * SC m j - ∑ q ∈ range m, (∑ j ∈ range n, C q j * SC m j) ^ 2
    simp only [c, d] at P
    --> P : 0 < (ip f) f - ∑ x ∈ range m, (ip (phi x)) f ^ 2
    have E : phi m = (√(ip f f - ∑ q ∈ range m, ip (phi q) f ^ 2))⁻¹ • (f - ∑ q ∈ range m, ip (phi q) f • phi q) := by
      rw [phi, sum_congr rfl fun i _ => by rw [C_eq l]]; simp only [c, d, div_eq_inv_mul, mul_smul, ← smul_sum, sub_smul, sum_sub_distrib, sum_smul]
      --> ⊢ (√((ip f) f - ∑ x ∈ range m, (ip (phi x)) f ^ 2))⁻¹ • (∑ x ∈ range n, Cd m x • G x - ∑ x ∈ range n, ∑ x_1 ∈ range m, (ip (phi x_1)) f • C x_1 x • G x) = (√((ip f) f - ∑ x ∈ range m, (ip (phi x)) f ^ 2))⁻¹ • …
      rw [sum_comm]; simp only [← smul_sum]; /-> ⊢ … • (∑ x ∈ range n, Cd m x • G x - ∑ x ∈ range m, (ip (phi x)) f • ∑ x_1 ∈ range n, C x x_1 • G x_1) = … -/ rfl
    clear_value f
    have O : ∀ q < m, ip (phi q) (phi m) = 0 := fun q h => by
      --> q : ℕ;  h : q < m  ⊢ (ip (phi q)) (phi m) = 0
      rw [E]; simp only [map_smul, map_sub, map_sum]
      --> ⊢ (√((ip f) f - ∑ q ∈ range m, (ip (phi q)) f ^ 2))⁻¹ • ((ip (phi q)) f - ∑ x ∈ range m, (ip (phi x)) f • (ip (phi q)) (phi x)) = 0
      rw [sum_congr rfl (f := fun x => ip (phi x) f • _) fun r k => by rw [ih q h r (mem_range.1 k)]]; /-> ⊢ … • ((ip (phi q)) f - ∑ r ∈ range m, (ip (phi r)) f • if q = r then 1 else 0) = 0 -/ simp [h]
    have U : ip (phi m) (phi m) = 1 := by
      nth_rw 1 [E]; simp only [map_smul, map_sub, map_sum, LinearMap.smul_apply, LinearMap.sub_apply, LinearMap.sum_apply]
      --> ⊢ (√((ip f) f - ∑ q ∈ range m, (ip (phi q)) f ^ 2))⁻¹ • ((ip f) (phi m) - ∑ x ∈ range m, (ip (phi x)) f • (ip (phi x)) (phi m)) = 1
      rw [sum_eq_zero (f := fun x => ip (phi x) f • _) fun r k => by rw [O r (mem_range.1 k), smul_zero], sub_zero, E]
      --> ⊢ … • (ip f) ((√((ip f) f - ∑ q ∈ range m, (ip (phi q)) f ^ 2))⁻¹ • (f - ∑ q ∈ range m, (ip (phi q)) f • phi q)) = 1
      simp only [map_smul, map_sub, map_sum, smul_eq_mul, ip_comm f (phi _), ← mul_assoc, ← sq]
      --> ⊢ (√((ip f) f - ∑ q ∈ range m, (ip (phi q)) f ^ 2))⁻¹ ^ 2 * ((ip f) f - ∑ q ∈ range m, (ip (phi q)) f ^ 2) = 1
      rw [inv_pow, sq_sqrt P.le, inv_mul_cancel₀ P.ne']
    intro p a q b
    --> p : ℕ;  a : p < m + 1;  q : ℕ;  b : q < m + 1
    rcases Nat.lt_succ_iff_lt_or_eq.1 a with a | a <;> rcases Nat.lt_succ_iff_lt_or_eq.1 b with b | b
    --> a : p < m;  b : q < m
    · exact ih p a q b
    --> a : p < m;  b : q = m
    · rw [b, O p a, if_neg a.ne]
    --> a : p = m;  b : q < m
    · rw [a, ip_comm, O q b, if_neg b.ne']
    --> a : p = m;  b : q = m
    · rw [a, b, U, if_pos rfl]
def Ph : ON (Fin M) := ⟨fun p => phi p, fun p q => by simpa [Fin.val_inj] using phi_on H p p.2 q q.2, ⟨0, (f9 H).1⟩⟩
lemma Ph_f (p) : (Ph H).f p = phi p := rfl
def Ep (t : ℕ) : S3 := ∑ p : Fin M, Et t p • phi p
lemma one {s} (l : s < 2) (u : S3) (v : Fin M → ℝ) (t : Fin NT → ℝ) : 2 * ∑ j, t j * ip (G (oT + j) - Ep j) u - bf (fun a b : Fin NT => At a b) t t ≤
    slack (Ph H) Us (lam s) (kap s) (fun p q => hk s p q) (fun p q => Ah s p q) (fun p q => De s p q) u (u + ∑ p, v p • (Ph H).f p) := by
  let I : Fin NF ⊕ Fin M ⊕ Fin M ⊕ Fin NT → ℕ := Sum.elim Fin.val fun i => NF + Sum.elim Fin.val (fun i => M + Sum.elim Fin.val (fun i : Fin NT => M + i.1) i) i
  let x : Fin NF ⊕ Fin M ⊕ Fin M ⊕ Fin NT → ℝ := Sum.elim (fun f => ip (Gf f) u) (Sum.elim (fun p => ip (phi p) u) (Sum.elim v t))
  have P := psd_map (f15 H s l) I (by rintro (i | i | i | i) <;> simp [I, NX] <;> omega) x
  --> P : 0 ≤ bf (fun a b => Qxx s (I a) (I b) + ∑ k ∈ range (nP + M), XX s (I a) k * YY s (I b) k) x x
  simp only [YY, sum_add_fin nP M, bf_factor] at P
  generalize (fun k : Fin nP ⊕ Fin M => ∑ i, x i * _) = a at P
  --> a : Fin nP ⊕ Fin M → ℝ
  --> P : 0 ≤ bf (fun i j => Qxx s (I i) (I j)) x x + 2 * bf (fun k j => Qax s (Sum.elim Fin.val (fun x => nP + ↑x) k) (I j)) a x + bf (fun k l => Qaa s (Sum.elim Fin.val (fun x => nP + ↑x) k) (Sum.elim Fin.val (fun x => nP + ↑x) l)) a a
  let Y := fun i => ∑ a ∈ range (l2 i), c2 s i a • B1 (i2 i a)
  let W : Fin nP ⊕ Fin M → S3 := Sum.elim (G ·) 0
  let V : Fin nP ⊕ Fin M → S3 := Sum.elim (GT ·) 0
  let B : Fin nP ⊕ Fin M → S3 := Sum.elim 0 (phi ·)
  obtain ⟨R, hR⟩ : ∃ R : Fin nP ⊕ Fin M → S3, ∀ j, R j = V j + Rw s (W j) - B j := ⟨_, fun _ => rfl⟩
  have R1 : ∀ j : Fin nP, R (.inl j) = B1 j + lam s • B1 (nP + j) + k1 s • B1 (2 * nP + j) + ∑ f ∈ range NF, OB j f • B1 (2 * nP + (oU + (oF + f))) := fun j => by
    --> j : Fin nP
    --> ⊢ R (Sum.inl j) = B1 ↑j + lam s • B1 (nP + ↑j) + k1 s • B1 (2 * nP + ↑j) + ∑ f ∈ range NF, OB (↑j) f • B1 (2 * nP + (oU + (oF + f)))
    simp [hR, V, W, B, Rw, B1_0 j.2, B1_1 j.2, B1_2, OB, O1_eq, Pb_ap, Gf]; /-> ⊢ GT ↑j + (lam s • Ao (G ↑j) + k1 s • G ↑j - (Mu (UT 1)) (G ↑j) + ∑ f ∈ range NF, (be f * (ip (G (oU + (oF + f)))) (G ↑j)) • G (oU + (oF + f))) = GT ↑j - (Mu (UT 1)) (G ↑j) + lam s • Ao (G ↑j) + k1 s • G ↑j + ∑ f ∈ range NF, (be f * (ip (G (oU + (oF + f)))) (G ↑j)) • G (oU + (oF + f)) -/ abel
  have R2 : ∀ j : Fin M, R (.inr j) = -∑ a ∈ range n, C j a • B1 (2 * nP + a) := fun j => by simp [hR, V, W, B, B1_2, phi]
  have eR : ∀ m j, SR s m (Sum.elim (Fin.val (n := nP)) (fun i : Fin M => nP + i.1) j) = Sform s (R j) (B1 m) := by
    rintro m (j | j) <;> simp [R1, R2, SR, SF, S2_eq H l]
  have eF : ∀ i j, FW s i j = Fw s (G i) (G j) + 10000 * ip (GT i) (G j) + lam s * (ip (B1 (nP + i)) (G j) - ip (Ao (G i)) (G j)) := fun i j => by
    --> i j : ℕ
    --> ⊢ FW s i j = ((Fw s) (G i)) (G j) + 10000 * (ip (GT i)) (G j) + lam s * ((ip (B1 (nP + i))) (G j) - (ip (Ao (G i))) (G j))
    have a : ip (N (gs i + 1 / 100000000000) (vec (gc i))) (G j) = ngn (gs i + 1 / 100000000000 + gs j) (gdd i j) := by
      rw [G, ip_N (by linarith [gs_pos i]) (gs_pos _), vec_d]; /-> ⊢ ng (gs i + 1 / 100000000000 + gs j) (∑ k ∈ range 3, (gc i k - gc j k) ^ 2) = … -/ rfl
    have b : ∀ k, ip (Mu (G i) (G k)) (G j) = ov k i * ngn (pS k i + gs j) (∑ a ∈ range 3, (pC k i a - gc j a) ^ 2) := fun k => by
      --> k : ℕ
      --> ⊢ (ip ((Mu (G i)) (G k))) (G j) = ov k i * ngn (pS k i + gs j) (∑ a ∈ range 3, (pC k i a - gc j a) ^ 2)
      rw [Mu_comm, Mu_G, ip.smul_left, G, ip_N (pS_pos _ _) (gs_pos _), vec_d]; /-> ⊢ ov k i * ng (pS k i + gs j) (∑ k_1 ∈ range 3, (pC k i k_1 - gc j k_1) ^ 2) = … -/ rfl
    simp only [FW, Fw, GT, LinearMap.comp_apply, LinearMap.id_apply, LinearMap.add_apply, LinearMap.sub_apply, LinearMap.smul_apply, LinearMap.sum_apply, Mu_comm (UT 0)]
    simp only [UT, LinearMap.add_apply, LinearMap.sub_apply, LinearMap.smul_apply, LinearMap.sum_apply, map_add, map_sub, map_smul, map_sum, smul_eq_mul,
      a, b, Pb_ip, OB, O1_eq, B1_2, Gf, ip_G, Tk_G, Vn_G]; ring
  have e1 : ∀ j k : Fin nP ⊕ Fin M, Qaa s (Sum.elim (Fin.val (n := nP)) (fun i : Fin M => nP + i.1) j) (Sum.elim (Fin.val (n := nP)) (fun i : Fin M => nP + i.1) k) =
      Fw s (W j) (W k) + 10000 * ip (V j) (W k) - 2 * ip (B j) (W k) - Sform s (R j) (R k) := fun j k => by
    --> j k : Fin nP ⊕ Fin M
    --> ⊢ Qaa s (Sum.elim Fin.val (fun i => nP + ↑i) j) (Sum.elim Fin.val (fun i => nP + ↑i) k) = ((Fw s) (W j)) (W k) + 10000 * (ip (V j)) (W k) - 2 * (ip (B j)) (W k) - ((Sform s) (R j)) (R k)
    simp only [Qaa, eR]; generalize R j = r
    --> r : S3  ⊢ (long)
    rcases k with k | k
    --> k : Fin nP  ⊢ (long)
    · rcases j with j | j <;> simp [R1, W, V, B, eF, B1_1, phi, ip_G]
    --> k : Fin M  ⊢ (long)
    · simp [R2, W]
  have e2 : ∀ (j : Fin nP ⊕ Fin M) i, Qax s (Sum.elim (Fin.val (n := nP)) (fun i : Fin M => nP + i.1) j) (I i) =
      Sform s (R j) (Y (I i)) - ip (W j) (Y (I i)) + Sum.elim (fun _ : Fin nP => (0:ℝ)) (fun p : Fin M => if i = .inr (.inl p) then 1 else 0) j := fun j i => by
    --> j : Fin nP ⊕ Fin M;  i : Fin NF ⊕ Fin M ⊕ Fin M ⊕ Fin NT
    --> ⊢ Qax s (Sum.elim Fin.val (fun i => nP + ↑i) j) (I i) = ((Sform s) (R j)) (Y (I i)) - (ip (W j)) (Y (I i)) + Sum.elim (fun x => 0) (fun p => if i = Sum.inr (Sum.inl p) then 1 else 0) j
    simp only [Qax, eR]; congr 1
    --> ⊢ ∑ x ∈ range (l2 (I i)), c2 s (I i) x * (((Sform s) (R j)) (B1 (i2 (I i) x)) - if Sum.elim Fin.val (fun i => nP + ↑i) j < nP then O1 (i2 (I i) x) … else 0) = …
    · rcases j with j | j <;> simp [Y, W, O1_eq, ip_comm (G _), mul_sub]
    --> ⊢ (if nP ≤ Sum.elim Fin.val (fun i => nP + ↑i) j ∧ I i + nP = NF + Sum.elim Fin.val (fun i => nP + ↑i) j then 1 else 0) = …
    · rcases j with j | j
      --> j : Fin nP
      --> ⊢ (if nP ≤ Sum.elim Fin.val (fun i => nP + ↑i) (Sum.inl j) ∧ I i + nP = NF + Sum.elim Fin.val (fun i => nP + ↑i) (Sum.inl j) then 1 else 0) = Sum.elim (fun x => 0) … (Sum.inl j)
      · exact if_neg fun h => j.2.not_ge h.1
      --> j : Fin M
      --> ⊢ (if nP ≤ Sum.elim Fin.val (fun i => nP + ↑i) (Sum.inr j) ∧ I i + nP = NF + Sum.elim Fin.val (fun i => nP + ↑i) (Sum.inr j) then 1 else 0) = Sum.elim (fun x => 0) … (Sum.inr j)
      · refine if_congr ?_ rfl rfl; /-> ⊢ … ↔ i = Sum.inr (Sum.inl j) -/ rcases i with i | i | i | i <;> simp [I] <;> omega
  have e3 : ∀ i j, Qxx s i j = (if i < NF then (if i = j then be i else 0) else if j < NF then 0 else Tg s (i - NF) (j - NF)) - Sform s (Y i) (Y j) := fun i j => by
    --> i j : ℕ
    --> ⊢ Qxx s i j = (if i < NF then if i = j then be i else 0 else if j < NF then 0 else Tg s (i - NF) (j - NF)) - ((Sform s) (Y i)) (Y j)
    rw [LinearMap.BilinForm.sum_left]; simp only [Qxx, SY, S2_eq H l, LinearMap.BilinForm.smul_left]; /-> ⊢ … - ∑ x ∈ range (l2 i), c2 s i x * ∑ x_1 ∈ range (l2 j), c2 s j x_1 * ((Sform s) (B1 (i2 i x))) (B1 (i2 j x_1)) = (if i < NF then if i = j then be i else 0 else if j < NF then 0 else Tg s (i - NF) (j - NF)) - ∑ x ∈ range (l2 i), c2 s i x * ((Sform s) (B1 (i2 i x))) (Y j) -/ simp only [Y, map_sum, map_smul, smul_eq_mul]
  simp only [e1, e2, e3, bf_add, bf_sub, bf_mul, ← bil] at P
  have eY : ∑ i, x i • Y (I i) = Pb u - lam s • Ao (∑ p, v p • phi p) + ∑ j, t j • G (oT + j) := by
    have : ∀ a : Fin n, B1 (nP + a) = Ao (G a) := fun a => B1_1 (a.2.trans_le (f9 H).2.1)
    have y1 : ∀ i : Fin NF, Y i = be i • Gf i := fun i => by simp [Y, l2, c2, i2, B1_2, Gf]
    have y2 : ∀ i : Fin M, Y (NF + i) = 0 := fun i => by simp [Y, c2]
    have y3 : ∀ i : Fin M, Y (NF + (M + i)) = -(lam s • Ao (phi i)) := fun i => by
      --> i : Fin M  ⊢ Y (NF + (M + ↑i)) = -(lam s • Ao (phi ↑i))
      simp [Y, l2, c2, i2]; /-> ⊢ ∑ x ∈ range n, (lam s * C (↑i) x) • B1 (nP + x) = lam s • Ao (phi ↑i) -/ simp [sum_range, this, phi, smul_sum, mul_smul]
    have y4 : ∀ i : Fin NT, Y (NF + (M + (M + i))) = G (oT + i) := fun i => by simp [Y, l2, c2, i2, B1_2]
    simp [x, I, y1, y2, y3, y4, Pb_ap, sum_range, smul_sum, smul_smul, mul_comm]; /-> ⊢ ∑ a₁, (be ↑a₁ * (ip (Gf ↑a₁)) u) • Gf ↑a₁ + (-∑ x, (v x * lam s) • Ao (phi ↑x) + ∑ a₂, t a₂ • G (oT + ↑a₂)) = ∑ i, (be ↑i * (ip (Gf ↑i)) u) • Gf ↑i - ∑ x, (v x * lam s) • Ao (phi ↑x) + ∑ a₂, t a₂ • G (oT + ↑a₂) -/ abel
  have eZ : ∑ j, a j • R j = ∑ j, a j • V j + Rw s (∑ j, a j • W j) - ∑ j, a j • B j := by
    simp only [hR, smul_add, smul_sub, sum_add_distrib, sum_sub_distrib, map_sum, map_smul]
  have eB : bf (fun j i => Sum.elim (fun _ : Fin nP => (0:ℝ)) (fun p : Fin M => if i = .inr (.inl p) then 1 else 0) j) a x = ip (∑ j, a j • B j) u := by simp [bf, B, x]
  --> eB : bf (fun j i => Sum.elim (fun x => 0) (fun p => if i = Sum.inr (Sum.inl p) then 1 else 0) j) a x = (ip (∑ j, a j • B j)) u
  have eT : bf (fun i j => if I i < NF then (if I i = I j then be (I i) else 0) else if I j < NF then 0 else Tg s (I i - NF) (I j - NF)) x x =
      ip (Pb u) u - bf (fun p q : Fin M => hk s p q) ((Ph H).co u) ((Ph H).co u) - bf (fun p q : Fin M => Ah s p q) ((Ph H).co u + v) ((Ph H).co u + v)
      - bf (fun p q : Fin M => De s p q) v v + lam s * ip (Ao (∑ p, v p • phi p)) (∑ p, v p • phi p) + 2 * ∑ j, t j * ip (Ep j) u + bf (fun a b : Fin NT => At a b) t t := by
    have a : ∀ p q, ∑ a ∈ range n, C q a * AC p a = ip (Ao (phi p)) (phi q) := fun p q => by
      --> p q : ℕ  ⊢ ∑ a ∈ range n, C q a * AC p a = (ip (Ao (phi p))) (phi q)
      have : ∀ a : Fin n, B1 (nP + a) = Ao (G a) := fun a => B1_1 (a.2.trans_le (f9 H).2.1)
      simp [AC, phi, O1_eq, sum_range, this]
    have b : 2 * ∑ j, t j * ip (Ep j) u = ∑ j, ∑ p : Fin M, t j * (2 * Et j p) * ip (phi p) u := by
      simp [Ep, mul_sum]; /-> ⊢ ∑ x, ∑ i, 2 * (t x * (Et ↑x ↑i * (ip (phi ↑i)) u)) = ∑ j, ∑ p, t j * (2 * Et ↑j ↑p) * (ip (phi ↑p)) u -/ exact sc2 fun _ _ => by ring
    rw [map_sum Ao, b, Pb_ip]; simp only [map_smul Ao, bil, ← bf_mul]
    --> ⊢ … = ∑ f ∈ range NF, be f * (ip (Gf f)) u * (ip (Gf f)) u - … - … - bf (fun p q => De s ↑p ↑q) v v + bf (fun a b => lam s * (ip (Ao (phi ↑a))) (phi ↑b)) v v + ∑ j, ∑ p, t j * (2 * Et ↑j ↑p) * (ip (phi ↑p)) u + bf (fun a b => At ↑a ↑b) t t
    simp [bf, I, x, Tg, a, ON.co, Ph_f, Fin.val_inj, show ∀ (i : Fin NF) k, (i:ℕ) ≠ NF + k from fun i k => by omega]
    simp only [sum_range, mul_comm (be _), mul_add, add_mul, mul_sub, sub_mul, mul_neg, neg_mul, sum_add_distrib, sum_sub_distrib, sum_neg_distrib]; ring
  have c1 : (Ph H).co (∑ p, v p • (Ph H).f p) = v := by ext p; /-> p : Fin M  ⊢ (Ph H).co (∑ p, v p • (Ph H).f p) p = v p -/ simp [ON.co, ON.o]
  have c3 : (Ph H).co (u + ∑ p, v p • (Ph H).f p) = (Ph H).co u + v := by ext p; /-> p : Fin M  ⊢ (Ph H).co (u + ∑ p, v p • (Ph H).f p) p = ((Ph H).co u + v) p -/ simp [ON.co, ON.o]
  have c4 : ∑ j, t j * ip (G (oT + j) - Ep j) u = ip (∑ j, t j • G (oT + j)) u - ∑ j, t j * ip (Ep j) u := by simp [mul_sub]
  have K := core1 H l (∑ j, a j • W j) (∑ j, a j • V j) (u - ∑ j, a j • W j) (∑ j, a j • R j - ∑ i, x i • Y (I i)) fun k => by
    --> k : Space
    --> ⊢ (hat k) (∑ j, a j • V j) = (2 / (1 / 100000000000) * (1 - rexp (-(1 / 100000000000) * p2 k / 4))) • (hat k) (∑ j, a j • W j)
    simp only [map_sum, map_smul, smul_sum]; refine sc ?_
    --> ⊢ ∀ (a_1 : Fin nP ⊕ Fin M), a a_1 • (hat k) (V a_1) = … • a a_1 • (hat k) (W a_1)
    rintro (j | j)
    --> j : Fin nP  ⊢ a (Sum.inl j) • (hat k) (V (Sum.inl j)) = … • a (Sum.inl j) • (hat k) (W (Sum.inl j))
    · simp only [V, W, Sum.elim_inl, GT, G, map_smul, map_sub]; rw [hat_heat (gs_pos _) (by norm_num)]; /-> ⊢ a (Sum.inl j) • 200000000000 • ((hat k) (N (gs ↑j) (vec (gc ↑j))) - … • (hat k) (N (gs ↑j) (vec (gc ↑j)))) = (2 / (1 / 100000000000) * (1 - rexp (-(1 / 100000000000) * p2 k / 4))) • a (Sum.inl j) • (hat k) (N (gs ↑j) (vec (gc ↑j))) -/ module
    --> j : Fin M  ⊢ a (Sum.inr j) • (hat k) (V (Sum.inr j)) = … • a (Sum.inr j) • (hat k) (W (Sum.inr j))
    · simp [V, W]
  rw [eT, eB] at P
  rw [slack, add_sub_cancel_left, c1, c3, c4]; simp only [Ph_f]
  --> ⊢ 2 * ((ip (∑ j, t j • G (oT + ↑j))) u - ∑ j, t j * (ip (Ep ↑j)) u) - bf (fun a b => At ↑a ↑b) t t ≤ (h0 u) u + (ip ((Mu Us) u)) u + kap s * (ip u) u + lam s * (ip (Ao (u + ∑ p, v p • phi ↑p))) (u + ∑ p, v p • phi ↑p) - bf (fun p q => hk s ↑p ↑q) ((Ph H).co u) ((Ph H).co u) - bf (fun p q => Ah s ↑p ↑q) ((Ph H).co u + v) ((Ph H).co u + v) - bf (fun p q => De s ↑p ↑q) v v
  rw [add_sub_cancel, show ∑ j, a j • V j + Rw s (∑ j, a j • W j) - (∑ j, a j • R j - ∑ i, x i • Y (I i)) = ∑ j, a j • B j + ∑ i, x i • Y (I i) by rw [eZ]; abel] at K
  --> K : ((Fw s) (∑ j, a j • W j)) (∑ j, a j • W j) + 10000 * (ip (∑ j, a j • V j)) (∑ j, a j • W j) + 2 * (ip (∑ j, a j • B j + ∑ i, x i • Y (I i))) (u - ∑ j, a j • W j) - ((Sform s) (∑ j, a j • R j - ∑ i, x i • Y (I i))) (∑ j, a j • R j - ∑ i, x i • Y (I i)) ≤ (h0 u) u + (ip ((Mu Us) u)) u + kap s * (ip u) u + lam s * (ip (Ao u)) u + (ip (Pb u)) u
  have Z := congrArg (ip · u) eY
  --> Z : (ip (∑ i, x i • Y (I i))) u = (ip (Pb u - lam s • Ao (∑ p, v p • phi ↑p) + ∑ j, t j • G (oT + ↑j))) u
  clear * - P K Z
  generalize ∑ j, a j • W j = w at *
  --> w : S3;  K : ((Fw s) w) w + 10000 * (ip (∑ j, a j • V j)) w + 2 * … (u - w) - … ≤ …
  generalize ∑ i, x i • Y (I i) = y at *
  --> y : S3;  Z : (ip y) u = (ip (Pb u - lam s • Ao (∑ p, v p • phi ↑p) + ∑ j, t j • G (oT + ↑j))) u
  --> K : … + 2 * (ip (∑ j, a j • B j + y)) (u - w) - ((Sform s) (∑ j, a j • R j - y)) (∑ j, a j • R j - y) ≤ …
  generalize ∑ j, a j • R j = r at *
  --> r : S3;  K : … - ((Sform s) (r - y)) (r - y) ≤ …
  generalize ∑ p, v p • phi p = f at *
  --> f : S3;  Z : (ip y) u = (ip (Pb u - lam s • Ao f + ∑ j, t j • G (oT + ↑j))) u
  --> ⊢ … ≤ … + lam s * (ip (Ao (u + f))) (u + f) - … - … - bf (fun p q => De s ↑p ↑q) v v
  simp only [map_add, map_sub, map_smul, LinearMap.add_apply, LinearMap.sub_apply, LinearMap.smul_apply, smul_eq_mul, Sform_comm s y r, ip_comm y w, A_comm u f] at K Z ⊢
  --> K : … + 2 * ((ip (∑ j, a j • B j)) u + (ip y) u - ((ip (∑ j, a j • B j)) w + (ip w) y)) - (((Sform s) r) r - ((Sform s) r) y - (((Sform s) r) y - ((Sform s) y) y)) ≤ …
  --> Z : (ip y) u = (ip (Pb u)) u - lam s * (ip (Ao f)) u + (ip (∑ j, t j • G (oT + ↑j))) u
  --> ⊢ … ≤ … + lam s * ((ip (Ao u)) u + (ip (Ao f)) u + ((ip (Ao f)) u + (ip (Ao f)) f)) - … - … - bf (fun p q => De s ↑p ↑q) v v
  linarith
end Pf
end
noncomputable section
namespace Pf
open MeasureTheory Real SchwartzMap Function Finset Numerics

abbrev F2 := Space × Space → ℝ
def HW (c : ℕ) (f g : F2) (v : ℝ) := HI (fun z : Space × Space => (if c = 0 then ‖z.1 - z.2‖⁻¹ else om ‖z.1 - z.2‖) * (f z * g z)) v
section
variable {c : ℕ} {f g k : F2} {u v : ℝ} {α β : Type} [Fintype α] [Fintype β]
lemma HW.symm (h : HW c f g v) : HW c g f v := HI.cg h (fun _ => by ring) rfl
lemma HW.add (h : HW c f g v) (l : HW c k g u) : HW c (f + k) g (v + u) := (HI.add h l).cg (fun _ => by simp only [Pi.add_apply]; ring) rfl
lemma HW.sub (h : HW c f g v) (l : HW c k g u) : HW c (f - k) g (v - u) := (HI.sub h l).cg (fun _ => by simp only [Pi.sub_apply]; ring) rfl
lemma HW.sum (x : α → ℝ) {f : α → F2} {v : α → ℝ} (h : ∀ a, HW c (f a) g (v a)) : HW c (∑ a, x a • f a) g (∑ a, x a * v a) :=
  (HI.usum fun a => HI.mul (h a) (x a)).cg (fun z => by
    --> ⊢ ∑ i, x i * ((if c = 0 then ‖z.1 - z.2‖⁻¹ else om ‖z.1 - z.2‖) * (f i z * g z)) = (if c = 0 then ‖z.1 - z.2‖⁻¹ else om ‖z.1 - z.2‖) * ((∑ a, x a • f a) z * g z)
    simp only [Finset.sum_apply, Pi.smul_apply, smul_eq_mul, sum_mul, mul_sum]; exact sc fun _ => by ring) rfl
lemma HW.cg (h : HW c f g v) (e : v = u) : HW c f g u := e ▸ h
lemma bf_nest (m : α → β → ℝ) (x y) : bf m x y = ∑ a, x a * ∑ b, y b * m a b := by simp only [mul_sum]; /-> ⊢ bf m x y = ∑ x_1, ∑ i, x x_1 * (y i * m x_1 i) -/ exact sc2 fun _ _ => by ring
lemma bf_tr (m : α → β → ℝ) (x y) : bf m x y = bf (fun a b => m b a) y x := sum_comm.trans (sc2 fun _ _ => by ring)
lemma HW.bf (x : α → ℝ) (y : β → ℝ) {f : α → F2} {g : β → F2} {v : α → β → ℝ} (h : ∀ a b, HW c (f a) (g b) (v a b)) :
    HW c (∑ a, x a • f a) (∑ b, y b • g b) (bf v x y) := (HW.sum x fun a => (HW.sum y fun b => (h a b).symm).symm).cg (bf_nest ..).symm
def ten (u v : S3) : F2 := fun z => u z.1 * v z.2
lemma ten_sum (x : α → ℝ) (y : β → ℝ) (u : α → S3) (w : β → S3) : ten (∑ a, x a • u a) (∑ b, y b • w b) = ∑ a, x a • ∑ b, y b • ten (u a) (w b) := by
  ext z; simp only [ten, ssum, ssmul, sum_mul_sum]; simp [ten, mul_sum]; /-> z : Space × Space  ⊢ ∑ i, ∑ j, x i * (u i) z.1 * (y j * (w j) z.2) = ∑ x_1, ∑ i, x x_1 * (y i * ((u x_1) z.1 * (w i) z.2)) -/ exact sc2 fun _ _ => by ring
lemma HW.ten (x : α → ℝ) (y : β → ℝ) {u : α → S3} {w : β → S3} {v : α → β → ℝ} (h : ∀ a b, HW c (ten (u a) (w b)) g (v a b)) :
    HW c (ten (∑ a, x a • u a) (∑ b, y b • w b)) g (Pf.bf v x y) := by rw [ten_sum, bf_nest]; /-> ⊢ HW c (∑ a, x a • ∑ b, y b • Pf.ten (u a) (w b)) g (∑ a, x a * ∑ b, y b * v a b) -/ exact .sum x fun a => .sum y (h a)
lemma bf_bf (m : α → α → α → α → ℝ) (p q r s) : bf (fun i j => bf (m i j) r s) p q = bf (fun i k => bf (fun j l => m i j k l) q s) p r := by
  simp only [bf, mul_sum, sum_mul]; /-> ⊢ ∑ x, ∑ x_1, ∑ x_2, ∑ i, p x * (r x_2 * m x x_1 x_2 i * s i) * q x_1 = ∑ x, ∑ x_1, ∑ x_2, ∑ i, p x * (q x_2 * m x x_2 x_1 i * s i) * r x_1 -/ exact sc fun _ => sum_comm.trans (sc fun _ => sc2 fun _ _ => by ring)
lemma bf_bf2 (m : α → α → α → α → ℝ) (p q r s) : bf (fun i j => bf (m i j) r s) p q = bf (fun k l => bf (fun i j => m i j k l) p q) r s := by
  rw [bf_bf, bf_tr]; simp only [bf_tr _ q s]; /-> ⊢ bf (fun a b => bf (fun a_1 b_1 => m b b_1 a a_1) s q) r p = bf (fun k l => bf (fun i j => m i j k l) p q) r s -/ rw [bf_bf]
lemma bf_comb (m : β → β → ℝ) (x : α → ℝ) (e : α → β → ℝ) : bf m (∑ a, x a • e a) (∑ a, x a • e a) = bf (fun a b => bf m (e a) (e b)) x x := by
  rw [← BF_ap, bil]; /-> ⊢ bf (fun a b => ((BF m) (e a)) (e b)) x x = bf (fun a b => bf m (e a) (e b)) x x -/ simp only [BF_ap]
end
def I4 (c i j k l : ℕ) := ov i j * ov k l * if c = 0 then kcn (pS i j + pS k l) (d4 i j k l) else kw (pS i j + pS k l) (d4 i j k l) (kcn (pS i j + pS k l) (d4 i j k l))
lemma hI4 (c i j k l) : HW c (ten (G i) (G k)) (ten (G j) (G l)) (I4 c i j k l) := by
  have e : ∀ z, ten (G i) (G k) z * ten (G j) (G l) z = ov i j * ov k l * (N (pS i j) (vec (pC i j)) z.1 * N (pS k l) (vec (pC k l)) z.2) := fun z => by
    --> z : Space × Space
    --> ⊢ ten (G i) (G k) z * ten (G j) (G l) z = ov i j * ov k l * ((N (pS i j) (vec (pC i j))) z.1 * (N (pS k l) (vec (pC k l))) z.2)
    rw [ten, ten, mul_mul_mul_comm, ← Mu_ap, ← Mu_ap (G k), Mu_G, Mu_G, ssmul, ssmul]; /-> ⊢ ov i j * (N (pS i j) (vec (pC i j))) z.1 * (ov k l * (N (pS k l) (vec (pC k l))) z.2) = … -/ ring
  have p := pS_pos i j; have q := pS_pos k l
  --> p : 0 < pS i j;  q : 0 < pS k l
  have A := hkc2 p q (vec (pC i j)) (vec (pC k l))
  --> A : HI (fun z => (N (pS i j) (vec (pC i j))) z.1 * (N (pS k l) (vec (pC k l))) z.2 / ‖z.1 - z.2‖) (kc (pS i j + pS k l) (‖vec (pC i j) - vec (pC k l)‖ ^ 2)) ∧ HI (fun z => (N (pS i j) (vec (pC i j))) z.1 * (N (pS k l) (vec (pC k l))) z.2 * ‖z.1 - z.2‖) (kr (pS i j + pS k l) (‖vec (pC i j) - vec (pC k l)‖ ^ 2))
  have B := fun g (h : 0 ≤ g) => hkg2 h p q (vec (pC i j)) (vec (pC k l))
  --> B : ∀ (g : ℝ), 0 ≤ g → HI (fun z => (N (pS i j) (vec (pC i j))) z.1 * (N (pS k l) (vec (pC k l))) z.2 * rexp (-g * ‖z.1 - z.2‖ ^ 2)) (kg g (pS i j + pS k l) (‖vec (pC i j) - vec (pC k l)‖ ^ 2))
  rw [show ‖vec (pC i j) - vec (pC k l)‖ ^ 2 = d4 i j k l from vec_d _ _] at A B
  --> A : HI … (kc (pS i j + pS k l) (d4 i j k l)) ∧ HI … (kr (pS i j + pS k l) (d4 i j k l))
  --> B : ∀ (g : ℝ), 0 ≤ g → HI … (kg g (pS i j + pS k l) (d4 i j k l))
  simp only [HW, I4, e, kcn_eq (add_pos p q)]; split_ifs
  --> h✝ : c = 0
  --> ⊢ HI (fun z => ‖z.1 - z.2‖⁻¹ * (ov i j * ov k l * ((N (pS i j) (vec (pC i j))) z.1 * (N (pS k l) (vec (pC k l))) z.2))) (ov i j * ov k l * kc (pS i j + pS k l) (d4 i j k l))
  · exact (A.1.mul _).cg (fun _ => by ring) rfl
  --> h✝ : ¬c = 0
  --> ⊢ HI (fun z => om ‖z.1 - z.2‖ * (ov i j * ov k l * ((N (pS i j) (vec (pC i j))) z.1 * (N (pS k l) (vec (pC k l))) z.2))) (ov i j * ov k l * kw (pS i j + pS k l) (d4 i j k l) (kc (pS i j + pS k l) (d4 i j k l)))
  · refine ((A.2.add (((B 0 le_rfl).mul o0).add (HI.sum (range nO) fun k _ => (B (og k) (abs_nonneg _)).mul (oc k)))).mul (ov i j * ov k l)).cg (fun z => ?_) ?_
    --> z : Space × Space
    --> ⊢ ov i j * ov k l * ((N (pS i j) (vec (pC i j))) z.1 * (N (pS k l) (vec (pC k l))) z.2 * ‖z.1 - z.2‖ + (o0 * ((N (pS i j) (vec (pC i j))) z.1 * (N (pS k l) (vec (pC k l))) z.2 * rexp (-0 * ‖z.1 - z.2‖ ^ 2)) + ∑ i_1 ∈ range nO, oc i_1 * ((N (pS i j) (vec (pC i j))) z.1 * (N (pS k l) (vec (pC k l))) z.2 * rexp (-og i_1 * ‖z.1 - z.2‖ ^ 2)))) = …
    · simp only [om, mul_left_comm (oc _), ← mul_sum, neg_zero, zero_mul, exp_zero]; /-> ⊢ ov i j * ov k l * (… + (o0 * (… * 1) + … * ∑ i ∈ range nO, oc i * rexp (-og i * ‖z.1 - z.2‖ ^ 2))) = (‖z.1 - z.2‖ + (o0 + ∑ k ∈ range nO, oc k * rexp (-og k * ‖z.1 - z.2‖ ^ 2))) * … -/ ring
    --> ⊢ ov i j * ov k l * (kr (pS i j + pS k l) (d4 i j k l) + (o0 * kg 0 (pS i j + pS k l) (d4 i j k l) + ∑ i_1 ∈ range nO, oc i_1 * kg (og i_1) (pS i j + pS k l) (d4 i j k l))) = ov i j * ov k l * …
    · rw [show kg 0 _ _ = 1 by simp [kg], mul_one]; /-> ⊢ ov i j * ov k l * (kr (pS i j + pS k l) (d4 i j k l) + (o0 + …)) = … -/ rfl
lemma ov_c (i j) : ov i j = ov j i := by rw [← ip_G, ip_comm, ip_G]
lemma I4_c (c i j k l) : I4 c i j k l = I4 c j i k l := by
  have a : pS i j = pS j i := by unfold pS; /-> ⊢ gs i * gs j / (gs i + gs j) = gs j * gs i / (gs j + gs i) -/ ring
  have b : pC i j = pC j i := by ext; unfold pC; /-> ⊢ (gs j * gc i x✝ + gs i * gc j x✝) / (gs i + gs j) = (gs i * gc j x✝ + gs j * gc i x✝) / (gs j + gs i) -/ ring
  simp only [I4, d4, a, b, ov_c i j]
lemma I4_x (c i j k l) : I4 c i j k l = I4 c k l i j := by
  simp only [I4, add_comm (pS i j), mul_comm (ov i j), show d4 i j k l = d4 k l i j from sum_congr rfl fun _ _ => by ring]
lemma I4_d (c i j k l) : I4 c i j k l = I4 c i j l k := by rw [I4_x, I4_c, I4_x]
lemma lmt_c (i j) : lmt i j = lmt j i := by unfold lmt; /-> ⊢ max (max i (mi i)) (max j (mi j)) + 1 = max (max j (mi j)) (max i (mi i)) + 1 -/ omega
def Cv (p : ℕ) (i : Fin n) := C p i
lemma phi_eq (p) : phi p = ∑ i : Fin n, Cv p i • G i := sum_range _
def JJ (c i j r s : ℕ) := bf (fun k l : Fin n => bw (lmt i j) (lmt k l) * I4 c i j k l) (Cv r) (Cv s)
def T2 (c p q r s : ℕ) := bf (fun i j : Fin n => JJ c i j r s) (Cv p) (Cv q)
lemma JJ_c (c i j r s) : JJ c i j r s = JJ c j i r s := by simp only [JJ, lmt_c i j, I4_c c i j]
lemma JJ_d (c i j r s) : JJ c i j r s = JJ c i j s r := by rw [JJ, bf_tr, JJ]; congr 1; ext k l; /-> k l : Fin n  ⊢ bw (lmt i j) (lmt ↑l ↑k) * I4 c i j ↑l ↑k = bw (lmt i j) (lmt ↑k ↑l) * I4 c i j ↑k ↑l -/ rw [lmt_c k l, I4_d]
lemma mxmn {f : ℕ → ℕ → ℝ} (h : ∀ a b, f a b = f b a) (a b) : f (max a b) (min a b) = f a b := by
  rcases le_total a b with k | k <;> simp [k, h b a]
abbrev M2 := Fin M × Fin M
abbrev PA := Σ b : Fin 4, Fin (bn b)
def t4 (T : ℕ → ℕ → ℕ → ℕ → ℝ) (a b : M2) := T a.1 a.2 b.1 b.2
def ee (x : PA) (a : M2) := if ii x.1 a.1 a.2 = x.2 then bu x.1 a.1 a.2 else 0

variable (H : Facts)
include H
lemma mi_sum (f : ℕ → ℝ) : ∑ i ∈ range n, f (mi i) = ∑ i ∈ range n, f i :=
  have a := fun i h => mem_range.2 (f10 H i (mem_range.1 h)).1
  have b := fun i h => (f10 H i (mem_range.1 h)).2.1
  sum_nbij' mi mi a a b b fun _ _ => rfl
lemma mi_g {i} (h : i < n) : gs (mi i) = gs i ∧ gc (mi i) 0 = gc i 0 ∧ gc (mi i) 1 = gc i 1 ∧ gc (mi i) 2 = -gc i 2 :=
  ⟨congrArg exp (f10 H i h).2.2.1, (f10 H i h).2.2.2⟩
lemma mi_ov {i j} (a : i < n) (b : j < n) : ov (mi i) (mi j) = ov i j := by
  simp only [ov, gdd, sum_range_succ, sum_range_zero, mi_g H a, mi_g H b]; congr 1; /-> ⊢ 0 + (gc i 0 - gc j 0) ^ 2 + (gc i 1 - gc j 1) ^ 2 + (-gc i 2 - -gc j 2) ^ 2 = 0 + (gc i 0 - gc j 0) ^ 2 + (gc i 1 - gc j 1) ^ 2 + (gc i 2 - gc j 2) ^ 2 -/ ring
lemma mi_C (p) : p < M → ∀ i < n, C p (mi i) = ep p * C p i := by
  induction p using Nat.strong_induction_on with | _ p ih =>
  --> ih : ∀ m < p, m < M → ∀ i < n, C m (mi i) = ep m * C m i
  intro l i h
  --> l : p < M;  i : ℕ;  h : i < n
  have S : ∀ j < n, SC p (mi j) = ep p * SC p j := fun j k => by
    --> j : ℕ;  k : j < n  ⊢ SC p (mi j) = ep p * SC p j
    rw [SC, ← mi_sum H, SC, mul_sum]; /-> ⊢ ∑ i ∈ range n, Cd p (mi i) * ov (mi i) (mi j) = ∑ i ∈ range n, ep p * (Cd p i * ov i j) -/ exact sum_congr rfl fun i h => by rw [(f11 H p l).2 i (mem_range.1 h), mi_ov H (mem_range.1 h) k, mul_assoc]
  rw [C_eq l, C_eq l i, ← mul_div_assoc, (f11 H p l).2 i h, mul_sub, mul_sum]; congr 2; refine sum_congr rfl fun q k => ?_
  --> q : ℕ;  k : q ∈ range p
  --> ⊢ (∑ j ∈ range n, C q j * SC p j) * C q (mi i) = ep p * ((∑ j ∈ range n, C q j * SC p j) * C q i)
  have k := mem_range.1 k
  --> k : q < p
  have : ∑ j ∈ range n, C q j * SC p j = ep p * ep q * ∑ j ∈ range n, C q j * SC p j := by
    rw [mul_sum, ← mi_sum H]; /-> ⊢ ∑ i ∈ range n, C q (mi i) * SC p (mi i) = ∑ i ∈ range n, ep p * ep q * (C q i * SC p i) -/ exact sum_congr rfl fun j h => by rw [ih q k (k.trans l) j (mem_range.1 h), S j (mem_range.1 h)]; /-> j : ℕ;  h : j ∈ range n  ⊢ ep q * C q j * (ep p * SC p j) = ep p * ep q * (C q j * SC p j) -/ ring
  rw [ih q k (k.trans l) i h]
  --> ⊢ (∑ j ∈ range n, C q j * SC p j) * (ep q * C q i) = ep p * ((∑ j ∈ range n, C q j * SC p j) * C q i)
  linear_combination ep q * C q i * this + ep p * C q i * (∑ j ∈ range n, C q j * SC p j) * (f11 H q (k.trans l)).1
lemma mi_bf {p q} (a : p < M) (b : q < M) (m : ℕ → ℕ → ℝ) :
    bf (fun i j : Fin n => m i j) (Cv p) (Cv q) = ep p * ep q * bf (fun i j : Fin n => m (mi i) (mi j)) (Cv p) (Cv q) := by
  have := mi_sum H; simp only [sum_range] at this
  --> this : ∀ (f : ℕ → ℝ), ∑ i, f (mi ↑i) = ∑ i, f ↑i
  rw [← bf_mul]; refine (this fun i => ∑ j : Fin n, C p i * m i j * C q j).symm.trans (sc fun i => (this fun j => C p (mi i) * m (mi i) j * C q j).symm.trans (sc fun j => ?_))
  --> i j : Fin n
  --> ⊢ C p (mi ↑i) * m (mi ↑i) (mi ↑j) * C q (mi ↑j) = Cv p i * (fun a b => ep p * ep q * m (mi ↑a) (mi ↑b)) i j * Cv q j
  simp only [mi_C H p a _ i.2, mi_C H q b _ j.2, Cv]; /-> ⊢ ep p * C p ↑i * m (mi ↑i) (mi ↑j) * (ep q * C q ↑j) = C p ↑i * (ep p * ep q * m (mi ↑i) (mi ↑j)) * C q ↑j -/ ring
lemma mi_JJ {r s i j} (a : r < M) (b : s < M) (u : i < n) (v : j < n) (c) : JJ c (mi i) (mi j) r s = ep r * ep s * JJ c i j r s := by
  rw [JJ, mi_bf H a b fun k l => bw _ (lmt k l) * I4 c _ _ k l, JJ]; congr 2; ext k l
  --> k l : Fin n
  --> ⊢ bw (lmt (mi i) (mi j)) (lmt (mi ↑k) (mi ↑l)) * I4 c (mi i) (mi j) (mi ↑k) (mi ↑l) = bw (lmt i j) (lmt ↑k ↑l) * I4 c i j ↑k ↑l
  have L : ∀ {i j}, i < n → j < n → lmt (mi i) (mi j) = lmt i j := fun u v => by simp only [lmt, (f10 H _ u).2.1, (f10 H _ v).2.1]; /-> u : i✝ < n;  v : j✝ < n  ⊢ max (max (mi i✝) i✝) (max (mi j✝) j✝) + 1 = max (max i✝ (mi i✝)) (max j✝ (mi j✝)) + 1 -/ omega
  have : d4 (mi i) (mi j) (mi k) (mi l) = d4 i j k l := by
    simp only [d4, pC, sum_range_succ, sum_range_zero, mi_g H u, mi_g H v, mi_g H k.2, mi_g H l.2]; ring
  simp only [L u v, L k.2 l.2, I4, this, mi_ov H u v, mi_ov H k.2 l.2, pS, mi_g H u, mi_g H v, mi_g H k.2, mi_g H l.2]
lemma cz_sum (r L) (f : ℕ → ℝ) : ∑ l ∈ range (L - cz r), C r (cz r + l) * f (cz r + l) = ∑ l ∈ range L, C r l * f l := by
  rw [← sum_Ico_eq_sum_range fun l => C r l * f l]
  --> ⊢ ∑ k ∈ Ico (cz r) L, C r k * f k = ∑ l ∈ range L, C r l * f l
  refine sum_subset (fun l h => mem_range.2 (mem_Ico.1 h).2) fun l a b => mul_eq_zero_of_left ?_ _
  --> l : ℕ;  a : l ∈ range L;  b : l ∉ Ico (cz r) L  ⊢ C r l = 0
  have : l < cz r := by simp at a b; /-> a : l < L;  b : cz r ≤ l → L ≤ l -/ omega
  unfold cz at this; split_ifs at this with h
  --> h : r < M ∧ ep r = -1;  this : l < nz
  · have k := mi_C H r h.1 l (f41 H l this).1
    --> k : C r (mi l) = ep r * C r l
    rw [(f41 H l this).2, h.2] at k; /-> k : C r l = -1 * C r l -/ linarith
  --> h : ¬(r < M ∧ ep r = -1);  this : l < 0
  · omega
lemma Q1d (c e r) : Q1 c e r = ∑ l ∈ range (lmt (ui (qu e)) (uj (qu e))), C r l * EI c (eo (qu e) + trt (e - qo (qu e)) l) :=
  cz_sum H r _ fun l => EI c (eo (qu e) + trt (e - qo (qu e)) l)
lemma Q2d (c u t) : Q2 c u t = aw (ui u) (uj u) * ∑ k ∈ range (lmt (ui u) (uj u)), C (tk t) k * Q1 c (qo u + k) (tj t) :=
  congrArg (aw (ui u) (uj u) * ·) (cz_sum H _ _ fun k => Q1 c (qo u + k) (tj t))
lemma Q3d (c t q i) : Q3 c t q i = ∑ j ∈ range (jl i), C q j * Q2 c (uo i + j) t := cz_sum H _ _ fun j => Q2 c (uo i + j) t
lemma Q5d (c t p q) : Q5 c t p q = ∑ i ∈ range n, C p i * Q3 c t q i := cz_sum H _ _ (Q3 c t q)
lemma Q2_eq {i j} (u : i < n) (v : j < jl i) (c t) : Q2 c (uo i + j) t = aw i j * JJ c i j (tk t) (tj t) := by
  obtain ⟨a, b, d⟩ := (f17 H i u).2 j v
  --> a : ui (uo i + j) = i;  b : uj (uo i + j) = j
  --> d : ∀ k < lmt i j, qu (qo (uo i + j) + k) = uo i + j ∧ ∀ l < lmt i j, eu (eo (uo i + j) + trt k l) = uo i + j
  have w := v.trans_le (f17 H i u).1
  --> w : j < n
  have L : lmt i j ≤ n := by have := (f10 H i u).1; have := (f10 H j w).1; unfold lmt; /-> this✝ : mi i < n;  this : mi j < n  ⊢ max (max i (mi i)) (max j (mi j)) + 1 ≤ n -/ omega
  have Z : ∀ k l, lmt i j ≤ k ∨ lmt i j ≤ l → bw (lmt i j) (lmt k l) = 0 := fun k l h => by
    --> k l : ℕ;  h : lmt i j ≤ k ∨ lmt i j ≤ l  ⊢ bw (lmt i j) (lmt k l) = 0
    have : k < lmt k l ∧ l < lmt k l := by unfold lmt; /-> ⊢ k < max (max k (mi k)) (max l (mi l)) + 1 ∧ l < max (max k (mi k)) (max l (mi l)) + 1 -/ omega
    rw [bw, if_neg (by omega), if_neg (by omega)]
  have S : ∀ f g : ℕ → ℝ, (∀ k < lmt i j, f k = g k) → (∀ k, lmt i j ≤ k → g k = 0) → ∑ k ∈ range (lmt i j), f k = ∑ k : Fin n, g k := fun f g p q => by
    --> f g : ℕ → ℝ;  p : ∀ k < lmt i j, f k = g k;  q : ∀ (k : ℕ), lmt i j ≤ k → g k = 0
    --> ⊢ ∑ k ∈ range (lmt i j), f k = ∑ k, g ↑k
    rw [← sum_range, sum_congr rfl fun k h => p k (mem_range.1 h)]; /-> ⊢ (range (lmt i j)).sum g = ∑ i ∈ range n, g i -/ exact sum_subset (range_mono L) fun k _ h => q k (by simpa using h)
  rw [Q2d H, a, b, JJ, bf_nest]; congr 1
  --> ⊢ ∑ k ∈ range (lmt i j), C (tk t) k * Q1 c (qo (uo i + j) + k) (tj t) = ∑ a, Cv (tk t) a * ∑ b, Cv (tj t) b * (bw (lmt i j) (lmt ↑a ↑b) * I4 c i j ↑a ↑b)
  refine S _ (fun k => C (tk t) k * ∑ l : Fin n, C (tj t) l * (bw (lmt i j) (lmt k l) * I4 c i j k l)) (fun k h => ?_) fun k h => by simp [Z k _ (.inl h)]
  --> k : ℕ;  h : k < lmt i j
  --> ⊢ … = C (tk t) k * ∑ l, C (tj t) ↑l * (bw (lmt i j) (lmt k ↑l) * I4 c i j k ↑l)
  simp only [Q1d H, (d k h).1, a, b, Nat.add_sub_cancel_left]; congr 1
  --> ⊢ ∑ x ∈ range (lmt i j), C (tj t) x * EI c (eo (uo i + j) + trt k x) = …
  refine S _ (fun l => C (tj t) l * (bw (lmt i j) (lmt k l) * I4 c i j k l)) (fun l e => ?_) fun l h => by simp [Z k _ (.inr h)]
  --> l : ℕ;  e : l < lmt i j
  --> ⊢ C (tj t) l * EI c (eo (uo i + j) + trt k l) = C (tj t) l * (bw (lmt i j) (lmt k l) * I4 c i j k l)
  obtain ⟨x, y, -⟩ := (f16 H).2 k (by omega) l (by omega)
  --> x : tk (trt k l) = max k l;  y : tj (trt k l) = min k l
  simp only [EI, EC, (d k h).2 l e, a, b, Nat.add_sub_cancel_left, x, y]; congr 1
  --> ⊢ ei0 c i j (max k l) (min k l) (kcn (pS i j + pS (max k l) (min k l)) (d4 i j (max k l) (min k l))) = bw (lmt i j) (lmt k l) * I4 c i j k l
  exact mxmn (f := fun k l => bw (lmt i j) (lmt k l) * I4 c i j k l) (fun k l => by rw [lmt_c k l, I4_d]) k l
lemma Q4_eq (c) (p q r s : Fin M) : Q4 c (trt r s) (trt p q) = T2 c p q r s := by
  have T : ∀ p q : Fin M, tk (trt p q) = max (p:ℕ) q ∧ tj (trt p q) = min (p:ℕ) q := fun p q =>
    let h := (f16 H).2 p (p.2.trans_le (f16 H).1) q (q.2.trans_le (f16 H).1); ⟨h.1, h.2.1⟩
  suffices ∀ t v, tk t < M → tj t < M → tk v < M → tj v < M → Q4 c t v = T2 c (tk v) (tj v) (tk t) (tj t) by
    --> this : ∀ (t v : ℕ), tk t < M → tj t < M → tk v < M → tj v < M → Q4 c t v = T2 c (tk v) (tj v) (tk t) (tj t)
    rw [this _ _ (by simp [T]) (by simp [T]) (by simp [T]) (by simp [T])]; simp only [T]
    --> ⊢ T2 c (max ↑p ↑q) (min ↑p ↑q) (max ↑r ↑s) (min ↑r ↑s) = T2 c ↑p ↑q ↑r ↑s
    rw [mxmn (f := T2 c _ _) fun a b => by simp only [T2, JJ_d _ _ _ a b]]
    --> ⊢ T2 c (max ↑p ↑q) (min ↑p ↑q) ↑r ↑s = T2 c ↑p ↑q ↑r ↑s
    exact mxmn (f := fun p q => T2 c p q r s) (fun a b => (bf_tr ..).trans (by unfold T2; congr 1; ext; apply JJ_c)) _ _
  intro t v a b d e
  --> t v : ℕ;  a : tk t < M;  b : tj t < M;  d : tk v < M;  e : tj v < M
  let U := fun p q => bf (fun i j : Fin n => av i j * JJ c i j (tk t) (tj t)) (Cv p) (Cv q)
  have A : ∀ p q, ∑ i ∈ range n, C p i * Q3 c t q i = U p q := fun p q => by
    --> p q : ℕ  ⊢ ∑ i ∈ range n, C p i * Q3 c t q i = U p q
    simp only [U]; rw [sum_range, bf_nest]; refine sc fun i => congrArg _ (.trans ?_ (sum_range fun j => C q j * (av i j * JJ c i j (tk t) (tj t))))
    --> i : Fin n  ⊢ Q3 c t q ↑i = ∑ i_1 ∈ range n, C q i_1 * (av (↑i) i_1 * JJ c (↑i) i_1 (tk t) (tj t))
    rw [Q3d H, ← sum_subset (range_mono (f17 H i i.2).1) fun j _ h => by simp [av, mt mem_range.2 h]]
    --> ⊢ ∑ j ∈ range (jl ↑i), C q j * Q2 c (uo ↑i + j) t = ∑ x ∈ range (jl ↑i), C q x * (av (↑i) x * JJ c (↑i) x (tk t) (tj t))
    exact sum_congr rfl fun j h => by rw [Q2_eq H i.2 (mem_range.1 h), av, if_pos (mem_range.1 h)]
  have B : bf (fun i j : Fin n => (av i j + av j i) * JJ c i j (tk t) (tj t)) (Cv (tk v)) (Cv (tj v)) = U (tk v) (tj v) + U (tj v) (tk v) := by
    simp only [add_mul, bf_add, U]; congr 1; rw [bf_tr]; congr 1; ext; /-> x✝¹ x✝ : Fin n  ⊢ av ↑x✝¹ ↑x✝ * JJ c (↑x✝) (↑x✝¹) (tk t) (tj t) = av ↑x✝¹ ↑x✝ * JJ c (↑x✝¹) (↑x✝) (tk t) (tj t) -/ rw [JJ_c]
  have D := mi_bf H d e fun i j => (av (mi i) (mi j) + av (mi j) (mi i)) * JJ c i j (tk t) (tj t)
  --> D : bf (fun i j => (av (mi ↑i) (mi ↑j) + av (mi ↑j) (mi ↑i)) * JJ c (↑i) (↑j) (tk t) (tj t)) (Cv (tk v)) (Cv (tj v)) = ep (tk v) * ep (tj v) * bf (fun i j => (av (mi (mi ↑i)) (mi (mi ↑j)) + av (mi (mi ↑j)) (mi (mi ↑i))) * JJ c (mi ↑i) (mi ↑j) (tk t) (tj t)) (Cv (tk v)) (Cv (tj v))
  simp only [(f10 H _ (Fin.is_lt _)).2.1, mi_JJ H a b (Fin.is_lt _) (Fin.is_lt _), mul_left_comm (_ + _), bf_mul, B] at D
  --> D : … = ep (tk v) * ep (tj v) * (ep (tk t) * ep (tj t) * (U (tk v) (tj v) + U (tj v) (tk v)))
  have E := congrArg₂ (· + ·) B D
  --> E : bf (fun i j => (av ↑i ↑j + av ↑j ↑i) * JJ c (↑i) (↑j) (tk t) (tj t)) (Cv (tk v)) (Cv (tj v)) + bf (fun i j => (av (mi ↑i) (mi ↑j) + av (mi ↑j) (mi ↑i)) * JJ c (↑i) (↑j) (tk t) (tj t)) (Cv (tk v)) (Cv (tj v)) = U (tk v) (tj v) + U (tj v) (tk v) + ep (tk v) * ep (tj v) * (ep (tk t) * ep (tj t) * (U (tk v) (tj v) + U (tj v) (tk v)))
  simp only [← bf_add, ← add_mul, ← add_assoc, ((f16 H).2 _ (Fin.is_lt _) _ (Fin.is_lt _)).2.2, one_mul] at E
  --> E : bf (fun a b => JJ c (↑a) (↑b) (tk t) (tj t)) (Cv (tk v)) (Cv (tj v)) = …
  simp only [Q4, Q5d H, A, T2, E]; split_ifs with z
  --> z : 1 + ep (tk v) * ep (tj v) * (ep (tk t) * ep (tj t)) = 0
  --> ⊢ 0 = U (tk v) (tj v) + U (tj v) (tk v) + ep (tk v) * ep (tj v) * (ep (tk t) * ep (tj t) * (U (tk v) (tj v) + U (tj v) (tk v)))
  · linear_combination -(U (tk v) (tj v) + U (tj v) (tk v)) * z
  --> z : ¬1 + ep (tk v) * ep (tj v) * (ep (tk t) * ep (tj t)) = 0
  --> ⊢ (1 + ep (tk v) * ep (tj v) * (ep (tk t) * ep (tj t))) * (U (tk v) (tj v) + U (tj v) (tk v)) = U (tk v) (tj v) + U (tj v) (tk v) + ep (tk v) * ep (tj v) * (ep (tk t) * ep (tj t) * (U (tk v) (tj v) + U (tj v) (tk v)))
  · ring
lemma hV4 (c) (a b : M2) : HW c (ten (phi a.1) (phi a.2)) (ten (phi b.1) (phi b.2)) (t4 (V4 c) a b) := by
  simp only [phi_eq]
  --> ⊢ HW c (ten (∑ i, Cv (↑a.1) i • G ↑i) (∑ i, Cv (↑a.2) i • G ↑i)) (ten (∑ i, Cv (↑b.1) i • G ↑i) (∑ i, Cv (↑b.2) i • G ↑i)) (t4 (V4 c) a b)
  refine (HW.ten _ _ fun i k : Fin n => (HW.ten _ _ fun j l : Fin n => (hI4 c i j k l).symm).symm).cg ?_
  --> ⊢ bf (fun i k => bf (fun j l => I4 c ↑i ↑j ↑k ↑l) (Cv ↑b.1) (Cv ↑b.2)) (Cv ↑a.1) (Cv ↑a.2) = t4 (V4 c) a b
  simp only [t4, V4, Q4_eq H, T2, JJ]
  --> ⊢ … = bf (fun i j => bf (fun k l => bw (lmt ↑i ↑j) (lmt ↑k ↑l) * I4 c ↑i ↑j ↑k ↑l) (Cv ↑a.2) (Cv ↑b.2)) (Cv ↑a.1) (Cv ↑b.1) + bf (fun i j => bf (fun k l => bw (lmt ↑i ↑j) (lmt ↑k ↑l) * I4 c ↑i ↑j ↑k ↑l) (Cv ↑a.1) (Cv ↑b.1)) (Cv ↑a.2) (Cv ↑b.2)
  rw [bf_bf, bf_bf2 _ (Cv a.2), ← bf_add]; simp only [← bf_add]; congr 1; ext i j; congr 1; ext k l
  --> i j k l : Fin n  ⊢ I4 c ↑i ↑j ↑k ↑l = … + bw (lmt ↑k ↑l) (lmt ↑i ↑j) * I4 c ↑k ↑l ↑i ↑j
  rw [I4_x c k l]; unfold bw; /-> ⊢ I4 c ↑i ↑j ↑k ↑l = (if lmt ↑k ↑l < lmt ↑i ↑j then 1 else if lmt ↑i ↑j = lmt ↑k ↑l then 1 / 2 else 0) * I4 c ↑i ↑j ↑k ↑l + (if lmt ↑i ↑j < lmt ↑k ↑l then 1 else if lmt ↑k ↑l = lmt ↑i ↑j then 1 / 2 else 0) * I4 c ↑i ↑j ↑k ↑l -/ split_ifs <;> first | omega | ring
lemma gem_eq (x) : (Ph H).gem x = ∑ a : M2, x a • ten (phi a.1) (phi a.2) := by ext; /-> x✝ : Space × Space  ⊢ (Ph H).gem x x✝ = (∑ a, x a • ten (phi ↑a.1) (phi ↑a.2)) x✝ -/ simp [ON.gem, ten, Ph_f]
lemma ee_sum (x : PA) (f : ℕ → ℕ → ℝ) : ∑ a, ee x a * f a.1 a.2 = f (pa x.1 x.2) (qa x.1 x.2) + bsg x.1 * f (qa x.1 x.2) (pa x.1 x.2) := by
  obtain ⟨p, q, h⟩ := f19 H _ x.1.2 _ x.2.2
  --> p : pa ↑x.fst ↑x.snd < M;  q : qa ↑x.fst ↑x.snd < M
  --> h : ∀ p < M, ∀ q < M, (if ii (↑x.fst) p q = ↑x.snd then bu (↑x.fst) p q else 0) = dl p q (pa ↑x.fst ↑x.snd) (qa ↑x.fst ↑x.snd) 1 + dl p q (qa ↑x.fst ↑x.snd) (pa ↑x.fst ↑x.snd) (bsg ↑x.fst)
  have : ∀ a, ee x a = (if a = (⟨_, p⟩, ⟨_, q⟩) then 1 else 0) + if a = (⟨_, q⟩, ⟨_, p⟩) then bsg x.1 else 0 := fun a =>
    (h _ a.1.2 _ a.2.2).trans (by simp only [dl, Prod.ext_iff, Fin.ext_iff])
  --> this : ∀ (a : M2), ee x a = (if a = (⟨pa ↑x.fst ↑x.snd, p⟩, ⟨qa ↑x.fst ↑x.snd, q⟩) then 1 else 0) + if a = (⟨qa ↑x.fst ↑x.snd, q⟩, ⟨pa ↑x.fst ↑x.snd, p⟩) then bsg ↑x.fst else 0
  simp [this, add_mul, sum_add_distrib]
lemma ee_bf (T) (x y : PA) : bf (t4 T) (ee x) (ee y) =
    T (pa x.1 x.2) (qa x.1 x.2) (pa y.1 y.2) (qa y.1 y.2) + bsg y.1 * T (pa x.1 x.2) (qa x.1 x.2) (qa y.1 y.2) (pa y.1 y.2) +
    bsg x.1 * (T (qa x.1 x.2) (pa x.1 x.2) (pa y.1 y.2) (qa y.1 y.2) + bsg y.1 * T (qa x.1 x.2) (pa x.1 x.2) (qa y.1 y.2) (pa y.1 y.2)) := by
  simp only [bf_nest, t4, ee_sum H y (T _ _)]
  --> ⊢ ∑ x_1, ee x x_1 * (T (↑x_1.1) (↑x_1.2) (pa ↑y.fst ↑y.snd) (qa ↑y.fst ↑y.snd) + bsg ↑y.fst * T (↑x_1.1) (↑x_1.2) (qa ↑y.fst ↑y.snd) (pa ↑y.fst ↑y.snd)) = …
  exact ee_sum H x fun p q => T p q _ _ + _ * T p q _ _
lemma SL_psd {s} (l : s < 2) : PSD (t4 (SL s)) := fun c => by
  --> ⊢ 0 ≤ bf (t4 (SL s)) c c
  have : c = ∑ x : PA, (∑ a : M2, if ii x.1 a.1 a.2 = x.2 then bv x.1 a.1 a.2 * c a else 0) • ee x := by
    ext a; simp only [Finset.sum_apply, Fintype.sum_sigma, Pi.smul_apply, smul_eq_mul]
    --> a : M2
    --> ⊢ c a = ∑ x, ∑ x_1, (∑ x_2, if ii ↑x ↑x_2.1 ↑x_2.2 = ↑x_1 then bv ↑x ↑x_2.1 ↑x_2.2 * c x_2 else 0) * ee ⟨x, x_1⟩ a
    rw [sc fun b : Fin 4 => Fintype.sum_eq_single (⟨_, f18 H b b.2 _ a.1.2 _ a.2.2⟩ : Fin (bn b)) fun i h => by
      --> b : Fin 4;  i : Fin (bn ↑b);  h : i ≠ ⟨ii ↑b ↑a.1 ↑a.2, ⋯⟩
      --> ⊢ (∑ x, if ii ↑b ↑x.1 ↑x.2 = ↑i then bv ↑b ↑x.1 ↑x.2 * c x else 0) * ee ⟨b, i⟩ a = 0
      rw [ee, if_neg (fun k => h (Fin.ext k.symm)), mul_zero]]
    --> ⊢ c a = ∑ a_1, (∑ x, if ii ↑a_1 ↑x.1 ↑x.2 = ↑⟨ii ↑a_1 ↑a.1 ↑a.2, ⋯⟩ then bv ↑a_1 ↑x.1 ↑x.2 * c x else 0) * ee ⟨a_1, ⟨ii ↑a_1 ↑a.1 ↑a.2, ⋯⟩⟩ a
    simp only [ee, if_true, sum_mul]; rw [sum_comm]
    --> ⊢ c a = ∑ y, ∑ x, (if ii ↑x ↑y.1 ↑y.2 = ii ↑x ↑a.1 ↑a.2 then bv ↑x ↑y.1 ↑y.2 * c y else 0) * bu ↑x ↑a.1 ↑a.2
    refine Eq.trans (b := ∑ b : M2, dl b.1 b.2 a.1 a.2 1 * c b) (by simp [dl, Fin.val_inj, ← Prod.ext_iff]) (sc fun b => ?_)
    --> b : M2
    --> ⊢ dl (↑b.1) (↑b.2) (↑a.1) (↑a.2) 1 * c b = ∑ x, (if ii ↑x ↑b.1 ↑b.2 = ii ↑x ↑a.1 ↑a.2 then bv ↑x ↑b.1 ↑b.2 * c b else 0) * bu ↑x ↑a.1 ↑a.2
    rw [← f20 H _ a.1.2 _ a.2.2 _ b.1.2 _ b.2.2, sum_range, sum_mul]; /-> ⊢ ∑ i, (if ii ↑i ↑b.1 ↑b.2 = ii ↑i ↑a.1 ↑a.2 then bu ↑i ↑a.1 ↑a.2 * bv ↑i ↑b.1 ↑b.2 else 0) * c b = … -/ exact sc fun _ => by split_ifs <;> ring
  rw [this, bf_comb]; simp only [ee_bf H]
  exact psd_blk bn (SE s) (by norm_num) (f26 H s l) _
lemma two (c : M2 → ℝ) : ∃ x, ∃ y : Fin NT → ℝ, ∃ v, HI (fun z : Space × Space => om ‖z.1 - z.2‖ * ((Ph H).gem x z +
      ∑ j, y j * (((G (oT + j) - Ep j) z.1 * (G (oT + j) + Ep j) z.2 + (G (oT + j) + Ep j) z.1 * (G (oT + j) - Ep j) z.2) / 2)) ^ 2) v ∧
      bf (t4 W4) c c ≤ 2 * (x ⬝ᵥ c) - v - 1.25 * bf (fun k l : Fin NT => At k l * ip (G (oT + k) + Ep k) (G (oT + l) + Ep l)) y y := by
  choose xb hx using fun b : Fin 4 => schur (Wp b) (Rp b) (WR b) (fun i j => by
    --> b : Fin 4;  i j : ℕ  ⊢ WR (↑b) i j = ∑ k, Wp (↑b) i ↑k * Rp (↑b) (↑k) j
    have : ∀ x y, (mp x y : ℝ) - mn x y = (x - 17179869184) * (y - 17179869184) := fun x y => by
      --> x y : ℕ  ⊢ ↑(mp x y) - ↑(mn x y) = (↑x - 17179869184) * (↑y - 17179869184)
      have : ∀ k : ℕ, (((x - k) * (y - k) + (k - x) * (k - y) : ℕ) : ℝ) - ((x - k) * (k - y) + (k - x) * (y - k) : ℕ) = (x - k) * (y - k) := fun k => by
        --> k : ℕ
        --> ⊢ ↑((x - k) * (y - k) + (k - x) * (k - y)) - ↑((x - k) * (k - y) + (k - x) * (y - k)) = (↑x - ↑k) * (↑y - ↑k)
        rcases le_total x k with a | a <;> rcases le_total y k with b | b <;> simp [a, b] <;> ring
      exact (this 17179869184).trans (by rw [Nat.cast_ofNat])
    simp only [WR, Nat.cast_sum, ← sum_sub_distrib, this, sum_range, sum_div, Wp, Rp]; exact sc fun _ => by ring) (f22 H b b.2) fun i => ee ⟨b, i⟩ ⬝ᵥ c
  --> xb : (b : Fin 4) → Fin (bn ↑b) → ℝ
  --> hx : ∀ (b : Fin 4), (bf (fun i j => Wp ↑b ↑i ↑j) (fun i => ee ⟨b, i⟩ ⬝ᵥ c) fun i => ee ⟨b, i⟩ ⬝ᵥ c) ≤ (2 * xb b ⬝ᵥ fun i => ee ⟨b, i⟩ ⬝ᵥ c) - bf (fun i j => Rp ↑b ↑i ↑j) (xb b) (xb b)
  let x : PA → ℝ := fun a => xb a.1 a.2
  have A : bf (t4 W4) c c ≤ 2 * ((∑ a, x a • ee a) ⬝ᵥ c) - bf (blk bn Rp) x x := by
    rw [bf_blk, sum_dotProduct, Fintype.sum_sigma, mul_sum, ← sum_sub_distrib]; simp only [smul_dotProduct]
    --> ⊢ bf (t4 W4) c c ≤ ∑ x_1, (2 * ∑ x_2, x ⟨x_1, x_2⟩ • (ee ⟨x_1, x_2⟩ ⬝ᵥ c) - bf (fun i j => Rp ↑x_1 ↑i ↑j) (fun i => x ⟨x_1, i⟩) fun i => x ⟨x_1, i⟩)
    refine le_of_eq_of_le ?_ (sum_le_sum fun b _ => hx b)
    --> ⊢ bf (t4 W4) c c = ∑ i, bf (fun i_1 j => Wp ↑i ↑i_1 ↑j) (fun i_1 => ee ⟨i, i_1⟩ ⬝ᵥ c) fun i_1 => ee ⟨i, i_1⟩ ⬝ᵥ c
    have : t4 W4 = fun a d : M2 => ∑ b : Fin 4, bu b a.1 a.2 * Wp b (ii b a.1 a.2) (ii b d.1 d.2) * bu b d.1 d.2 := by
      ext a d; rw [t4, W4, sum_range]; /-> a d : M2  ⊢ (∑ i, if bu ↑i ↑a.1 ↑a.2 = 0 ∨ bu ↑i ↑d.1 ↑d.2 = 0 then 0 else bu ↑i ↑a.1 ↑a.2 * Wp (↑i) (ii ↑i ↑a.1 ↑a.2) (ii ↑i ↑d.1 ↑d.2) * bu ↑i ↑d.1 ↑d.2) = … -/ exact sc fun _ => ite_eq_right_iff.2 (by rintro (h | h) <;> simp [h])
    rw [this, bf_sum]; refine sc fun b => (bf_pull (fun i j : Fin (bn b) => Wp b i j) (fun a : M2 => ⟨_, f18 H b b.2 _ a.1.2 _ a.2.2⟩) (fun a => bu b a.1 a.2) c).trans ?_
    --> b : Fin 4
    --> ⊢ (bf (fun i j => Wp ↑b ↑i ↑j) (fun i => ∑ a, c a * if ⟨ii ↑b ↑a.1 ↑a.2, ⋯⟩ = i then bu ↑b ↑a.1 ↑a.2 else 0) fun i => ∑ a, c a * if ⟨ii ↑b ↑a.1 ↑a.2, ⋯⟩ = i then bu ↑b ↑a.1 ↑a.2 else 0) = bf (fun i j => Wp ↑b ↑i ↑j) (fun i => ee ⟨b, i⟩ ⬝ᵥ c) fun i => ee ⟨b, i⟩ ⬝ᵥ c
    simp only [dotProduct, ee, Fin.ext_iff, mul_comm (c _)]
  have B := psd_blk bn (fun b i c j => (if b = c then Rp b i j else 0) - RE b i c j) (e := 0.000000001) (by norm_num) (fun b h =>
    ⟨by simp only [if_true]; exact (f21 H b h).1, fun c k => or_iff_not_imp_left.2 fun e => by simpa [e] using (f21 H b h).2 c k⟩) x
  --> B : 0 ≤ bf (fun a b => (if ↑a.fst = ↑b.fst then Rp ↑a.fst ↑a.snd ↑b.snd else 0) - RE ↑a.fst ↑a.snd ↑b.fst ↑b.snd) x x
  let Y := fun (a : PA) (m : Fin RT) => if (a.1 : ℕ) = 0 then Yt a.2 m else 0
  have e : ∀ a b : PA, RE a.1 a.2 b.1 b.2 = bf (t4 (V4 1)) (ee a) (ee b) + ∑ m : Fin RT, Y a m * (2 * (∑ d, ee b d * U1 d.1 d.2 m) + ∑ l : Fin RT, TW m l * Y b l) := fun a b => by
    --> a b : PA
    --> ⊢ RE ↑a.fst ↑a.snd ↑b.fst ↑b.snd = bf (t4 (V4 1)) (ee a) (ee b) + ∑ m, Y a m * (2 * ∑ d, ee b d * U1 ↑d.1 ↑d.2 ↑m + ∑ l, TW ↑m ↑l * Y b l)
    rw [ee_bf H, RE]; congr 1; have := fun m => ee_sum H b (U1 · · m)
    --> this : ∀ (m : ℕ), ∑ a, ee b a * U1 (↑a.1) (↑a.2) m = U1 (pa ↑b.fst ↑b.snd) (qa ↑b.fst ↑b.snd) m + bsg ↑b.fst * U1 (qa ↑b.fst ↑b.snd) (pa ↑b.fst ↑b.snd) m
    --> ⊢ (if ↑a.fst = 0 then ∑ m ∈ range RT, Yt (↑a.snd) m * UY (↑b.fst) (↑b.snd) m else 0) = …
    simp only [this, Y, UY, sum_range]
    by_cases h : (a.1 : ℕ) = 0 <;> simp only [h, if_true, if_false, zero_mul, sum_const_zero]
  simp only [bf_sub, e, bf_factor, ← bf_comb, Fin.val_inj] at B
  --> B : 0 ≤ bf (fun a b => if a.fst = b.fst then Rp ↑a.fst ↑a.snd ↑b.snd else 0) x x - (bf (t4 (V4 1)) (∑ a, x a • ee a) (∑ a, x a • ee a) + 2 * bf (fun k j => ∑ d, ee j d * U1 ↑d.1 ↑d.2 ↑k) (fun k => ∑ i, x i * Y i k) x + bf (fun k l => TW ↑k ↑l) (fun k => ∑ i, x i * Y i k) fun k => ∑ i, x i * Y i k)
  generalize (fun k => ∑ i, x i * Y i k) = z at B
  --> z : Fin RT → ℝ;  B : 0 ≤ … - (… + 2 * bf … z x + bf (fun k l => TW ↑k ↑l) z z)
  have e : bf (fun (m : Fin RT) b => ∑ d, ee b d * U1 d.1 d.2 m) z x = bf (fun (m : Fin RT) (d : M2) => U1 d.1 d.2 m) z (∑ a, x a • ee a) := by
    simp only [bf_nest]; refine sc fun m => congrArg _ ?_
    --> m : Fin RT  ⊢ ∑ b, x b * ∑ d, ee b d * U1 ↑d.1 ↑d.2 ↑m = ∑ b, (∑ a, x a • ee a) b * U1 ↑b.1 ↑b.2 ↑m
    simp only [Finset.sum_apply, Pi.smul_apply, smul_eq_mul, mul_sum, sum_mul, mul_assoc]; /-> ⊢ ∑ x_1, ∑ i, x x_1 * (ee x_1 i * U1 ↑i.1 ↑i.2 ↑m) = ∑ x_1, ∑ x_2, x x_2 * (ee x_2 x_1 * U1 ↑x_1.1 ↑x_1.2 ↑m) -/ exact sum_comm
  rw [e] at B; change 0 ≤ bf (blk bn Rp) x x - _ at B
  --> B : 0 ≤ bf (blk bn Rp) x x - (… + 2 * bf (fun m d => U1 ↑d.1 ↑d.2 ↑m) z (∑ a, x a • ee a) + bf (fun k l => TW ↑k ↑l) z z)
  generalize ∑ a, x a • ee a = w at A B
  --> w : M2 → ℝ;  A : bf (t4 W4) c c ≤ 2 * w ⬝ᵥ c - bf (blk bn Rp) x x
  --> B : 0 ≤ bf (blk bn Rp) x x - (bf (t4 (V4 1)) w w + 2 * bf (fun m d => U1 ↑d.1 ↑d.2 ↑m) z w + bf (fun k l => TW ↑k ↑l) z z)
  let P := fun a : M2 => ten (phi a.1) (phi a.2)
  let T := fun m : ℕ => ∑ t : Fin NT, ym m t • ten (G (oT + t)) (G (oT + t))
  let Q := fun m : ℕ => T m - ∑ a : M2, mm m a.1 a.2 • P a
  have u0 : ∀ m a, HW 1 (T m) (P a) (U0 m a.1 a.2) := fun m a => by
    --> m : ℕ;  a : M2  ⊢ HW 1 (T m) (P a) (U0 m ↑a.1 ↑a.2)
    simp only [P, phi_eq]
    --> ⊢ HW 1 (T m) (ten (∑ i, Cv (↑a.1) i • G ↑i) (∑ i, Cv (↑a.2) i • G ↑i)) (U0 m ↑a.1 ↑a.2)
    refine (HW.ten _ _ fun i j : Fin n => (HW.sum _ fun t : Fin NT => hI4 1 (oT + t) i (oT + t) j).symm).symm.cg ?_
    --> ⊢ bf (fun i j => ∑ a, ym m ↑a * I4 1 (oT + ↑a) (↑i) (oT + ↑a) ↑j) (Cv ↑a.1) (Cv ↑a.2) = U0 m ↑a.1 ↑a.2
    simp only [bf_nest, U0, TZ, TY, sum_range, Cv]; refine sc fun i => congrArg _ (sc fun j => congrArg _ (sc fun t => congrArg _ ?_))
    --> i j : Fin n;  t : Fin NT  ⊢ I4 1 (oT + ↑t) (↑i) (oT + ↑t) ↑j = TU (↑t) (trt ↑i ↑j)
    obtain ⟨x, y, -⟩ := (f16 H).2 i i.2 j j.2
    --> e : bf (fun m b => ∑ d, ee b d * U1 ↑d.1 ↑d.2 ↑m) z x✝ = bf (fun m d => U1 ↑d.1 ↑d.2 ↑m) z (∑ a, x✝ a • ee a)
    --> A : bf (t4 W4) c c ≤ 2 * w ⬝ᵥ c - bf (blk bn Rp) x✝ x✝;  B : 0 ≤ bf (blk bn Rp) x✝ x✝ - …
    --> x : tk (trt ↑i ↑j) = max ↑i ↑j;  y : tj (trt ↑i ↑j) = min ↑i ↑j
    rw [TU, x, y]; /-> ⊢ I4 1 (oT + ↑t) (↑i) (oT + ↑t) ↑j = ew (oT + ↑t) (max ↑i ↑j) (oT + ↑t) (min ↑i ↑j) -/ exact (mxmn (f := fun i j => I4 1 (oT + t) i (oT + t) j) (fun _ _ => I4_x ..) _ _).symm
  have u1 : ∀ m a, HW 1 (Q m) (P a) (U1 a.1 a.2 m) := fun m a => ((u0 m a).sub (HW.sum _ fun b => hV4 H 1 b a)).cg (by
    --> m : ℕ;  a : M2  ⊢ U0 m ↑a.1 ↑a.2 - ∑ a_1, mm m ↑a_1.1 ↑a_1.2 * t4 (V4 1) a_1 a = U1 (↑a.1) (↑a.2) m
    simp only [U1, sum_range, Fintype.sum_prod_type, t4])
  have u2 : ∀ m l, HW 1 (Q m) (Q l) (TW m l - 1.25 * bf (fun k l : Fin NT => At k l * ip (G (oT + k) + Ep k) (G (oT + l) + Ep l)) (ym m ·) (ym l ·)) := fun m l => by
    --> m l : ℕ  ⊢ HW 1 (Q m) (Q l) (TW m l - 1.25 * bf … (fun x => ym m ↑x) fun x => ym l ↑x)
    refine (((HW.bf _ _ fun t u : Fin NT => hI4 1 (oT + t) (oT + u) (oT + t) (oT + u)).sub (HW.sum _ fun a => (u0 l a).symm)).symm.sub (HW.sum _ fun a => (u1 m a).symm)).symm.cg ?_
    --> ⊢ (bf (fun t u => I4 1 (oT + ↑t) (oT + ↑u) (oT + ↑t) (oT + ↑u)) (fun a => ym m ↑a) fun b => ym l ↑b) - ∑ a, mm m ↑a.1 ↑a.2 * U0 l ↑a.1 ↑a.2 - ∑ a, mm l ↑a.1 ↑a.2 * U1 (↑a.1) (↑a.2) m = TW m l - …
    have : ∀ t u, I4 1 (oT + t) (oT + u) (oT + t) (oT + u) = TT t u - 1.25 * (At t u * ip (G (oT + t) + Ep t) (G (oT + u) + Ep u)) := fun t u => by
      --> t u : ℕ
      --> ⊢ I4 1 (oT + t) (oT + u) (oT + t) (oT + u) = TT t u - 1.25 * (At t u * (ip (G (oT + t) + Ep t)) (G (oT + u) + Ep u))
      rw [eq_sub_iff_add_eq, TT]; congr 3
      --> ⊢ … = ov (oT + t) (oT + u) + ∑ p ∈ range M, (Et u p * tp t p + Et t p * (tp u p + Et u p))
      have a : ∀ t p, ip (G (oT + t)) (phi p) = tp t p := fun t p => by simp [phi, tp, ip_G]
      have o := (Ph H).o; simp only [Ph_f] at o
      --> o : ∀ (p q : Fin M), (ip (phi ↑p)) (phi ↑q) = if p = q then 1 else 0
      simp [Ep, a, ip_comm (phi _) (G _), ip_G, o, sum_range, mul_add, sum_add_distrib, mul_comm (Et u _) (Et t _)]; /-> ⊢ ov (oT + t) (oT + u) + ∑ x, Et u ↑x * tp t ↑x + (∑ x, Et t ↑x * tp u ↑x + ∑ x, Et t ↑x * Et u ↑x) = ov (oT + t) (oT + u) + (∑ x, Et u ↑x * tp t ↑x + (∑ x, Et t ↑x * tp u ↑x + ∑ x, Et t ↑x * Et u ↑x)) -/ ring
    simp only [this, bf_sub, bf_mul]; rw [bf_nest]; simp only [TW, TV, sum_range, Fintype.sum_prod_type]; ring
  have k1 := HW.bf z w fun m : Fin RT => u1 m
  --> k1 : HW 1 (∑ a, z a • Q ↑a) (∑ b, w b • P b) (bf (fun m b => U1 ↑b.1 ↑b.2 ↑m) z w)
  have K := ((HW.bf w w (hV4 H 1)).add k1).symm.add (k1.symm.add (HW.bf z z fun m l : Fin RT => u2 m l)).symm
  --> K : HW 1 (∑ b, w b • ten (phi ↑b.1) (phi ↑b.2) + ∑ a, z a • Q ↑a) (∑ a, w a • ten (phi ↑a.1) (phi ↑a.2) + ∑ a, z a • Q ↑a) (bf (t4 (V4 1)) w w + bf (fun m b => U1 ↑b.1 ↑b.2 ↑m) z w + (bf (fun m b => U1 ↑b.1 ↑b.2 ↑m) z w + bf (fun m l => TW ↑m ↑l - 1.25 * bf (fun k l => At ↑k ↑l * (ip (G (oT + ↑k) + Ep ↑k)) (G (oT + ↑l) + Ep ↑l)) (fun x => ym ↑m ↑x) fun x => ym ↑l ↑x) z z))
  refine ⟨w, ∑ m : Fin RT, z m • fun t : Fin NT => ym m t, _, HI.cg K (fun r => ?_) rfl, ?_⟩
  --> r : Space × Space
  --> ⊢ (if 1 = 0 then ‖r.1 - r.2‖⁻¹ else om ‖r.1 - r.2‖) * ((∑ b, w b • ten (phi ↑b.1) (phi ↑b.2) + ∑ a, z a • Q ↑a) r * (∑ a, w a • ten (phi ↑a.1) (phi ↑a.2) + ∑ a, z a • Q ↑a) r) = om ‖r.1 - r.2‖ * ((Ph H).gem w r + ∑ j, (∑ m, z m • fun t => ym ↑m ↑t) j * (((G (oT + ↑j) - Ep ↑j) r.1 * (G (oT + ↑j) + Ep ↑j) r.2 + (G (oT + ↑j) + Ep ↑j) r.1 * (G (oT + ↑j) - Ep ↑j) r.2) / 2)) ^ 2
  · rw [if_neg one_ne_zero, ← sq, gem_eq, Pi.add_apply]; congr 3
    --> ⊢ (∑ a, z a • Q ↑a) r = …
    have : ∀ m, Q m r = ∑ j : Fin NT, ym m j * (((G (oT + j) - Ep j) r.1 * (G (oT + j) + Ep j) r.2 + (G (oT + j) + Ep j) r.1 * (G (oT + j) - Ep j) r.2) / 2) := fun m => by
      --> m : ℕ  ⊢ Q m r = ∑ j, ym m ↑j * …
      have : ∑ a : M2, mm m a.1 a.2 • P a = ∑ t : Fin NT, ym m t • ten (Ep t) (Ep t) := by
        simp only [mm, sum_range, sum_smul]; rw [sum_comm]; /-> ⊢ ∑ y, ∑ x, (ym m ↑y * (Et ↑y ↑x.1 * Et ↑y ↑x.2)) • P x = ∑ t, ym m ↑t • ten (Ep ↑t) (Ep ↑t) -/ simp only [Ep, ten_sum, Fintype.sum_prod_type, smul_sum, mul_smul, P]
      simp only [Q, this, T, ← sum_sub_distrib, Finset.sum_apply]; /-> ⊢ ∑ c, (ym m ↑c • ten (G (oT + ↑c)) (G (oT + ↑c)) - ym m ↑c • ten (Ep ↑c) (Ep ↑c)) r = … -/ exact sc fun _ => by simp [ten]; /-> x✝ : Fin NT  ⊢ ym m ↑x✝ * ((G (oT + ↑x✝)) r.1 * (G (oT + ↑x✝)) r.2) - ym m ↑x✝ * ((Ep ↑x✝) r.1 * (Ep ↑x✝) r.2) = ym m ↑x✝ * ((((G (oT + ↑x✝)) r.1 - (Ep ↑x✝) r.1) * ((G (oT + ↑x✝)) r.2 + (Ep ↑x✝) r.2) + ((G (oT + ↑x✝)) r.1 + (Ep ↑x✝) r.1) * ((G (oT + ↑x✝)) r.2 - (Ep ↑x✝) r.2)) / 2) -/ ring
    simp only [Finset.sum_apply, Pi.smul_apply, smul_eq_mul, this, mul_sum, sum_mul, mul_assoc]; /-> ⊢ ∑ x, ∑ i, z x * (ym ↑x ↑i * (((G (oT + ↑i) - Ep ↑i) r.1 * (G (oT + ↑i) + Ep ↑i) r.2 + (G (oT + ↑i) + Ep ↑i) r.1 * (G (oT + ↑i) - Ep ↑i) r.2) / 2)) = ∑ x, ∑ x_1, z x_1 * (ym ↑x_1 ↑x * (((G (oT + ↑x) - Ep ↑x) r.1 * (G (oT + ↑x) + Ep ↑x) r.2 + (G (oT + ↑x) + Ep ↑x) r.1 * (G (oT + ↑x) - Ep ↑x) r.2) / 2)) -/ exact sum_comm
  --> ⊢ bf (t4 W4) c c ≤ 2 * w ⬝ᵥ c - (bf (t4 (V4 1)) w w + bf (fun m b => U1 ↑b.1 ↑b.2 ↑m) z w + (bf (fun m b => U1 ↑b.1 ↑b.2 ↑m) z w + bf (fun m l => TW ↑m ↑l - 1.25 * bf … (fun x => ym ↑m ↑x) fun x => ym ↑l ↑x) z z)) - 1.25 * bf (fun k l => At ↑k ↑l * (ip (G (oT + ↑k) + Ep ↑k)) (G (oT + ↑l) + Ep ↑l)) (∑ m, z m • fun t => ym ↑m ↑t) (∑ m, z m • fun t => ym ↑m ↑t)
  · rw [bf_comb, bf_sub, bf_mul]; /-> ⊢ bf (t4 W4) c c ≤ 2 * w ⬝ᵥ c - (… + (bf (fun m b => U1 ↑b.1 ↑b.2 ↑m) z w + (bf (fun m l => TW ↑m ↑l) z z - 1.25 * bf (fun m l => …) z z))) - 1.25 * bf (fun a b => bf … (fun t => ym ↑a ↑t) fun t => ym ↑b ↑t) z z -/ linarith
end Pf
end
noncomputable section
namespace Pf
open MeasureTheory Real SchwartzMap Function Finset Numerics

abbrev TU5 := Fin 5 → Fin M
def Kc (c : ℕ) := t4 (KR c)
def idT (t : TU5) := idd (t 0) (t 1) (t 2) (t 3) (t 4)
def BT (t : TU5) := Bn (t 0) (t 1) (t 2) (t 3) (t 4)
def Xv (v : ℕ) (t : TU5) := sg (t 0) (t 1) (t 2) (t 3) (t 4) * xv v (idT t)
lemma xv0 (v) : xv v 0 = 0 := by simp [xv, xp, xn]
lemma Srt_mem {t : TU5} (h : t ∈ Srt M) : (t 0 < t 1 ∧ t 1 < t 2) ∧ t 3 < t 4 := (mem_filter.1 h).2
lemma Xv_srt {t} (h : t ∈ Srt M) (v) : Xv v t = xv v (idT t) := by
  obtain ⟨⟨a, b⟩, c⟩ := Srt_mem h
  --> c : t 3 < t 4;  a : t 0 < t 1;  b : t 1 < t 2
  simp [Xv, sg, s2, a, b, c, a.trans b]
lemma AT.sum {α} [Fintype α] {f : α → TU5 → ℝ} (h : ∀ a, AT (f a)) (x : α → ℝ) : AT (∑ a, x a • f a) :=
  (ATs _).sum_mem fun a _ => (ATs _).smul_mem _ (h a)
lemma AT.add {x y : TU5 → ℝ} (a : AT x) (b : AT y) : AT (x + y) := (ATs _).add_mem a b
lemma AT.sub {x y : TU5 → ℝ} (a : AT x) (b : AT y) : AT (x - y) := (ATs _).sub_mem a b
lemma AT.smul {x : TU5 → ℝ} (a : AT x) (c : ℝ) : AT (c • x) := (ATs _).smul_mem c a
def LH (E : ℝ) := AL (Kc 0) + (C0 - E) • LinearMap.id
def LS (m a E : ℝ) := AL (Kc 0) + m • AL (Kc 1) + (1 - m) • AL (Kc 2) + (C0 - E - lme m * a) • LinearMap.id
def LG (s : ℕ) (E : ℝ) := AL (Kc (3 + s)) + (CG - E) • LinearMap.id
def LM (m E : ℝ) := m • AL (Kc 3) + (1 - m) • AL (Kc 4) + (CG - E) • LinearMap.id
def FQ (m a E) (c x : TU5 → ℝ) := c ⬝ᵥ LS m a E c - 2 * (c ⬝ᵥ LH E x) + x ⬝ᵥ LH E x - 1.000001 * (x ⬝ᵥ LM m E x)
lemma AL_ap (K : M2 → M2 → ℝ) (x) : AL K x = act K x := rfl
lemma lf_eq (c) (a b : M2) : lf c a.1 a.2 b.1 b.2 = lift (fun p q : Fin M => h1 c p q) a b := by simp only [lf, lift, Fin.val_inj]

variable (H : Facts)
include H
lemma Xv_AT (v) : AT (Xv v) := by
  have s : ∀ p q, s2 p q = -s2 q p := fun p q => by unfold s2; /-> p q : ℕ  ⊢ (if p < q then 1 else if q < p then -1 else 0) = -if q < p then 1 else if p < q then -1 else 0 -/ split_ifs <;> first | omega | simp
  have T := fun p q r : Fin M => f28 H p p.2 q q.2 r r.2
  --> T : ∀ (p q r : Fin M), t3 ↑p ↑q ↑r = t3 ↑q ↑p ↑r ∧ t3 ↑p ↑q ↑r = t3 ↑p ↑r ↑q
  let F := fun a b c d e : Fin M => sg a b c d e * xv v (idd a b c d e)
  have A : ∀ a b c d e, F b a c d e = -F a b c d e := fun a b c d e => by simp only [F, sg, idd, s b a, (T b a c).1]; /-> a b c d e : Fin M  ⊢ -s2 ↑a ↑b * s2 ↑b ↑c * s2 ↑a ↑c * s2 ↑d ↑e * xv v (idt (t3 ↑a ↑b ↑c) (trt ↑d ↑e)) = -(s2 ↑a ↑b * s2 ↑a ↑c * s2 ↑b ↑c * s2 ↑d ↑e * xv v (idt (t3 ↑a ↑b ↑c) (trt ↑d ↑e))) -/ ring
  have B : ∀ a b c d e, F a c b d e = -F a b c d e := fun a b c d e => by simp only [F, sg, idd, s c b, (T a c b).2]; /-> a b c d e : Fin M  ⊢ s2 ↑a ↑c * s2 ↑a ↑b * -s2 ↑b ↑c * s2 ↑d ↑e * xv v (idt (t3 ↑a ↑b ↑c) (trt ↑d ↑e)) = -(s2 ↑a ↑b * s2 ↑a ↑c * s2 ↑b ↑c * s2 ↑d ↑e * xv v (idt (t3 ↑a ↑b ↑c) (trt ↑d ↑e))) -/ ring
  have D : ∀ a b c d e, F a b c e d = -F a b c d e := fun a b c d e => by
    --> a b c d e : Fin M  ⊢ F a b c e d = -F a b c d e
    simp only [F, sg, idd, s e d, show trt e d = trt d e by simp only [trt, tri, max_comm, min_comm]]; /-> ⊢ s2 ↑a ↑b * s2 ↑a ↑c * s2 ↑b ↑c * -s2 ↑d ↑e * xv v (idt (t3 ↑a ↑b ↑c) (trt ↑d ↑e)) = -(s2 ↑a ↑b * s2 ↑a ↑c * s2 ↑b ↑c * s2 ↑d ↑e * xv v (idt (t3 ↑a ↑b ↑c) (trt ↑d ↑e))) -/ ring
  have E : ∀ a b c d e, F c b a d e = -F a b c d e := fun a b c d e => by rw [A b c a, B b a c, A a b c, neg_neg]
  intro i j h t
  --> i j : Fin 5;  h : Same i j;  t : Fin 5 → Fin M  ⊢ Xv v (t ∘ ⇑(Equiv.swap i j)) = -Xv v t
  fin_cases i <;> fin_cases j <;> try exact absurd h (by decide)
  --> h : Same ((fun i => i) ⟨0, ⋯⟩) ((fun i => i) ⟨1, ⋯⟩)
  --> ⊢ Xv v (t ∘ ⇑(Equiv.swap ((fun i => i) ⟨0, ⋯⟩) ((fun i => i) ⟨1, ⋯⟩))) = -Xv v t
  exacts [A (t 0) (t 1) (t 2) (t 3) (t 4), E (t 0) (t 1) (t 2) (t 3) (t 4), A (t 0) (t 1) (t 2) (t 3) (t 4), B (t 0) (t 1) (t 2) (t 3) (t 4),
    E (t 0) (t 1) (t 2) (t 3) (t 4), B (t 0) (t 1) (t 2) (t 3) (t 4), D (t 0) (t 1) (t 2) (t 3) (t 4), D (t 0) (t 1) (t 2) (t 3) (t 4)]
lemma Kc_AT {c} (l : c < 6) {x} (h : AT x) : AT (AL (Kc c) x) := AT_act (fun a b => by
  --> ⊢ Kc c a b = Kc c a.swap b.swap
  simp only [Kc, t4, KR, (f23 H c l _ a.1.2 _ a.2.2 _ b.1.2 _ b.2.2).2.2.1, Prod.fst_swap, Prod.snd_swap]) h
lemma Kc_symm {c} (l : c < 6) (x y) : x ⬝ᵥ AL (Kc c) y = y ⬝ᵥ AL (Kc c) x := (Ph H).act_symm (fun a b => by
  --> ⊢ Kc c a b = Kc c b a
  simp only [Kc, t4, KR, (f23 H c l _ a.1.2 _ a.2.2 _ b.1.2 _ b.2.2).2.1]) x y
lemma LH_symm (E x y) : x ⬝ᵥ LH E y = y ⬝ᵥ LH E x := by simp [LH, Kc_symm H (c := 0) (by simp) x y, dotProduct_comm x y]
lemma FF_eq {o} (l : o < 6) {v} (hv : v < NV) (k) (hk : k < 3) {x y z : Fin M} (h : if k = 0 then y < z else if k = 1 then x < y else x < y ∧ y < z) (p q) :
    FF (Kc o) (Xv v) k x y z p q = ((Fp o v k x y z p q : ℝ) - Fn v k x y z p q) / 140737488355328 := by
  obtain ⟨A, B⟩ := (f29 H k hk z z.2 x x.2 y y.2).resolve_left (not_not.2 h) (pcl (p * M + q)) (Nat.mod_lt _ two_pos)
  --> B : ∀ r < M, ∀ s < M, pcl (r * M + s) ≠ pcl (↑p * M + ↑q) ∨ idk k (↑x) (↑y) (↑z) r s = 0 ∨ (∑ t ∈ range (Lnf (key k (↑x) (↑y) (↑z) (pcl (↑p * M + ↑q)))), if Ll (Lf (key k (↑x) (↑y) (↑z) (pcl (↑p * M + ↑q))) + t) = r * M + s then 1 else 0) = 1
  unfold Fp Fn
  --> ⊢ FF (Kc o) (Xv v) k x y z p q = (↑(Fr o v (key k (↑x) (↑y) (↑z) (pcl (↑p * M + ↑q))) (↑p * M + ↑q)) - ↑(Fs v (key k (↑x) (↑y) (↑z) (pcl (↑p * M + ↑q))))) / 140737488355328
  generalize key k x y z (pcl (p * M + q)) = j at A B ⊢
  --> j : ℕ
  --> A : ∀ t < Lnf j, Lf j + t < NL ∧ Li (Lf j + t) 0 = idk k (↑x) (↑y) (↑z) (Ll (Lf j + t) / M) (Ll (Lf j + t) % M) ∧ (if Li (Lf j + t) 1 = 0 then 1 else -1) = sgk k (↑x) (↑y) (↑z) (Ll (Lf j + t) / M) (Ll (Lf j + t) % M)
  --> B : ∀ r < M, ∀ s < M, pcl (r * M + s) ≠ pcl (↑p * M + ↑q) ∨ idk k (↑x) (↑y) (↑z) r s = 0 ∨ (∑ t ∈ range (Lnf j), if Ll (Lf j + t) = r * M + s then 1 else 0) = 1
  --> ⊢ FF (Kc o) (Xv v) k x y z p q = (↑(Fr o v j (↑p * M + ↑q)) - ↑(Fs v j)) / 140737488355328
  let F := fun r s => KR o p q r s * (sgk k x y z r s * xv v (idk k x y z r s))
  have P := fun t ht => f37 H v hv _ (A t (mem_range.1 ht)).1
  --> P : ∀ t ∈ range (Lnf j), Ll (Lf j + t) < M * M ∧ pk (v * NL + (Lf j + t)) % 8192 = Ll (Lf j + t) ∧ pk (v * NL + (Lf j + t)) / 8192 % 33554432 = vp v (Lf j + t) ∧ pk (v * NL + (Lf j + t)) / 274877906944 = vm v (Lf j + t)
  have E : Fr o v j (p * M + q) = ∑ t ∈ range (Lnf j), (KN o (p * M + q) (Ll (Lf j + t)) * vp v (Lf j + t) + (274877906944 - KN o (p * M + q) (Ll (Lf j + t))) * vm v (Lf j + t)) := by
    unfold Fr; split_ifs with h
    --> h : Fs v j = 0
    --> ⊢ 0 = ∑ t ∈ range (Lnf j), (KN o (↑p * M + ↑q) (Ll (Lf j + t)) * vp v (Lf j + t) + (274877906944 - KN o (↑p * M + ↑q) (Ll (Lf j + t))) * vm v (Lf j + t))
    · unfold Fs at h
      --> h : 137438953472 * ∑ t ∈ range (Lnf j), (vp v (Lf j + t) + vm v (Lf j + t)) = 0
      have := sum_eq_zero_iff.1 ((Nat.mul_eq_zero.1 h).resolve_left (by norm_num))
      --> this : ∀ i ∈ range (Lnf j), vp v (Lf j + i) + vm v (Lf j + i) = 0
      exact (sum_eq_zero fun t ht => by simp only [Nat.add_eq_zero_iff.1 (this t ht), mul_zero, add_zero]).symm
    --> h : ¬Fs v j = 0  ⊢ Fq ((o * MM + (↑p * M + ↑q)) * MM) (v * NL + Lf j) (Lnf j) = …
    · unfold Fq; /-> ⊢ ∑ t ∈ range (Lnf j), tm ((o * MM + (↑p * M + ↑q)) * MM) (pk (v * NL + Lf j + t)) = … -/ exact sum_congr rfl fun t ht => by simp only [tm, add_assoc (v * NL), (P t ht).2, KN]
  calc _ = ∑ b : M2, ∑ t ∈ range (Lnf j), if Ll (Lf j + t) = b.1 * M + b.2 then F b.1 b.2 else 0 := sc fun b => by
        --> b : M2
        --> ⊢ Kc o (p, q) b * Xv v (tupk k x y z b.1 b.2) = ∑ t ∈ range (Lnf j), if Ll (Lf j + t) = ↑b.1 * M + ↑b.2 then F ↑b.1 ↑b.2 else 0
        refine Eq.trans (b := F b.1 b.2) (by simp only [F, tupk, sgk, idk]; split_ifs <;> rfl) ?_
        --> ⊢ F ↑b.1 ↑b.2 = ∑ t ∈ range (Lnf j), if Ll (Lf j + t) = ↑b.1 * M + ↑b.2 then F ↑b.1 ↑b.2 else 0
        rcases B _ b.1.2 _ b.2.2 with e | e | e
        --> e : pcl (↑b.1 * M + ↑b.2) ≠ pcl (↑p * M + ↑q)
        · simp [F, KR, (f38 H o l _ p.2 _ q.2 _ b.1.2 _ b.2.2).resolve_left e]
        --> e : idk k ↑x ↑y ↑z ↑b.1 ↑b.2 = 0
        · simp [F, e, xv0]
        --> e : (∑ t ∈ range (Lnf j), if Ll (Lf j + t) = ↑b.1 * M + ↑b.2 then 1 else 0) = 1
        · have := congrArg (fun n : ℕ => (n : ℝ) * F b.1 b.2) e
          --> this : ↑(∑ t ∈ range (Lnf j), if Ll (Lf j + t) = ↑b.1 * M + ↑b.2 then 1 else 0) * F ↑b.1 ↑b.2 = ↑1 * F ↑b.1 ↑b.2
          simpa only [Nat.cast_sum, sum_mul, Nat.cast_ite, ite_mul, Nat.cast_one, Nat.cast_zero, one_mul, zero_mul] using this.symm
    _ = _ := by
      rw [sum_comm, E, Fs, mul_sum, Nat.cast_sum, Nat.cast_sum, ← sum_sub_distrib, sum_div]
      --> ⊢ (∑ y ∈ range (Lnf j), ∑ x, if Ll (Lf j + y) = ↑x.1 * M + ↑x.2 then F ↑x.1 ↑x.2 else 0) = ∑ i ∈ range (Lnf j), (↑(KN o (↑p * M + ↑q) (Ll (Lf j + i)) * vp v (Lf j + i) + (274877906944 - KN o (↑p * M + ↑q) (Ll (Lf j + i))) * vm v (Lf j + i)) - ↑(137438953472 * (vp v (Lf j + i) + vm v (Lf j + i)))) / 140737488355328
      refine sum_congr rfl fun t ht => ?_
      --> t : ℕ;  ht : t ∈ range (Lnf j)
      --> ⊢ (∑ x, if Ll (Lf j + t) = ↑x.1 * M + ↑x.2 then F ↑x.1 ↑x.2 else 0) = (↑(KN o (↑p * M + ↑q) (Ll (Lf j + t)) * vp v (Lf j + t) + (274877906944 - KN o (↑p * M + ↑q) (Ll (Lf j + t))) * vm v (Lf j + t)) - ↑(137438953472 * (vp v (Lf j + t) + vm v (Lf j + t)))) / 140737488355328
      obtain ⟨-, b, c⟩ := A t (mem_range.1 ht)
      --> b : Li (Lf j + t) 0 = idk k (↑x) (↑y) (↑z) (Ll (Lf j + t) / M) (Ll (Lf j + t) % M)
      --> c : (if Li (Lf j + t) 1 = 0 then 1 else -1) = sgk k (↑x) (↑y) (↑z) (Ll (Lf j + t) / M) (Ll (Lf j + t) % M)
      have a := (P t ht).1
      --> a : Ll (Lf j + t) < M * M
      generalize Lf j + t = e at a b c ⊢
      --> e : ℕ;  a : Ll e < M * M;  b : Li e 0 = idk k (↑x) (↑y) (↑z) (Ll e / M) (Ll e % M)
      --> c : (if Li e 1 = 0 then 1 else -1) = sgk k (↑x) (↑y) (↑z) (Ll e / M) (Ll e % M)
      --> ⊢ (∑ x, if Ll e = ↑x.1 * M + ↑x.2 then F ↑x.1 ↑x.2 else 0) = (↑(KN o (↑p * M + ↑q) (Ll e) * vp v e + (274877906944 - KN o (↑p * M + ↑q) (Ll e)) * vm v e) - ↑(137438953472 * (vp v e + vm v e))) / 140737488355328
      have u := Nat.div_lt_of_lt_mul a
      --> u : Ll e / M < M
      have w := Nat.mod_lt (Ll e) (f9 H).1
      --> w : Ll e % M < M
      have K := (f23 H o l _ p.2 _ q.2 _ u _ w).1
      --> K : KN o (↑p * M + ↑q) (Ll e / M * M + Ll e % M) ≤ 274877906944
      rw [Fintype.sum_eq_single (⟨_, u⟩, ⟨_, w⟩) fun d n => if_neg fun m => n (by
        --> d : Fin M × Fin M;  n : d ≠ (⟨Ll e / M, u⟩, ⟨Ll e % M, w⟩);  m : Ll e = ↑d.1 * M + ↑d.2
        --> ⊢ d = (⟨Ll e / M, u⟩, ⟨Ll e % M, w⟩)
        ext <;> simp [m, Nat.mod_eq_of_lt d.2.2, Nat.add_comm _ d.2.1, Nat.add_mul_div_right _ _ (f9 H).1])]
      --> ⊢ (if Ll e = ↑(⟨Ll e / M, u⟩, ⟨Ll e % M, w⟩).1 * M + ↑(⟨Ll e / M, u⟩, ⟨Ll e % M, w⟩).2 then F ↑(⟨Ll e / M, u⟩, ⟨Ll e % M, w⟩).1 ↑(⟨Ll e / M, u⟩, ⟨Ll e % M, w⟩).2 else 0) = …
      simp only [Nat.div_add_mod', if_true, F, ← b, ← c, KR] at K ⊢
      --> K : KN o (↑p * M + ↑q) (Ll e) ≤ 274877906944
      --> ⊢ (↑(KN o (↑p * M + ↑q) (Ll e)) - 137438953472) / 134217728 * ((if Li e 1 = 0 then 1 else -1) * xv v (Li e 0)) = …
      push_cast [K]; unfold vp vm xv; split_ifs <;> ring
lemma act_srt {o} (l : o < 6) {v} (hv : v < NV) {t : TU5} (h : t ∈ Srt M) :
    AL (Kc o) (Xv v) t = ((Pp o v (t 0) (t 1) (t 2) (t 3) (t 4) : ℝ) - Pn o v (t 0) (t 1) (t 2) (t 3) (t 4)) / 140737488355328 := by
  obtain ⟨⟨a, b⟩, c⟩ := Srt_mem h
  --> c : t 3 < t 4;  a : t 0 < t 1;  b : t 1 < t 2
  refine (congrArg (act _ _) (show t = ![t 0, t 1, t 2, t 3, t 4] by ext k; fin_cases k <;> rfl)).trans ?_
  --> ⊢ act (Kc o) (Xv v) ![t 0, t 1, t 2, t 3, t 4] = …
  simp only [act_FF _ (Xv_AT H v), FF_eq H l hv 0 (by simp) c, FF_eq H l hv 1 (by simp) a, FF_eq H l hv 1 (by simp) b, FF_eq H l hv 1 (by simp) (a.trans b),
    FF_eq H l hv 2 (by simp) (And.intro a b), Pp, Pn]
  push_cast; ring
lemma on_dt {t : TU5} (h : t ∈ Srt M) {d} (e : idT t = d + 1) : d < ND ∧ dt 0 d = t 0 ∧ dt 1 d = t 1 ∧ dt 2 d = t 2 ∧ dt 3 d = t 3 ∧ dt 4 d = t 4 := by
  obtain ⟨⟨a, b⟩, c⟩ := Srt_mem h
  --> c : t 3 < t 4;  a : t 0 < t 1;  b : t 1 < t 2
  unfold idT at e; /-> e : idd ↑(t 0) ↑(t 1) ↑(t 2) ↑(t 3) ↑(t 4) = d + 1 -/ simpa [e] using f31 H _ (t 2).2 _ b _ a _ (t 4).2 _ c
lemma off_dt {t : TU5} (h : t ∈ Srt M) (e : idT t = 0) : bZ < BT t := by
  obtain ⟨⟨a, b⟩, c⟩ := Srt_mem h
  --> c : t 3 < t 4;  a : t 0 < t 1;  b : t 1 < t 2
  unfold idT at e; /-> e : idd ↑(t 0) ↑(t 1) ↑(t 2) ↑(t 3) ↑(t 4) = 0 -/ simpa [e, BT] using f31 H _ (t 2).2 _ b _ a _ (t 4).2 _ c
lemma on_V {t : TU5} (h : t ∈ Srt M) {d} (e : idT t = d + 1) {o} (l : o < 6) {v} (hv : v < NV) : AL (Kc o) (Xv v) t = VV o v d := by
  simp only [act_srt H l hv h, VV, on_dt H h e]
lemma on_B {t : TU5} (h : t ∈ Srt M) {d} (e : idT t = d + 1) : BT t = Bd d := by simp only [BT, Bd, on_dt H h e]
lemma on_ex {d} (h : d < ND) : ∃ t ∈ Srt M, idT t = d + 1 ∧ ∀ u ∈ Srt M, idT u = d + 1 → u = t := by
  obtain ⟨a, b, c, e, f, g, -⟩ := f30 H d h
  --> a : dt 0 d < dt 1 d;  b : dt 1 d < dt 2 d;  c : dt 2 d < M;  e : dt 3 d < dt 4 d;  f : dt 4 d < M
  --> g : idd (dt 0 d) (dt 1 d) (dt 2 d) (dt 3 d) (dt 4 d) = d + 1
  refine ⟨![⟨dt 0 d, by omega⟩, ⟨dt 1 d, by omega⟩, ⟨_, c⟩, ⟨dt 3 d, by omega⟩, ⟨_, f⟩], mem_filter.2 ⟨mem_univ _, ⟨a, b⟩, e⟩, g, fun u p q => ?_⟩
  --> u : Fin 5 → Fin M;  p : u ∈ Srt M;  q : idT u = d + 1
  --> ⊢ u = ![⟨dt 0 d, ⋯⟩, ⟨dt 1 d, ⋯⟩, ⟨dt 2 d, c⟩, ⟨dt 3 d, ⋯⟩, ⟨dt 4 d, f⟩]
  ext k; /-> k : Fin 5  ⊢ ↑(u k) = ↑(![⟨dt 0 d, ⋯⟩, ⟨dt 1 d, ⋯⟩, ⟨dt 2 d, c⟩, ⟨dt 3 d, ⋯⟩, ⟨dt 4 d, f⟩] k) -/ fin_cases k <;> simp [on_dt H p q]
lemma sum_on (g : ℕ → ℝ) : ∑ t ∈ Srt M, (if idT t = 0 then 0 else g (idT t - 1)) = ∑ d ∈ range ND, g d := by
  calc _ = ∑ t ∈ Srt M, ∑ d ∈ range ND, if idT t = d + 1 then g d else 0 := sum_congr rfl fun t h => by
        --> t : Fin 5 → Fin M;  h : t ∈ Srt M
        --> ⊢ (if idT t = 0 then 0 else g (idT t - 1)) = ∑ d ∈ range ND, if idT t = d + 1 then g d else 0
        rcases e : idT t with _ | d
        --> e : idT t = 0  ⊢ (if 0 = 0 then 0 else g (0 - 1)) = ∑ d ∈ range ND, if 0 = d + 1 then g d else 0
        · simp
        --> d : ℕ;  e : idT t = d + 1
        --> ⊢ (if d + 1 = 0 then 0 else g (d + 1 - 1)) = ∑ d_1 ∈ range ND, if d + 1 = d_1 + 1 then g d_1 else 0
        · simp [(on_dt H h e).1]
    _ = _ := sum_comm.trans (sum_congr rfl fun d h => by
      --> d : ℕ;  h : d ∈ range ND  ⊢ (∑ x ∈ Srt M, if idT x = d + 1 then g d else 0) = g d
      obtain ⟨t, a, b, c⟩ := on_ex H (mem_range.1 h)
      --> t : Fin 5 → Fin M;  a : t ∈ Srt M;  b : idT t = d + 1;  c : ∀ u ∈ Srt M, idT u = d + 1 → u = t
      rw [sum_eq_single_of_mem t a fun u p q => if_neg fun e => q (c u p e), if_pos b])
lemma off_le {o v} (l : o < 6) (hv : v < NV) (h : need o v = 1) :
    ∑ t ∈ Srt M, (if idT t = 0 then 256 / ((BT t : ℝ) - bZ) * AL (Kc o) (Xv v) t ^ 2 else 0) ≤ OFF o v := by
  have : ∀ a b c d e, sq5 o v a b c d e = sqq (Pp o v a b c d e) (Pn o v a b c d e) (Bn a b c d e - bZ) := fun a b c d e => by
    --> a b c d e : ℕ  ⊢ sq5 o v a b c d e = sqq (Pp o v a b c d e) (Pn o v a b c d e) (Bn a b c d e - bZ)
    simp only [sq5, Pp, Pn, Fp, Fn, Fr]
  simp only [OFF, OF0, if_pos h, this]
  --> ⊢ … ≤ ↑(∑ c ∈ range M, ∑ x ∈ range c, ∑ x_1 ∈ range x, ∑ x_2 ∈ range M, ∑ x_3 ∈ range x_2, if idd x_1 x c x_3 x_2 = 0 then sqq (Pp o v x_1 x c x_3 x_2) (Pn o v x_1 x c x_3 x_2) (Bn x_1 x c x_3 x_2 - bZ) else 0) / 70368744177664
  rw [← srt_nest M fun a b c d e => if idd a b c d e = 0 then sqq (Pp o v a b c d e) (Pn o v a b c d e) (Bn a b c d e - bZ) else 0, Nat.cast_sum, sum_div]
  --> ⊢ … ≤ ∑ i ∈ Srt M, ↑(if idd ↑(i 0) ↑(i 1) ↑(i 2) ↑(i 3) ↑(i 4) = 0 then sqq (Pp o v ↑(i 0) ↑(i 1) ↑(i 2) ↑(i 3) ↑(i 4)) (Pn o v ↑(i 0) ↑(i 1) ↑(i 2) ↑(i 3) ↑(i 4)) (Bn ↑(i 0) ↑(i 1) ↑(i 2) ↑(i 3) ↑(i 4) - bZ) else 0) / 70368744177664
  refine sum_le_sum fun t k => ?_
  --> t : Fin 5 → Fin M;  k : t ∈ Srt M
  --> ⊢ (if idT t = 0 then … else 0) ≤ ↑(if idd ↑(t 0) ↑(t 1) ↑(t 2) ↑(t 3) ↑(t 4) = 0 then sqq (Pp o v ↑(t 0) ↑(t 1) ↑(t 2) ↑(t 3) ↑(t 4)) (Pn o v ↑(t 0) ↑(t 1) ↑(t 2) ↑(t 3) ↑(t 4)) (Bn ↑(t 0) ↑(t 1) ↑(t 2) ↑(t 3) ↑(t 4) - bZ) else 0) / 70368744177664
  rw [← idT, ← BT]; split_ifs with e
  swap; /-> e : ¬idT t = 0  ⊢ 0 ≤ ↑0 / 70368744177664 -/ · simp
  --> e : idT t = 0  ⊢ … ≤ ↑(sqq … … (BT t - bZ)) / 70368744177664
  have b := off_dt H k e
  --> b : bZ < BT t
  rw [act_srt H l hv k, ← Nat.cast_sub b.le]
  --> ⊢ 256 / ↑(BT t - bZ) * ((↑… - ↑…) / 140737488355328) ^ 2 ≤ ↑(sqq (Pp o v ↑(t 0) ↑(t 1) ↑(t 2) ↑(t 3) ↑(t 4)) (Pn o v ↑(t 0) ↑(t 1) ↑(t 2) ↑(t 3) ↑(t 4)) (BT t - bZ)) / 70368744177664
  have b := Nat.sub_pos_of_lt b
  --> b : 0 < BT t - bZ
  generalize Pp _ _ _ _ _ _ _ = p, Pn _ _ _ _ _ _ _ = q, BT t - bZ = w at b ⊢
  --> p q w : ℕ;  b : 0 < w  ⊢ 256 / ↑w * ((↑p - ↑q) / 140737488355328) ^ 2 ≤ ↑(sqq p q w) / 70368744177664
  obtain ⟨x, hx⟩ : ∃ x, x = (p - q + (q - p)) / 1048576 + 1 := ⟨_, rfl⟩
  have c : p ≤ q + 1048576 * x ∧ q ≤ p + 1048576 * x := by omega
  have d : x * x ≤ w * sqq p q w := hx ▸ (Nat.lt_mul_div_succ _ b).le
  rify at b c d
  --> b : 0 < ↑w;  c : ↑p ≤ ↑q + 1048576 * ↑x ∧ ↑q ≤ ↑p + 1048576 * ↑x;  d : ↑x * ↑x ≤ ↑w * ↑(sqq p q w)
  rw [div_mul_eq_mul_div, div_le_iff₀ b]; /-> ⊢ 256 * ((↑p - ↑q) / 140737488355328) ^ 2 ≤ ↑(sqq p q w) / 70368744177664 * ↑w -/ linarith [mul_nonneg (sub_nonneg.2 c.1) (sub_nonneg.2 c.2)]
def LQ (s : ℕ) (f : DD) := (Ph H).e1 (fun p q => hk s p q) f + (Ph H).e2 (t4 W4) f + (C0 - 5 * kap s) * IP f f
lemma sdpF {s} (l : s < 2) {f} (h : AS f) : (Ph H).e1 (dia fun p => bb p - bQ) f + bt s * IP f f ≤ LQ H s f + (Ph H).e1 (fun p q => Ah s p q) f := by
  obtain ⟨a, b, c⟩ := f25 H s l
  --> a : 0 ≤ zq s;  b : psd M fun p q => ZB s p q
  --> c : ∀ t < 2, ∀ b < 2, psd (gz b) fun i j => Zm s t b i j
  have Z : ∀ {α : Type} [Fintype α] (u v : α → ℕ), (∀ a, 2 ≤ u a ∨ v a < gz (u a)) → ∀ t < 2, PSD fun a b => ZZ s t (u a) (v a) (u b) (v b) := fun u v e t k => by
    --> α✝ : Type;  u v : α✝ → ℕ;  e : ∀ (a : α✝), 2 ≤ u a ∨ v a < gz (u a);  t : ℕ;  k : t < 2
    --> ⊢ PSD fun a b => ZZ s t (u a) (v a) (u b) (v b)
    have : ∀ b < 2, PSD fun x y => (if u x = b then 1 else 0) * Zm s t b (v x) (v y) * if u y = b then 1 else 0 := fun b hb => by
      --> b : ℕ;  hb : b < 2
      --> ⊢ PSD fun x y => (if u x = b then 1 else 0) * Zm s t b (v x) (v y) * if u y = b then 1 else 0
      have e : ∀ x, u x = b → v x < gz b := fun x h => h ▸ (e x).resolve_left (by omega)
      by_cases z : ∃ x, u x = b
      --> z : ∃ x, u x = b
      · obtain ⟨w, z⟩ := z
        --> w : α✝;  z : u w = b
        exact ((psd_fin (c t k b hb)).pull (fun x => if h : u x = b then ⟨_, e x h⟩ else ⟨_, e w z⟩) fun x => if u x = b then 1 else 0).cg fun x y => by split_ifs <;> simp
      --> z : ¬∃ x, u x = b
      · intro x; /-> x : α✝ → ℝ  ⊢ 0 ≤ bf (fun x y => (if u x = b then 1 else 0) * Zm s t b (v x) (v y) * if u y = b then 1 else 0) x x -/ simp [bf, not_exists.1 z]
    refine ((this 0 (by simp)).add (this 1 (by simp))).cg fun x y => ?_
    --> x y : α✝
    --> ⊢ (((if u x = 0 then 1 else 0) * Zm s t 0 (v x) (v y) * if u y = 0 then 1 else 0) + (if u x = 1 then 1 else 0) * Zm s t 1 (v x) (v y) * if u y = 1 then 1 else 0) = ZZ s t (u x) (v x) (u y) (v y)
    unfold ZZ; /-> ⊢ … = if u x = u y ∧ u x < 2 then Zm s t (u x) (v x) (v y) else 0 -/ rcases u x with _ | _ | p <;> rcases u y with _ | _ | q <;> simp
  have g := fun a : M2 => (f24 H).2 _ a.1.2 _ a.2.2
  --> g : ∀ (a : M2), 2 ≤ gb ↑a.1 ↑a.2 ∨ gi ↑a.1 ↑a.2 < gz (gb ↑a.1 ↑a.2)
  let u := fun a : Option M2 => a.elim 0 fun a => gb a.1 a.2
  let v := fun a : Option M2 => a.elim 0 fun a => gi a.1 a.2
  let k := fun p q : Fin M => hk s p q + Ah s p q - dia (fun p : Fin M => bb p - bQ) p q
  have e : ON.ZB k (fun a b => ZZ s 0 (u a) (v a) (u b) (v b)) (t4 (Z4 s 1)) (zq s) = fun p q : Fin M => ZB s p q := by
    ext p q; simp only [ON.ZB, ZB, sum_range, Fin.val_inj]; /-> p q : Fin M  ⊢ (long) -/ rfl
  have := (Ph H).sdp h k (t4 W4) (fun a b => ZZ s 0 (u a) (v a) (u b) (v b)) (t4 (Z4 s 1)) (zq s)
    (Z u v (by rintro (_ | a); exacts [.inr (f24 H).1, g a]) 0 (by simp)) (Z _ _ g 1 (by simp)) a (e ▸ psd_fin b)
    ((SL_psd H l).cg fun a b => by rw [e]; simp only [t4, SL, ZD, ON.ZD, Fin.val_inj]; /-> a b : M2  ⊢ (long) -/ rfl)
  --> this : 0 ≤ (Ph H).e1 k f + (Ph H).e2 (t4 W4) f + (ZZ s 0 (u none) (v none) (u none) (v none) + 20 * zq s) * (IP f) f
  have E := (Ph H).e1_add k (dia fun p => bb p - bQ) f
  --> E : (Ph H).e1 (fun a b => k a b + dia (fun p => bb ↑p - bQ) a b) f = (Ph H).e1 k f + (Ph H).e1 (dia fun p => bb ↑p - bQ) f
  simp only [k, sub_add_cancel, ON.e1_add, u, v, Option.elim] at E this
  --> this : 0 ≤ (Ph H).e1 (fun p q => hk s ↑p ↑q + Ah s ↑p ↑q - dia (fun p => bb ↑p - bQ) p q) f + (Ph H).e2 (t4 W4) f + (ZZ s 0 0 0 0 0 + 20 * zq s) * (IP f) f
  --> E : (Ph H).e1 (fun a b => hk s ↑a ↑b) f + (Ph H).e1 (fun a b => Ah s ↑a ↑b) f = (Ph H).e1 (fun p q => hk s ↑p ↑q + Ah s ↑p ↑q - dia (fun p => bb ↑p - bQ) p q) f + …
  unfold LQ bt; /-> ⊢ … + (C0 - 5 * kap s - (ZZ s 0 0 0 0 0 + 20 * zq s)) * (IP f) f ≤ (Ph H).e1 (fun p q => hk s ↑p ↑q) f + (Ph H).e2 (t4 W4) f + (C0 - 5 * kap s) * (IP f) f + (Ph H).e1 (fun p q => Ah s ↑p ↑q) f -/ linarith
lemma LQ_Emb (s c) : LQ H s ((Ph H).Emb c) = c ⬝ᵥ AL (Kc 0) c + C0 * (c ⬝ᵥ c) := by
  have a : Kc 0 = fun a b => t4 W4 a b + lift (fun p q : Fin M => hl p q) a b := funext₂ fun a b =>
    Eq.trans (f23 H 0 (by simp) _ a.1.2 _ a.2.2 _ b.1.2 _ b.2.2).2.2.2 (congrArg (_ + ·) (lf_eq 0 a b))
  have b : (fun p q : Fin M => hk s p q) = fun p q : Fin M => hl p q + dia (fun _ => kap s) p q := by simp only [hk, dia, Fin.val_inj]
  --> b : (fun p q => hk s ↑p ↑q) = fun p q => hl ↑p ↑q + dia (fun x => kap s) p q
  rw [AL_ap, ← (Ph H).e2_Emb, a, ON.e2_add, ON.e2_lift, LQ, b, ON.e1_add, ON.e1_const, ON.IP_Emb, ON.cf_Emb]; /-> ⊢ (Ph H).e1 (fun p q => hl ↑p ↑q) ((Ph H).Emb c) + 5 * kap s * c ⬝ᵥ c + (Ph H).e2 (t4 W4) ((Ph H).Emb c) + (C0 - 5 * kap s) * c ⬝ᵥ c = (Ph H).e2 (t4 W4) ((Ph H).Emb c) + (Ph H).e1 (fun p q => hl ↑p ↑q) ((Ph H).Emb c) + C0 * c ⬝ᵥ c -/ ring
lemma Ah_Emb {s} (l : s < 2) (c) : (Ph H).e1 (fun p q => Ah s p q) ((Ph H).Emb c) = c ⬝ᵥ AL (Kc (1 + s)) c := by
  rw [AL_ap, ← (Ph H).e2_Emb, ← ON.e2_lift]; congr 1; ext a b
  --> a b : Fin M × Fin M  ⊢ lift (fun p q => Ah s ↑p ↑q) a b = Kc (1 + s) a b
  have := (f23 H (1 + s) (by omega) _ a.1.2 _ a.2.2 _ b.1.2 _ b.2.2).2.2.2
  --> this : if 1 + s < 3 then KR (1 + s) ↑a.1 ↑a.2 ↑b.1 ↑b.2 = KX (1 + s) ↑a.1 ↑a.2 ↑b.1 ↑b.2 else |KR (1 + s) ↑a.1 ↑a.2 ↑b.1 ↑b.2 - KX (1 + s) ↑a.1 ↑a.2 ↑b.1 ↑b.2| ≤ 38e-10
  simp [KX, lf_eq, h1, show 1 + s < 3 by omega] at this; /-> this : KR (1 + s) ↑a.1 ↑a.2 ↑b.1 ↑b.2 = lift (fun p q => Ah s ↑p ↑q) a b -/ exact this.symm
lemma Lo_ge {s i E} (l : s < 2) (li : i < NE) (e : E ≤ Ev NE) {c} (h : AT c) :
    12 * ∑ t ∈ Srt M, ((BT t : ℝ) - bZ) / 256 * c t ^ 2 ≤ c ⬝ᵥ LS (mix s i) (bnd s) E c := by
  obtain ⟨m0, m1, -, m2⟩ := (f27 H).2.2.2 s l i li
  --> m0 : 0 ≤ mix s i;  m1 : mix s i ≤ 1;  m2 : 5 * (↑bO / 256 + bQ) - ↑bZ / 256 ≤ mar (mix s i) (bnd s)
  have A := add_le_add (mul_le_mul_of_nonneg_left (sdpF H two_pos ((Ph H).AS_Emb h)) m0)
    (mul_le_mul_of_nonneg_left (sdpF H one_lt_two ((Ph H).AS_Emb h)) (sub_nonneg.2 m1))
  --> A : mix s i * ((Ph H).e1 (dia fun p => bb ↑p - bQ) ((Ph H).Emb c) + bt 0 * (IP ((Ph H).Emb c)) ((Ph H).Emb c)) + (1 - mix s i) * ((Ph H).e1 (dia fun p => bb ↑p - bQ) ((Ph H).Emb c) + bt 1 * (IP ((Ph H).Emb c)) ((Ph H).Emb c)) ≤ mix s i * (LQ H 0 ((Ph H).Emb c) + (Ph H).e1 (fun p q => Ah 0 ↑p ↑q) ((Ph H).Emb c)) + (1 - mix s i) * (LQ H 1 ((Ph H).Emb c) + (Ph H).e1 (fun p q => Ah 1 ↑p ↑q) ((Ph H).Emb c))
  rw [LQ_Emb, LQ_Emb, Ah_Emb H two_pos, Ah_Emb H one_lt_two, ON.e1_dia_Emb, ON.IP_Emb, ON.cf_Emb, sum_srt _ (fun i j k t => by
    --> li : i✝ < NE;  m0 : 0 ≤ mix s i✝;  m1 : mix s i✝ ≤ 1
    --> m2 : 5 * (↑bO / 256 + bQ) - ↑bZ / 256 ≤ mar (mix s i✝) (bnd s)
    --> A : mix s i✝ * (∑ t, (∑ i, (bb ↑(t i) - bQ)) * c t ^ 2 + bt 0 * c ⬝ᵥ c) + (1 - mix s i✝) * (∑ t, (∑ i, (bb ↑(t i) - bQ)) * c t ^ 2 + bt 1 * c ⬝ᵥ c) ≤ mix s i✝ * (c ⬝ᵥ (AL (Kc 0)) c + C0 * c ⬝ᵥ c + c ⬝ᵥ (AL (Kc (1 + 0))) c) + (1 - mix s i✝) * (c ⬝ᵥ (AL (Kc 0)) c + C0 * c ⬝ᵥ c + c ⬝ᵥ (AL (Kc (1 + 1))) c)
    --> i j : Fin 5;  k : Same i j;  t : Fin 5 → Fin M
    --> ⊢ (∑ i_1, (bb ↑((t ∘ ⇑(Equiv.swap i j)) i_1) - bQ)) * c (t ∘ ⇑(Equiv.swap i j)) ^ 2 = (∑ i, (bb ↑(t i) - bQ)) * c t ^ 2
    rw [h i j k, neg_sq, ← Equiv.sum_comp (Equiv.swap i j) fun i => bb (t i) - bQ]; rfl) fun i j k t e => by simp [h.zero k e]] at A
  --> A : mix s i * (12 * ∑ t ∈ Srt M, (∑ i, (bb ↑(t i) - bQ)) * c t ^ 2 + bt 0 * c ⬝ᵥ c) + (1 - mix s i) * (12 * ∑ t ∈ Srt M, (∑ i, (bb ↑(t i) - bQ)) * c t ^ 2 + bt 1 * c ⬝ᵥ c) ≤ mix s i * (c ⬝ᵥ (AL (Kc 0)) c + C0 * c ⬝ᵥ c + c ⬝ᵥ (AL (Kc (1 + 0))) c) + (1 - mix s i) * (c ⬝ᵥ (AL (Kc 0)) c + C0 * c ⬝ᵥ c + c ⬝ᵥ (AL (Kc (1 + 1))) c)
  have B : ∑ t ∈ Srt M, ((BT t : ℝ) - bZ) / 256 * c t ^ 2 ≤ ∑ t ∈ Srt M, (∑ i, (bb (t i) - bQ)) * c t ^ 2 + (mar (mix s i) (bnd s) + Ev NE - E) * ∑ t ∈ Srt M, c t * c t := by
    rw [mul_sum, ← sum_add_distrib]; refine sum_le_sum fun t _ => ?_
    --> t : Fin 5 → Fin M;  x✝ : t ∈ Srt M
    --> ⊢ (↑(BT t) - ↑bZ) / 256 * c t ^ 2 ≤ (∑ i, (bb ↑(t i) - bQ)) * c t ^ 2 + (mar (mix s i) (bnd s) + Ev NE - E) * (c t * c t)
    rw [← sq, ← add_mul]; refine mul_le_mul_of_nonneg_right ?_ (sq_nonneg _)
    --> ⊢ (↑(BT t) - ↑bZ) / 256 ≤ ∑ i, (bb ↑(t i) - bQ) + (mar (mix s i) (bnd s) + Ev NE - E)
    simp only [BT, Bn, Fin.sum_univ_five, bb]; push_cast; /-> ⊢ (↑(bN ↑(t 0)) + ↑(bN ↑(t 1)) + ↑(bN ↑(t 2)) + ↑(bN ↑(t 3)) + ↑(bN ↑(t 4)) - ↑bZ) / 256 ≤ (↑(bN ↑(t 0)) - ↑bO) / 256 - bQ + ((↑(bN ↑(t 1)) - ↑bO) / 256 - bQ) + ((↑(bN ↑(t 2)) - ↑bO) / 256 - bQ) + ((↑(bN ↑(t 3)) - ↑bO) / 256 - bQ) + ((↑(bN ↑(t 4)) - ↑bO) / 256 - bQ) + (mar (mix s i) (bnd s) + Ev NE - E) -/ linarith only [m2, e]
  simp only [mar, Nat.reduceAdd, LS, LinearMap.add_apply, LinearMap.smul_apply, LinearMap.id_apply, dotProduct_add, dotProduct_smul, smul_eq_mul, dot_srt h h] at A B ⊢
  --> B : … ≤ … + (mix s i * bt 0 + (1 - mix s i) * bt 1 - lme (mix s i) * bnd s - Ev NE + Ev NE - E) * ∑ t ∈ Srt M, c t * c t
  --> A : mix s i * (… + bt 0 * (12 * ∑ t ∈ Srt M, c t * c t)) + (1 - mix s i) * (… + bt 1 * (12 * ∑ t ∈ Srt M, c t * c t)) ≤ mix s i * (c ⬝ᵥ (AL (Kc 0)) c + C0 * (12 * ∑ t ∈ Srt M, c t * c t) + c ⬝ᵥ (AL (Kc 1)) c) + (1 - mix s i) * (c ⬝ᵥ (AL (Kc 0)) c + C0 * (12 * ∑ t ∈ Srt M, c t * c t) + c ⬝ᵥ (AL (Kc 2)) c)
  --> ⊢ … ≤ c ⬝ᵥ (AL (Kc 0)) c + mix s i * c ⬝ᵥ (AL (Kc 1)) c + (1 - mix s i) * c ⬝ᵥ (AL (Kc 2)) c + (C0 - E - lme (mix s i) * bnd s) * (12 * ∑ t ∈ Srt M, c t * c t)
  linarith
lemma upper2 {s} (l : s < 3) {g c} (h : toD g = (Ph H).Emb c) (E) : En g - E * NN g - (Ph H).e1 (fun p q => Dd s p q) (toD g) ≤ c ⬝ᵥ LG s E c := by
  have A := upper (Ph H) (t4 (V4 0)) (fun c => HI.cg (HW.bf c c (hV4 H 0)) (fun z => by rw [gem_eq, sq, if_pos rfl]) rfl) h
  --> A : En g ≤ (Ph H).e2 (fun a b => t4 (V4 0) a b + lift (fun p q => (h0 ((Ph H).f p)) ((Ph H).f q)) a b) ((Ph H).Emb c) + nuclearRepulsion nuclei * NN g
  have B := (Ph H).e2_nn (psd_small (fun a b => Kc (3 + s) a b - t4 (KX (3 + s)) a b) 0.0000000038 fun a b => by
    --> a b : M2  ⊢ |Kc (3 + s) a b - t4 (KX (3 + s)) a b| ≤ 38e-10
    have := (f23 H (3 + s) (by omega) _ a.1.2 _ a.2.2 _ b.1.2 _ b.2.2).2.2.2
    --> this : if 3 + s < 3 then KR (3 + s) ↑a.1 ↑a.2 ↑b.1 ↑b.2 = KX (3 + s) ↑a.1 ↑a.2 ↑b.1 ↑b.2 else |KR (3 + s) ↑a.1 ↑a.2 ↑b.1 ↑b.2 - KX (3 + s) ↑a.1 ↑a.2 ↑b.1 ↑b.2| ≤ 38e-10
    rwa [if_neg (by omega)] at this) ((Ph H).Emb c)
  --> B : 0 ≤ (Ph H).e2 (fun a b => Kc (3 + s) a b - t4 (KX (3 + s)) a b + if a = b then ↑(Fintype.card M2) * 38e-10 else 0) ((Ph H).Emb c)
  have D := (Ph H).e1_const (2 * (M * M * 0.0000000038)) c
  --> D : (Ph H).e1 (dia fun x => 2 * (↑M * ↑M * 38e-10)) ((Ph H).Emb c) = 5 * (2 * (↑M * ↑M * 38e-10)) * c ⬝ᵥ c
  have K : ∀ U V W X Y : M2 → M2 → ℝ, (∀ a b, U a b + V a b = W a b + X a b + Y a b) → ∀ f, (Ph H).e2 U f = (Ph H).e2 W f + (Ph H).e2 X f + (Ph H).e2 Y f - (Ph H).e2 V f :=
    fun U V W X Y e f => by simp only [eq_sub_iff_add_eq, ← ON.e2_add, e]
  rw [K _ (fun a b => t4 (V4 0) a b + lift (fun p q => h0 ((Ph H).f p) ((Ph H).f q)) a b) (Kc (3 + s)) (lift fun p q => Dd s p q) (lift (dia fun _ => 2 * (M * M * 0.0000000038))),
    ON.e2_lift, ON.e2_lift, D, ON.e2_Emb] at B
  --> B : 0 ≤ c ⬝ᵥ act (Kc (3 + s)) c + (Ph H).e1 (fun p q => Dd s ↑p ↑q) ((Ph H).Emb c) + 5 * (2 * (↑M * ↑M * 38e-10)) * c ⬝ᵥ c - (Ph H).e2 (fun a b => t4 (V4 0) a b + lift (fun p q => (h0 ((Ph H).f p)) ((Ph H).f q)) a b) ((Ph H).Emb c)
  · simp only [LG, LinearMap.add_apply, LinearMap.smul_apply, LinearMap.id_apply, dotProduct_add, dotProduct_smul, smul_eq_mul, AL_ap, NN, h, ON.IP_Emb, ON.cf_Emb, EN_eq, CG] at A ⊢
    --> A : En g ≤ … + EN * c ⬝ᵥ c
    --> ⊢ En g - E * c ⬝ᵥ c - (Ph H).e1 (fun p q => Dd s ↑p ↑q) ((Ph H).Emb c) ≤ c ⬝ᵥ act (Kc (3 + s)) c + (EN + 10 * (↑M * ↑M * 38e-10) - E) * c ⬝ᵥ c
    linarith
  --> ⊢ ∀ (a b : M2), (Kc (3 + s) a b - t4 (KX (3 + s)) a b + if a = b then ↑(Fintype.card M2) * 38e-10 else 0) + (t4 (V4 0) a b + lift (fun p q => (h0 ((Ph H).f p)) ((Ph H).f q)) a b) = Kc (3 + s) a b + lift (fun p q => Dd s ↑p ↑q) a b + lift (dia fun x => 2 * (↑M * ↑M * 38e-10)) a b
  · intro a b
    --> a b : M2
    have : ∀ p q, h1 (3 + s) p q = h0 (phi p) (phi q) - Dd s p q := fun p q => by
      --> p q : ℕ  ⊢ h1 (3 + s) p q = (h0 (phi p)) (phi q) - Dd s p q
      rw [phi, LinearMap.BilinForm.sum_left]; simp only [LinearMap.BilinForm.smul_left]; simp only [phi, map_sum, map_smul]
      --> ⊢ h1 (3 + s) p q = ∑ x ∈ range n, C p x * ∑ x_1 ∈ range n, C q x_1 • (h0 (G x)) (G x_1) - Dd s p q
      simp [h1, hC, h0_eq, Tk_G, Vn_G]
    simp only [t4, KX, if_neg (show ¬3 + s = 0 by omega), if_neg (show ¬3 + s < 3 by omega), lf_eq, lift, this, Ph_f, dia, Prod.ext_iff, Fintype.card_prod, Fintype.card_fin, Nat.cast_mul]
    by_cases u : a.1 = b.1 <;> by_cases v : a.2 = b.2 <;> simp only [u, v, if_true, if_false, and_true, and_false] <;> ring
lemma exists_g {c} (h : AT c) : ∃ g : SX, toD g = (Ph H).Emb c ∧ Pauli 3 g :=
  let ⟨g, e⟩ := (Ph H).Emb_sch (fun i : Fin n => gs i) (fun _ => gs_pos _) (fun i => vec (gc i)) (fun p => Cv p) (fun p => phi_eq p) c
  ⟨g, e, (AS_iff g).1 (e ▸ (Ph H).AS_Emb h)⟩
lemma E_le : Mol.groundEnergy ≤ Ev NE ∧ ∃ f : SX, Pauli 3 f ∧ 0 < NN f := by
  have x := Xv_AT H 0
  --> x : AT (Xv 0)
  obtain ⟨g, e, p⟩ := exists_g H x
  --> g : SX;  e : toD g = (Ph H).Emb (Xv 0);  p : Pauli 3 ⇑g
  have A := upper2 H (s := 2) (by simp) e (Ev NE)
  --> A : En g - Ev NE * NN g - (Ph H).e1 (fun p q => Dd 2 ↑p ↑q) (toD g) ≤ Xv 0 ⬝ᵥ (LG 2 (Ev NE)) (Xv 0)
  have B := (f34 H).1
  --> B : ∑ d ∈ range ND, xv 0 (d + 1) * (VV 5 0 d + (CG - Ev NE) * xv 0 (d + 1)) < 0
  rw [← sum_on H, sum_congr rfl (g := fun t => Xv 0 t * LG 2 (Ev NE) (Xv 0) t) fun t h => by
    --> B : (∑ t ∈ Srt M, if idT t = 0 then 0 else xv 0 (idT t - 1 + 1) * (VV 5 0 (idT t - 1) + (CG - Ev NE) * xv 0 (idT t - 1 + 1))) < 0
    --> t : TU5;  h : t ∈ Srt M
    --> ⊢ (if idT t = 0 then 0 else xv 0 (idT t - 1 + 1) * (VV 5 0 (idT t - 1) + (CG - Ev NE) * xv 0 (idT t - 1 + 1))) = Xv 0 t * (LG 2 (Ev NE)) (Xv 0) t
    rcases e : idT t with _ | d
    --> e : idT t = 0
    --> ⊢ (if 0 = 0 then 0 else xv 0 (0 - 1 + 1) * (VV 5 0 (0 - 1) + (CG - Ev NE) * xv 0 (0 - 1 + 1))) = Xv 0 t * (LG 2 (Ev NE)) (Xv 0) t
    · simp [Xv_srt h, e, xv0]
    --> d : ℕ;  e : idT t = d + 1
    --> ⊢ (if d + 1 = 0 then 0 else xv 0 (d + 1 - 1 + 1) * (VV 5 0 (d + 1 - 1) + (CG - Ev NE) * xv 0 (d + 1 - 1 + 1))) = Xv 0 t * (LG 2 (Ev NE)) (Xv 0) t
    · simp [LG, Xv_srt h, e, on_V H h e (o := 5) (by simp) (v := 0) (by linarith [(f32 H).1])]] at B
  --> B : ∑ t ∈ Srt M, Xv 0 t * (LG 2 (Ev NE)) (Xv 0) t < 0
  rw [dot_srt (y := LG _ _ _) x ((Kc_AT H (by simp) x).add (x.smul _))] at A
  --> A : … ≤ 12 * ∑ t ∈ Srt M, Xv 0 t * (LG 2 (Ev NE)) (Xv 0) t
  simp only [ON.e1, (f34 H).2 _ (Fin.is_lt _) _ (Fin.is_lt _), zero_mul, sum_const_zero] at A
  --> A : En g - Ev NE * NN g - 0 ≤ 12 * ∑ t ∈ Srt M, Xv 0 t * (LG 2 (Ev NE)) (Xv 0) t
  have D := ground g p
  --> D : Mol.groundEnergy * NN g ≤ En g
  have : 0 ≤ NN g := IP_nn _
  exact ⟨by by_contra! h; nlinarith, g, p, this.lt_of_ne fun h => by rw [← h] at A D; /-> A : En g - Ev NE * 0 - 0 ≤ 12 * ∑ t ∈ Srt M, Xv 0 t * (LG 2 (Ev NE)) (Xv 0) t;  D : Mol.groundEnergy * 0 ≤ En g;  h : 0 = NN g  ⊢ False -/ linarith⟩
lemma cert {s E} (l : s < 2) (e : E ≤ Ev NE) {c} (h : AT c) (z : Fin 4 → ℝ) (hz : ∀ k : Fin 4, ∀ t ∈ Srt M, idT t = df k + 1 → c t = z k)
    {i} (li : i < NE) (P : psd 4 (FM s i E)) : 0 ≤ FQ (mix s i) (bnd s) E c (∑ k, z k • ∑ v : Fin NV, xm s i k v • Xv v) := by
  obtain ⟨x, hx⟩ : ∃ x, x = ∑ k, z k • ∑ v : Fin NV, xm s i k v • Xv v := ⟨_, rfl⟩
  obtain ⟨y, hy⟩ : ∃ y, y = ∑ k, z k • Xv k := ⟨_, rfl⟩
  have ax : AT x := hx ▸ AT.sum (fun _ => AT.sum (fun _ => Xv_AT H _) _) _
  have ay : AT y := hy ▸ AT.sum (fun _ => Xv_AT H _) _
  have l0 : 0 < 6 := by omega
  have l1 : 1 < 6 := by omega
  have l2 : 2 < 6 := by omega
  have l3 : 3 < 6 := by omega
  have l4 : 4 < 6 := by omega
  have a1 : AT (LS (mix s i) (bnd s) E y) := (((Kc_AT H l0 ay).add ((Kc_AT H l1 ay).smul _)).add ((Kc_AT H l2 ay).smul _)).add (ay.smul _)
  have a2 : AT (LH E x) := (Kc_AT H l0 ax).add (ax.smul _)
  have a3 : AT (LM (mix s i) E x) := (((Kc_AT H l3 ax).smul _).add ((Kc_AT H l4 ax).smul _)).add (ax.smul _)
  have sy : y ⬝ᵥ LS (mix s i) (bnd s) E c = c ⬝ᵥ LS (mix s i) (bnd s) E y := by simp [LS, Kc_symm H l0 y c, Kc_symm H l1 y c, Kc_symm H l2 y c, dotProduct_comm y c]
  have L := Lo_ge H l li e (h.sub ay)
  --> L : 12 * ∑ t ∈ Srt M, (↑(BT t) - ↑bZ) / 256 * (c - y) t ^ 2 ≤ (c - y) ⬝ᵥ (LS (mix s i) (bnd s) E) (c - y)
  rw [map_sub, dotProduct_sub, sub_dotProduct, sub_dotProduct, sy, dot_srt h a1, dot_srt ay a1] at L
  --> L : … ≤ c ⬝ᵥ (LS (mix s i) (bnd s) E) c - 12 * ∑ t ∈ Srt M, c t * (LS (mix s i) (bnd s) E) y t - (12 * ∑ t ∈ Srt M, c t * (LS (mix s i) (bnd s) E) y t - 12 * ∑ t ∈ Srt M, y t * (LS (mix s i) (bnd s) E) y t)
  rw [← hx, FQ, dot_srt h a2, dot_srt ax a2, dot_srt ax a3]
  --> ⊢ 0 ≤ c ⬝ᵥ (LS (mix s i) (bnd s) E) c - 2 * (12 * ∑ t ∈ Srt M, c t * (LH E) x t) + 12 * ∑ t ∈ Srt M, x t * (LH E) x t - 1.000001 * (12 * ∑ t ∈ Srt M, x t * (LM (mix s i) E) x t)
  suffices 0 ≤ ∑ t ∈ Srt M, (((BT t : ℝ) - bZ) / 256 * (c - y) t ^ 2 + 2 * (c t * LS (mix s i) (bnd s) E y t) - y t * LS (mix s i) (bnd s) E y t - 2 * (c t * LH E x t) + x t * LH E x t - 1.000001 * (x t * LM (mix s i) E x t)) by
    --> this : 0 ≤ ∑ t ∈ Srt M, ((↑(BT t) - ↑bZ) / 256 * (c - y) t ^ 2 + 2 * (c t * (LS (mix s i) (bnd s) E) y t) - y t * (LS (mix s i) (bnd s) E) y t - 2 * (c t * (LH E) x t) + x t * (LH E) x t - 1.000001 * (x t * (LM (mix s i) E) x t))
    simp only [sum_add_distrib, sum_sub_distrib, ← mul_sum] at this; /-> this : 0 ≤ ∑ x ∈ Srt M, (↑(BT x) - ↑bZ) / 256 * (c - y) x ^ 2 + 2 * ∑ i_1 ∈ Srt M, c i_1 * (LS (mix s i) (bnd s) E) y i_1 - ∑ x ∈ Srt M, y x * (LS (mix s i) (bnd s) E) y x - 2 * ∑ i ∈ Srt M, c i * (LH E) x i + ∑ x_1 ∈ Srt M, x x_1 * (LH E) x x_1 - 1.000001 * ∑ i_1 ∈ Srt M, x i_1 * (LM (mix s i) E) x i_1 -/ linarith
  obtain ⟨p1, p2, p3⟩ := f33 H s l i li
  --> p1 : ∀ v < NV, need 0 v = 1 ∧ 0 < pis s i 0 v
  --> p2 : ∀ k < 4, (need 1 k = 1 ∧ 0 < pis s i 1 k) ∧ need 2 k = 1 ∧ 0 < pis s i 2 k
  --> p3 : ∑ v ∈ range NV, pis s i 0 v + (∑ k ∈ range 4, pis s i 1 k + ∑ k ∈ range 4, pis s i 2 k) ≤ 1
  let u := fun v : ℕ => ∑ k : Fin 4, z k * ((if v = k then 1 else 0) - xm s i k v)
  let Z := fun f : ℕ → ℝ => ∑ k : Fin 4, z k * f k
  let lz := fun d => Z fun a => VV 0 a d + mix s i * VV 1 a d + (1 - mix s i) * VV 2 a d + (C0 - E - lme (mix s i) * bnd s) * xv a (d + 1)
  let lx := fun d => Z fun a => XI s i a d 1 + (C0 - E) * XI s i a d 0
  let lg := fun d => Z fun a => XI s i a d 2 + (CG - E) * XI s i a d 0
  let q := fun d => (lz d - 2 * lx d) * Z (xv · (d + 1)) + (lx d - 1.000001 * lg d) * Z (XI s i · d 0) - iw d * (lz d - lx d) ^ 2
  have Q : 0 ≤ ∑ d ∈ range ND, q d - ∑ v ∈ range NV, u v ^ 2 / pis s i 0 v * OFF 0 v - (∑ k : Fin 4, (mix s i * z k) ^ 2 / pis s i 1 k * OFF 1 k + ∑ k : Fin 4, ((1 - mix s i) * z k) ^ 2 / pis s i 2 k * OFF 2 k) := by
    refine (psd_fin P z).trans_eq ?_
    --> ⊢ bf (fun i_1 j => FM s i E ↑i_1 ↑j) z z = …
    simp only [FM]; rw [bf_sub, bf_sub, bf_sum, bf_sum]
    refine congrArg₂ _ (congrArg₂ _ (sum_congr rfl fun d _ => ?_) (sum_congr rfl fun v _ => ?_)) ?_
    --> d : ℕ;  x✝ : d ∈ range ND  ⊢ (long)
    · simp only [q, lz, lx, lg, Z, sq, mul_sum _ _ (2:ℝ), mul_sum _ _ (1.000001:ℝ), ← sum_sub_distrib, sum_mul_sum]
      simp only [mul_sum, ← sum_add_distrib, ← sum_sub_distrib]; exact sc2 fun _ _ => by ring
    --> v : ℕ;  x✝ : v ∈ range NV
    --> ⊢ bf (fun i_1 j => OFF 0 v / pis s i 0 v * ((if v = ↑i_1 then 1 else 0) - xm s i (↑i_1) v) * ((if v = ↑j then 1 else 0) - xm s i (↑j) v)) z z = u v ^ 2 / pis s i 0 v * OFF 0 v
    · simp only [u, sq, sum_mul_sum]; simp only [sum_div, sum_mul]; /-> ⊢ … = ∑ x, ∑ i_1, z x * ((if v = ↑x then 1 else 0) - xm s i (↑x) v) * (z i_1 * ((if v = ↑i_1 then 1 else 0) - xm s i (↑i_1) v)) / pis s i 0 v * OFF 0 v -/ exact sc2 fun _ _ => by ring
    --> ⊢ bf (fun i_1 j => if ↑i_1 = ↑j then mix s i ^ 2 * OFF 1 ↑i_1 / pis s i 1 ↑i_1 + (1 - mix s i) ^ 2 * OFF 2 ↑i_1 / pis s i 2 ↑i_1 else 0) z z = … + …
    · simp [bf, Fin.val_inj]; rw [← sum_add_distrib]; /-> ⊢ ∑ x, z x * (mix s i ^ 2 * OFF 1 ↑x / pis s i 1 ↑x + (1 - mix s i) ^ 2 * OFF 2 ↑x / pis s i 2 ↑x) * z x = ∑ x, ((mix s i * z x) ^ 2 / pis s i 1 ↑x * OFF 1 ↑x + ((1 - mix s i) * z x) ^ 2 / pis s i 2 ↑x * OFF 2 ↑x) -/ exact sc fun _ => by ring
  have O1 := sum_le_sum fun v (k : v ∈ range NV) => mul_le_mul_of_nonneg_left (off_le H l0 (mem_range.1 k) (p1 v (mem_range.1 k)).1) (div_nonneg (sq_nonneg (u v)) (p1 v (mem_range.1 k)).2.le)
  --> O1 : (∑ i_1 ∈ range NV, u i_1 ^ 2 / pis s i 0 i_1 * ∑ t ∈ Srt M, if idT t = 0 then 256 / (↑(BT t) - ↑bZ) * (AL (Kc 0)) (Xv i_1) t ^ 2 else 0) ≤ ∑ i_1 ∈ range NV, u i_1 ^ 2 / pis s i 0 i_1 * OFF 0 i_1
  have O2 := sum_le_sum (s := univ) fun (k : Fin 4) _ => mul_le_mul_of_nonneg_left (off_le H l1 (k.2.trans_le (f32 H).1) (p2 k k.2).1.1) (div_nonneg (sq_nonneg (mix s i * z k)) (p2 k k.2).1.2.le)
  --> O2 : (∑ i_1, (mix s i * z i_1) ^ 2 / pis s i 1 ↑i_1 * ∑ t ∈ Srt M, if idT t = 0 then 256 / (↑(BT t) - ↑bZ) * (AL (Kc 1)) (Xv ↑i_1) t ^ 2 else 0) ≤ ∑ i_1, (mix s i * z i_1) ^ 2 / pis s i 1 ↑i_1 * OFF 1 ↑i_1
  have O3 := sum_le_sum (s := univ) fun (k : Fin 4) _ => mul_le_mul_of_nonneg_left (off_le H l2 (k.2.trans_le (f32 H).1) (p2 k k.2).2.1)
    (div_nonneg (sq_nonneg ((1 - mix s i) * z k)) (p2 k k.2).2.2.le)
  --> O3 : (∑ i_1, ((1 - mix s i) * z i_1) ^ 2 / pis s i 2 ↑i_1 * ∑ t ∈ Srt M, if idT t = 0 then 256 / (↑(BT t) - ↑bZ) * (AL (Kc 2)) (Xv ↑i_1) t ^ 2 else 0) ≤ ∑ i_1, ((1 - mix s i) * z i_1) ^ 2 / pis s i 2 ↑i_1 * OFF 2 ↑i_1
  refine (Q.trans (sub_le_sub (sub_le_sub (sum_on H q).ge O1) (add_le_add O2 O3))).trans ?_
  simp only [mul_sum (Srt M), sum_comm (t := Srt M), ← sum_sub_distrib, ← sum_add_distrib (s := Srt M)]
  refine sum_le_sum fun t ht => ?_
  --> t : Fin 5 → Fin M;  ht : t ∈ Srt M
  --> ⊢ ((if idT t = 0 then 0 else q (idT t - 1)) - ∑ x ∈ range NV, u x ^ 2 / pis s i 0 x * if idT t = 0 then 256 / (↑(BT t) - ↑bZ) * (AL (Kc 0)) (Xv x) t ^ 2 else 0) - ((∑ x, (mix s i * z x) ^ 2 / pis s i 1 ↑x * if idT t = 0 then 256 / (↑(BT t) - ↑bZ) * (AL (Kc 1)) (Xv ↑x) t ^ 2 else 0) + ∑ x, ((1 - mix s i) * z x) ^ 2 / pis s i 2 ↑x * if idT t = 0 then 256 / (↑(BT t) - ↑bZ) * (AL (Kc 2)) (Xv ↑x) t ^ 2 else 0) ≤ … - …
  clear O1 O2 O3 Q L
  rcases ed : idT t with _ | d
  --> ed : idT t = 0
  --> ⊢ ((if 0 = 0 then 0 else q (0 - 1)) - ∑ x ∈ range NV, u x ^ 2 / pis s i 0 x * if 0 = 0 then … else 0) - ((∑ x, (mix s i * z x) ^ 2 / pis s i 1 ↑x * if 0 = 0 then … else 0) + ∑ x, … * if 0 = 0 then … else 0) ≤ …
  · have y0 : y t = 0 := by simp [hy, Xv_srt ht, ed, xv0]
    have x0 : x t = 0 := by simp [hx, Xv_srt ht, ed, xv0]
    have B : 0 < (BT t : ℝ) - bZ := sub_pos.2 (Nat.cast_lt.2 (off_dt H ht ed))
    have D : y - x = ∑ v : Fin NV, u v • Xv v := by
      simp only [u, sum_smul]; rw [sum_comm, hx, hy, ← sum_sub_distrib]; refine sc fun k => ?_
      --> k : Fin 4
      --> ⊢ z k • Xv ↑k - z k • ∑ v, xm s i ↑k ↑v • Xv ↑v = ∑ x, (z k * ((if ↑x = ↑k then 1 else 0) - xm s i ↑k ↑x)) • Xv ↑x
      simp only [mul_smul, ← smul_sum, ← smul_sub, sub_smul, sum_sub_distrib]; congr 2
      --> ⊢ Xv ↑k = ∑ x, (if ↑x = ↑k then 1 else 0) • Xv ↑x
      rw [← sum_range fun v => (if v = k then (1:ℝ) else 0) • Xv v]; /-> ⊢ Xv ↑k = ∑ i ∈ range NV, (if i = ↑k then 1 else 0) • Xv i -/ simp [k.2.trans_le (f32 H).1]
    let r : Fin NV ⊕ Fin 4 ⊕ Fin 4 → ℝ := Sum.elim (fun v => u v * AL (Kc 0) (Xv v) t)
      (Sum.elim (fun k => mix s i * (z k * AL (Kc 1) (Xv k) t)) fun k => (1 - mix s i) * (z k * AL (Kc 2) (Xv k) t))
    let p : Fin NV ⊕ Fin 4 ⊕ Fin 4 → ℝ := Sum.elim (pis s i 0 ·) (Sum.elim (pis s i 1 ·) (pis s i 2 ·))
    have pp : ∀ m ∈ univ, 0 < p m := by rintro (m | m | m) -; /-> m : Fin NV  ⊢ 0 < p (Sum.inl m) -/ exacts [(p1 m m.2).2, (p2 m m.2).1.2, (p2 m m.2).2.2]
    have R : LS (mix s i) (bnd s) E y t = LH E x t + ∑ m, r m := by
      have a := congrArg (AL (Kc 0) · t) D
      --> a : (AL (Kc 0)) (y - x) t = (AL (Kc 0)) (∑ v, u ↑v • Xv ↑v) t
      have b : ∀ o, AL (Kc o) y t = ∑ k, z k * AL (Kc o) (Xv k) t := fun o => by simp [hy]
      simp [LS, LH, x0, y0, r, b 1, b 2, ← mul_sum] at a ⊢; /-> a : (AL (Kc 0)) y t - (AL (Kc 0)) x t = ∑ x, u ↑x * (AL (Kc 0)) (Xv ↑x) t  ⊢ (AL (Kc 0)) y t + mix s i * ∑ k, z k * (AL (Kc 1)) (Xv ↑k) t + (1 - mix s i) * ∑ k, z k * (AL (Kc 2)) (Xv ↑k) t = (AL (Kc 0)) x t + (∑ v, u ↑v * (AL (Kc 0)) (Xv ↑v) t + (mix s i * ∑ k, z k * (AL (Kc 1)) (Xv ↑k) t + (1 - mix s i) * ∑ k, z k * (AL (Kc 2)) (Xv ↑k) t)) -/ linarith
    have S := (le_div_self (sq_nonneg _) (sum_pos pp univ_nonempty) (by simpa only [p, Fintype.sum_sum_type, sum_range, Sum.elim_inl, Sum.elim_inr] using p3)).trans
      (sq_sum_div_le_sum_sq_div univ r pp)
    --> S : (∑ i, r i) ^ 2 ≤ ∑ i, r i ^ 2 / p i
    simp only [if_true, R, x0, y0, Pi.sub_apply]
    generalize (BT t : ℝ) - bZ = b at B ⊢
    --> b : ℝ;  B : 0 < b
    --> ⊢ 0 - ∑ x ∈ range NV, u x ^ 2 / pis s i 0 x * (256 / b * (AL (Kc 0)) (Xv x) t ^ 2) - (∑ x, (mix s i * z x) ^ 2 / pis s i 1 ↑x * (256 / b * (AL (Kc 1)) (Xv ↑x) t ^ 2) + ∑ x, … * (256 / b * (AL (Kc 2)) (Xv ↑x) t ^ 2)) ≤ b / 256 * (c t - 0) ^ 2 + 2 * (c t * ((LH E) x t + ∑ m, r m)) - 0 * ((LH E) x t + ∑ m, r m) - 2 * (c t * (LH E) x t) + 0 * (LH E) x t - 1.000001 * (0 * (LM (mix s i) E) x t)
    refine le_trans (b := -(256 / b * ∑ m, r m ^ 2 / p m)) (le_of_eq ?_) ?_
    --> ⊢ … = -(256 / b * ∑ m, r m ^ 2 / p m)
    · rw [sub_sub, zero_sub, sum_range, mul_sum, Fintype.sum_sum_type, Fintype.sum_sum_type]; /-> ⊢ -(∑ i_1, u ↑i_1 ^ 2 / pis s i 0 ↑i_1 * (256 / b * (AL (Kc 0)) (Xv ↑i_1) t ^ 2) + …) = -(∑ a₁, 256 / b * (r (Sum.inl a₁) ^ 2 / p (Sum.inl a₁)) + (∑ a₁, 256 / b * (r (Sum.inr (Sum.inl a₁)) ^ 2 / p (Sum.inr (Sum.inl a₁))) + ∑ a₂, 256 / b * (r (Sum.inr (Sum.inr a₂)) ^ 2 / p (Sum.inr (Sum.inr a₂))))) -/ refine congrArg _ (congrArg₂ _ ?_ (congrArg₂ _ ?_ ?_)) <;> exact sc fun _ => by simp only [r, p, Sum.elim_inl, Sum.elim_inr]; ring
    --> ⊢ -(256 / b * ∑ m, r m ^ 2 / p m) ≤ …
    · grw [← S]; generalize ∑ m, r m = w
      --> w : ℝ
      --> ⊢ -(256 / b * w ^ 2) ≤ b / 256 * (c t - 0) ^ 2 + 2 * (c t * ((LH E) x t + w)) - 0 * ((LH E) x t + w) - 2 * (c t * (LH E) x t) + 0 * (LH E) x t - …
      rw [← sub_nonneg]; /-> ⊢ 0 ≤ … - -(256 / b * w ^ 2) -/ exact le_of_le_of_eq (b := 256 / b * (w + b / 256 * c t) ^ 2) (by positivity) (by field_simp; /-> ⊢ (256 * w + b * c t) ^ 2 = b * (b * (c t - 0) ^ 2 + 256 * c t * 2 * ((LH E) x t + w) - 256 * 0 * ((LH E) x t + w) - 256 * c t * 2 * (LH E) x t + 256 * 0 * (LH E) x t - 256 * 0 * 1.000001 * (LM (mix s i) E) x t) - -(256 ^ 2 * w ^ 2) -/ ring)
  --> d : ℕ;  ed : idT t = d + 1
  --> ⊢ ((if d + 1 = 0 then 0 else q (d + 1 - 1)) - ∑ x ∈ range NV, u x ^ 2 / pis s i 0 x * if d + 1 = 0 then … else 0) - ((∑ x, (mix s i * z x) ^ 2 / pis s i 1 ↑x * if d + 1 = 0 then … else 0) + ∑ x, … * if d + 1 = 0 then … else 0) ≤ …
  · have V : ∀ {o}, o < 6 → (∀ v : Fin NV, AL (Kc o) (Xv v) t = VV o v d) ∧ ∀ v : Fin 4, AL (Kc o) (Xv v) t = VV o v d := fun l =>
      ⟨fun v => on_V H ht ed l v.2, fun v => on_V H ht ed l (v.2.trans_le (f32 H).1)⟩
    have e1 : y t = Z (xv · (d + 1)) := by simp [hy, Z, Xv_srt ht, ed]
    have e2 : x t = Z (XI s i · d 0) := by simp [hx, Z, XI, Xv_srt ht, ed, sum_range]
    have e3 : LS (mix s i) (bnd s) E y t = lz d := by rw [hy, map_sum]; simp only [map_smul]; /-> ⊢ (∑ x, z x • (LS (mix s i) (bnd s) E) (Xv ↑x)) t = lz d -/ simp [lz, Z, LS, Xv_srt ht, ed, V l0, V l1, V l2, mul_add]
    have e4 : LH E x t = lx d := by rw [hx, map_sum]; simp only [map_smul]; simp only [LH, LinearMap.add_apply, LinearMap.smul_apply]; /-> ⊢ (∑ x, z x • ((AL (Kc 0)) (∑ v, xm s i ↑x ↑v • Xv ↑v) + (C0 - E) • LinearMap.id (∑ v, xm s i ↑x ↑v • Xv ↑v))) t = lx d -/ simp [lx, Z, XI, Xv_srt ht, ed, V l0, sum_range, mul_add]
    have e5 : LM (mix s i) E x t = lg d := by rw [hx, map_sum]; simp only [map_smul]; simp only [LM, LinearMap.add_apply _ ((CG - E) • _), LinearMap.smul_apply]; simp only [map_sum, map_smul]; /-> ⊢ (∑ x, z x • (∑ x_1, xm s i ↑x ↑x_1 • (mix s i • AL (Kc 3) + (1 - mix s i) • AL (Kc 4)) (Xv ↑x_1) + (CG - E) • ∑ x_1, xm s i ↑x ↑x_1 • LinearMap.id (Xv ↑x_1))) t = lg d -/ simp [lg, Z, XI, Xv_srt ht, ed, V l3, V l4, sum_range, mul_add]
    simp only [Nat.succ_ne_zero, if_false, mul_zero, sum_const_zero, Nat.add_sub_cancel, q, ← e1, ← e2, ← e3, ← e4, ← e5, on_B H ht ed, iw, Pi.sub_apply]
    --> ⊢ ((LS (mix s i) (bnd s) E) y t - 2 * (LH E) x t) * y t + ((LH E) x t - 1.000001 * (LM (mix s i) E) x t) * x t - (if bZ < Bd d then 256 / (↑(Bd d) - ↑bZ) else 0) * ((LS (mix s i) (bnd s) E) y t - (LH E) x t) ^ 2 - 0 - (0 + 0) ≤ (↑(Bd d) - ↑bZ) / 256 * (c t - y t) ^ 2 + … - y t * (LS (mix s i) (bnd s) E) y t - 2 * (c t * (LH E) x t) + x t * (LH E) x t - …
    split_ifs with k
    --> k : bZ < Bd d  ⊢ … - 256 / (↑(Bd d) - ↑bZ) * … - 0 - (0 + 0) ≤ …
    · have B : 0 < (Bd d : ℝ) - bZ := sub_pos.2 (Nat.cast_lt.2 k)
      generalize (Bd d : ℝ) - bZ = b at B ⊢
      --> b : ℝ;  B : 0 < b
      --> ⊢ … - 256 / b * … - 0 - (0 + 0) ≤ b / 256 * (c t - y t) ^ 2 + … - y t * (LS (mix s i) (bnd s) E) y t - 2 * (c t * (LH E) x t) + x t * (LH E) x t - …
      rw [← sub_nonneg]; /-> ⊢ 0 ≤ … - (((LS (mix s i) (bnd s) E) y t - 2 * (LH E) x t) * y t + ((LH E) x t - 1.000001 * (LM (mix s i) E) x t) * x t - 256 / b * ((LS (mix s i) (bnd s) E) y t - (LH E) x t) ^ 2 - 0 - (0 + 0)) -/ exact le_of_le_of_eq (b := 256 / b * (LS (mix s i) (bnd s) E y t - LH E x t + b / 256 * (c t - y t)) ^ 2) (by positivity) (by field_simp; ring)
    --> k : ¬bZ < Bd d  ⊢ … - 0 * … - 0 - (0 + 0) ≤ …
    · obtain ⟨m, rfl⟩ : ∃ k : Fin 4, d = df k := by
        rcases (f30 H d (on_dt H ht ed).1).2.2.2.2.2.2.2.resolve_left k with k | k | k | k
        --> k : d = df 0
        exacts [⟨0, k⟩, ⟨1, k⟩, ⟨2, k⟩, ⟨3, k⟩]
      --> ⊢ … ≤ (↑(Bd (df ↑m)) - ↑bZ) / 256 * (c t - y t) ^ 2 + … - y t * (LS (mix s i) (bnd s) E) y t - 2 * (c t * (LH E) x t) + x t * (LH E) x t - …
      have : c t = y t := by simp [hz m t ht ed, e1, Z, ((f32 H).2 m m.2).2 _ (Fin.is_lt _), Fin.val_inj]
      rw [this]; /-> ⊢ … ≤ (↑(Bd (df ↑m)) - ↑bZ) / 256 * (y t - y t) ^ 2 + 2 * (y t * (LS (mix s i) (bnd s) E) y t) - y t * (LS (mix s i) (bnd s) E) y t - 2 * (y t * (LH E) x t) + x t * (LH E) x t - … -/ linarith
lemma cert2 {s E} (l : s < 2) (e : E ≤ Ev NE) : ∃ i < NE, ∀ c, AT c → ∃ x, AT x ∧ 0 ≤ FQ (mix s i) (bnd s) E c x := by
  rcases le_or_gt E (Ev 0) with k | k
  --> k : E ≤ Ev 0
  · refine ⟨0, (f27 H).1, fun c h => ⟨0, (ATs _).zero_mem, ?_⟩⟩
    --> c : (Fin 5 → Fin M) → ℝ;  h : AT c  ⊢ 0 ≤ FQ (mix s 0) (bnd s) E c 0
    have A := Lo_ge H l (f27 H).1 le_rfl h
    --> A : 12 * ∑ t ∈ Srt M, (↑(BT t) - ↑bZ) / 256 * c t ^ 2 ≤ c ⬝ᵥ (LS (mix s 0) (bnd s) (Ev NE)) c
    have B : (E - Ev NE) * ∑ t ∈ Srt M, c t * c t ≤ ∑ t ∈ Srt M, ((BT t : ℝ) - bZ) / 256 * c t ^ 2 := by
      rw [mul_sum]; refine sum_le_sum fun t ht => ?_
      --> t : Fin 5 → Fin M;  ht : t ∈ Srt M  ⊢ (E - Ev NE) * (c t * c t) ≤ (↑(BT t) - ↑bZ) / 256 * c t ^ 2
      rw [← sq]; refine mul_le_mul_of_nonneg_right ?_ (sq_nonneg _)
      --> ⊢ E - Ev NE ≤ (↑(BT t) - ↑bZ) / 256
      have : bZ ≤ BT t + bG := by
        rcases ed : idT t with _ | d
        --> ed : idT t = 0
        · have := off_dt H ht ed; /-> this : bZ < BT t -/ omega
        --> d : ℕ;  ed : idT t = d + 1
        · exact on_B H ht ed ▸ (f30 H d (on_dt H ht ed).1).2.2.2.2.2.2.1
      rify at this; /-> this : ↑bZ ≤ ↑(BT t) + ↑bG -/ linarith [(f27 H).2.2.1]
    simp [FQ, LS, dot_srt h h] at A ⊢; /-> A : … ≤ c ⬝ᵥ (AL (Kc 0)) c + mix s 0 * c ⬝ᵥ (AL (Kc 1)) c + (1 - mix s 0) * c ⬝ᵥ (AL (Kc 2)) c + (C0 - Ev NE - lme (mix s 0) * bnd s) * (12 * ∑ t ∈ Srt M, c t * c t)  ⊢ 0 ≤ c ⬝ᵥ (AL (Kc 0)) c + mix s 0 * c ⬝ᵥ (AL (Kc 1)) c + (1 - mix s 0) * c ⬝ᵥ (AL (Kc 2)) c + (C0 - E - lme (mix s 0) * bnd s) * (12 * ∑ t ∈ Srt M, c t * c t) -/ linarith
  --> k : Ev 0 < E
  obtain ⟨i, a, b, d⟩ := cover Ev (Nat.pos_of_ne_zero fun z => by rw [z] at e; linarith) k.le e
  --> i : ℕ;  a : i < NE;  b : Ev i ≤ E;  d : E ≤ Ev (i + 1)
  refine ⟨i, a, fun c h => ?_⟩
  --> c : (Fin 5 → Fin M) → ℝ;  h : AT c
  have L : ∀ E x, FQ (mix s i) (bnd s) E c x = FQ (mix s i) (bnd s) 0 c x - E * (c ⬝ᵥ c - 2 * (c ⬝ᵥ x) - 0.000001 * (x ⬝ᵥ x)) := fun E x => by simp [FQ, LS, LH, LM]; /-> e : E✝ ≤ Ev NE;  k : Ev 0 < E✝;  b : Ev i ≤ E✝;  d : E✝ ≤ Ev (i + 1);  x : TU5 → ℝ  ⊢ (long) -/ ring
  obtain ⟨t, t0, t1, rfl⟩ := conv b d
  --> t : ℝ;  t0 : 0 ≤ t;  t1 : 0 ≤ 1 - t;  e : (1 - t) * Ev i + t * Ev (i + 1) ≤ Ev NE
  --> k : Ev 0 < (1 - t) * Ev i + t * Ev (i + 1);  b : Ev i ≤ (1 - t) * Ev i + t * Ev (i + 1)
  --> d : (1 - t) * Ev i + t * Ev (i + 1) ≤ Ev (i + 1)
  --> ⊢ ∃ x, AT x ∧ 0 ≤ FQ (mix s i) (bnd s) ((1 - t) * Ev i + t * Ev (i + 1)) c x
  choose T _ _ hT using fun k : Fin 4 => on_ex H ((f32 H).2 k k.2).1
  --> T : Fin 4 → Fin 5 → Fin M;  h✝¹ : ∀ (k : Fin 4), T k ∈ Srt M
  --> h✝ : ∀ (k : Fin 4), idT (T k) = df ↑k + 1
  --> hT : ∀ (k : Fin 4), ∀ u ∈ Srt M, idT u = df ↑k + 1 → u = T k
  have hz := fun k t p q => congrArg c (hT k t p q)
  --> hz : ∀ (k : Fin 4), ∀ t ∈ Srt M, idT t = df ↑k + 1 → c t = c (T k)
  have A := cert H l (f36 H i (by omega)) h (fun k => c (T k)) hz a (f35 H s l i a).1
  --> A : 0 ≤ FQ (mix s i) (bnd s) (Ev i) c (∑ k, c (T k) • ∑ v, xm s i ↑k ↑v • Xv ↑v)
  have B := cert H l (f36 H (i + 1) (by omega)) h (fun k => c (T k)) hz a (f35 H s l i a).2
  --> B : 0 ≤ FQ (mix s i) (bnd s) (Ev (i + 1)) c (∑ k, c (T k) • ∑ v, xm s i ↑k ↑v • Xv ↑v)
  have ax := AT.sum (fun k : Fin 4 => AT.sum (fun v : Fin NV => Xv_AT H v) (xm s i k ·)) fun k => c (T k)
  --> ax : AT (∑ a, c (T a) • ∑ a_1, xm s i ↑a ↑a_1 • Xv ↑a_1)
  generalize ∑ k : Fin 4, c (T k) • ∑ v : Fin NV, xm s i k v • Xv v = x at A B ax
  --> x : TU5 → ℝ;  A : 0 ≤ FQ (mix s i) (bnd s) (Ev i) c x;  B : 0 ≤ FQ (mix s i) (bnd s) (Ev (i + 1)) c x
  --> ax : AT x
  refine ⟨x, ax, (add_nonneg (mul_nonneg t1 A) (mul_nonneg t0 B)).trans_eq ?_⟩
  --> ⊢ (1 - t) * FQ (mix s i) (bnd s) (Ev i) c x + t * FQ (mix s i) (bnd s) (Ev (i + 1)) c x = …
  rw [L (Ev i) x, L (Ev (i + 1)) x, L ((1 - t) * Ev i + t * Ev (i + 1)) x]; /-> ⊢ (1 - t) * (FQ (mix s i) (bnd s) 0 c x - Ev i * (c ⬝ᵥ c - 2 * c ⬝ᵥ x - 1e-6 * x ⬝ᵥ x)) + t * (FQ (mix s i) (bnd s) 0 c x - Ev (i + 1) * (c ⬝ᵥ c - 2 * c ⬝ᵥ x - 1e-6 * x ⬝ᵥ x)) = FQ (mix s i) (bnd s) 0 c x - ((1 - t) * Ev i + t * Ev (i + 1)) * (c ⬝ᵥ c - 2 * c ⬝ᵥ x - 1e-6 * x ⬝ᵥ x) -/ ring
lemma side0 {s} (l : s < 2) (f : SX) (p : Pauli 3 f) {c r x} (ar : AS r) (r0 : (Ph H).cf r = 0) (ef : toD f = (Ph H).Emb c + r) (ax : AT x) :
    c ⬝ᵥ LH Mol.groundEnergy c + c ⬝ᵥ AL (Kc (1 + s)) c - 2 * (c ⬝ᵥ LH Mol.groundEnergy x) + x ⬝ᵥ LH Mol.groundEnergy x - 1.000001 * (x ⬝ᵥ LG s Mol.groundEnergy x)
      + (bt s - Ev NE + (∑ p ∈ range M, 2 * min (bb p) 0 - 4 * bQ)) * IP r r ≤ lam s * autocorrelation sv f + 1000001 * (En f - Mol.groundEnergy * NN f) := by
  have e := (E_le H).1
  --> e : Mol.groundEnergy ≤ Ev NE
  obtain ⟨g, eg, pg⟩ := exists_g H ax
  --> g : SX;  eg : toD g = (Ph H).Emb x;  pg : Pauli 3 ⇑g
  have pl : ∀ a b : ℝ, Pauli 3 ⇑(a • f + b • g) := fun a b i j u v y => by simp only [sadd, ssmul, p i j u v, pg i j u v]; /-> a b : ℝ;  i j : Fin 5;  u : i ≠ j;  v : ↑i < 3 ↔ ↑j < 3;  y : Fin 5 → Space  ⊢ a * -f y + b * -g y = -(a * f y + b * g y) -/ ring
  have L := lower (Ph H) Us (lam s) (kap s) C0 _ _ _ _ _ _ _ om ww (ww_bm H) (om_ok H) (fun y => by
    --> y : X  ⊢ ∑ i, Us (y i) + C0 ≤ ∑ a ∈ PR, ww ‖y a.1 - y a.2‖ + nuclearRepulsion nuclei
    have := sum_le_sum fun k (h : k ∈ range 3) => let ⟨a, b, c⟩ := (f1 H).2 k (mem_range.1 h); mul_le_mul_of_nonneg_left (onsager a c (vec (gc (oU + k))) y) b
    --> this : ∑ i ∈ range 3, wc i * (5 * ∑ i_1, (N (gs (oU + i)) (vec (gc (oU + i)))) (y i_1) - (2.5 * ng (ws i) 0 + 12.5 * ng (2 * gs (oU + i) - ws i) 0)) ≤ ∑ i ∈ range 3, wc i * ∑ a ∈ PR, ng (ws i) (‖y a.1 - y a.2‖ ^ 2)
    simp only [Us, C0, ww, EN_eq, ssum, ssmul, G, ngn_eq]
    --> ⊢ ∑ i, ∑ x ∈ range 3, 5 * wc x * (N (gs (oU + x)) (vec (gc (oU + x)))) (y i) + (EN - 10 * w0 - ∑ k ∈ range 3, wc k * (2.5 * ng (ws k) 0 + 12.5 * ng (2 * gs (oU + k) - ws k) 0)) ≤ ∑ a ∈ PR, (∑ k ∈ range 3, wc k * ng (ws k) (‖y a.1 - y a.2‖ ^ 2) - w0) + EN
    simp only [sum_PR, Fin.sum_univ_five, sum_range_succ, sum_range_zero] at this ⊢; linarith) (one H l) (two H) _ g (pl 1 (-1)) eg
  --> L : (Ph H).e1 (fun p q => hk s ↑p ↑q) (toD (1 • f + -1 • g)) + (Ph H).e2 (t4 W4) (toD (1 • f + -1 • g)) + (C0 - 5 * kap s) * NN (1 • f + -1 • g) + (Ph H).e1 (fun p q => Ah s ↑p ↑q) (toD (1 • f + -1 • g + g)) + (Ph H).e1 (fun p q => De s ↑p ↑q) (toD g) ≤ En (1 • f + -1 • g) + lam s * autocorrelation sv ⇑(1 • f + -1 • g + g)
  rw [show (1:ℝ) • f + (-1:ℝ) • g + g = f by module, NN, ← LQ] at L
  --> L : LQ H s (toD (1 • f + -1 • g)) + (Ph H).e1 (fun p q => Ah s ↑p ↑q) (toD f) + … ≤ En (1 • f + -1 • g) + lam s * autocorrelation sv ⇑f
  have U := upper2 H (s := s) (by omega) eg Mol.groundEnergy
  --> U : En g - Mol.groundEnergy * NN g - (Ph H).e1 (fun p q => Dd s ↑p ↑q) (toD g) ≤ x ⬝ᵥ (LG s Mol.groundEnergy) x
  have V := ground _ (pl 1 (1 / 1000000))
  --> V : Mol.groundEnergy * NN (1 • f + (1 / 1000000) • g) ≤ En (1 • f + (1 / 1000000) • g)
  obtain ⟨u, v, K⟩ := En_lin f g
  --> u v : ℝ
  --> K : ∀ (a b : ℝ), En (a • f + b • g) = a ^ 2 * En f + a * b * u + b ^ 2 * En g ∧ NN (a • f + b • g) = a ^ 2 * NN f + a * b * v + b ^ 2 * NN g
  have ee : toD ((1:ℝ) • f + (-1:ℝ) • g) = (Ph H).Emb (c - x) + r := by
    simp only [map_add, map_smul, ef, eg, ON.Emb, Pi.sub_apply, sub_smul, sum_sub_distrib]; /-> ⊢ 1 • (∑ t, c t • (Ph H).B t + r) + -1 • ∑ t, x t • (Ph H).B t = ∑ x, c x • (Ph H).B x - ∑ x_1, x x_1 • (Ph H).B x_1 + r -/ module
  have sp : LQ H s ((Ph H).Emb (c - x) + r) = LQ H s ((Ph H).Emb (c - x)) + LQ H s r := by
    simp only [LQ, (Ph H).split _ r0, ON.IP_Emb, ON.cf_Emb]; ring
  rw [ee, sp, LQ_Emb, ef, ((Ph H).split _ r0).2.1, Ah_Emb H l, (K _ _).1] at L
  --> L : (c - x) ⬝ᵥ (AL (Kc 0)) (c - x) + C0 * (c - x) ⬝ᵥ (c - x) + LQ H s r + (c ⬝ᵥ (AL (Kc (1 + s))) c + (Ph H).e1 (fun p q => Ah s ↑p ↑q) r) + … ≤ 1 ^ 2 * En f + 1 * -1 * u + (-1) ^ 2 * En g + lam s * autocorrelation sv ⇑f
  rw [(K _ _).1, (K _ _).2] at V
  --> V : Mol.groundEnergy * (1 ^ 2 * NN f + 1 * (1 / 1000000) * v + (1 / 1000000) ^ 2 * NN g) ≤ 1 ^ 2 * En f + 1 * (1 / 1000000) * u + (1 / 1000000) ^ 2 * En g
  have n1 := (K 1 (-1)).2
  --> n1 : NN (1 • f + -1 • g) = 1 ^ 2 * NN f + 1 * -1 * v + (-1) ^ 2 * NN g
  rw [NN, ee, ((Ph H).split _ r0).1] at n1
  --> n1 : (c - x) ⬝ᵥ (c - x) + (IP r) r = 1 ^ 2 * NN f + 1 * -1 * v + (-1) ^ 2 * NN g
  have n2 : NN f = c ⬝ᵥ c + IP r r := by rw [NN, ef, ((Ph H).split _ r0).1]
  have Q1 := sdpF H l ar
  --> Q1 : (Ph H).e1 (dia fun p => bb ↑p - bQ) r + bt s * (IP r) r ≤ LQ H s r + (Ph H).e1 (fun p q => Ah s ↑p ↑q) r
  have Q2 := (Ph H).qsector ar r0 (bb ·) (q := bQ) (by unfold bQ; /-> ⊢ 0 ≤ ↑(sz 18) / 256 -/ positivity)
  --> Q2 : (∑ p, 2 * min (bb ↑p) 0 - 4 * bQ) * (IP r) r ≤ (Ph H).e1 (dia fun p => bb ↑p - bQ) r
  have Q4 := mul_le_mul_of_nonneg_right e (IP_nn r)
  --> Q4 : Mol.groundEnergy * (IP r) r ≤ Ev NE * (IP r) r
  rw [sum_range]
  --> ⊢ … + (bt s - Ev NE + (∑ i, 2 * min (bb ↑i) 0 - 4 * bQ)) * (IP r) r ≤ …
  simp only [FQ, LS, LH, LinearMap.add_apply, LinearMap.smul_apply, LinearMap.id_apply, dotProduct_add, dotProduct_smul, smul_eq_mul, map_sub, sub_dotProduct, dotProduct_sub,
    Kc_symm H (c := 0) (by simp) x c, dotProduct_comm x c, n2] at L n1 V ⊢
  --> L : c ⬝ᵥ (AL (Kc 0)) c - c ⬝ᵥ (AL (Kc 0)) x - (c ⬝ᵥ (AL (Kc 0)) x - x ⬝ᵥ (AL (Kc 0)) x) + C0 * (c ⬝ᵥ c - c ⬝ᵥ x - (c ⬝ᵥ x - x ⬝ᵥ x)) + LQ H s r + … + … ≤ …
  --> n1 : c ⬝ᵥ c - c ⬝ᵥ x - (c ⬝ᵥ x - x ⬝ᵥ x) + (IP r) r = 1 ^ 2 * (c ⬝ᵥ c + (IP r) r) + 1 * -1 * v + (-1) ^ 2 * NN g
  --> V : Mol.groundEnergy * (1 ^ 2 * (c ⬝ᵥ c + (IP r) r) + 1 * (1 / 1000000) * v + (1 / 1000000) ^ 2 * NN g) ≤ …
  --> ⊢ c ⬝ᵥ (AL (Kc 0)) c + (C0 - Mol.groundEnergy) * c ⬝ᵥ c + c ⬝ᵥ (AL (Kc (1 + s))) c - 2 * (c ⬝ᵥ (AL (Kc 0)) x + (C0 - Mol.groundEnergy) * c ⬝ᵥ x) + (x ⬝ᵥ (AL (Kc 0)) x + (C0 - Mol.groundEnergy) * x ⬝ᵥ x) - … + … ≤ lam s * autocorrelation sv ⇑f + 1000001 * (En f - Mol.groundEnergy * (c ⬝ᵥ c + (IP r) r))
  have : (Ph H).e1 (fun p q => De s p q) (toD g) = 1.000001 * (Ph H).e1 (fun p q => Dd s p q) (toD g) := by simp only [ON.e1, De, mul_sum, mul_assoc]
  rw [show (1.000001 : ℝ) = 1000001 / 1000000 by norm_num]
  --> ⊢ … - 1000001 / 1000000 * x ⬝ᵥ (LG s Mol.groundEnergy) x + … ≤ …
  linarith [congrArg (Mol.groundEnergy * ·) n1]
lemma side {s} (l : s < 2) : ∃ i < NE, ∀ f : SX, Pauli 3 f →
    lme (mix s i) * bnd s * NN f ≤ lme (mix s i) * autocorrelation sv f + 1000001 * (En f - Mol.groundEnergy * NN f) := by
  obtain ⟨i, li, K⟩ := cert2 H l (E_le H).1
  --> i : ℕ;  li : i < NE
  --> K : ∀ (c : (Fin 5 → Fin M) → ℝ), AT c → ∃ x, AT x ∧ 0 ≤ FQ (mix s i) (bnd s) Mol.groundEnergy c x
  refine ⟨i, li, fun f p => ?_⟩
  --> f : SX;  p : Pauli 3 ⇑f
  have af := (AS_iff f).2 p
  --> af : AS (toD f)
  obtain ⟨c, r, ac, ar, r0, ef⟩ : ∃ c r, AT c ∧ AS r ∧ (Ph H).cf r = 0 ∧ toD f = (Ph H).Emb c + r :=
    ⟨_, toD f - (Ph H).Emb ((Ph H).cf (toD f)), (Ph H).AT_cf af, fun i j k => by rw [map_sub, af i j k, (Ph H).AS_Emb ((Ph H).AT_cf af) i j k]; /-> li : i✝ < NE;  K : ∀ (c : (Fin 5 → Fin M) → ℝ), AT c → ∃ x, AT x ∧ 0 ≤ FQ (mix s i✝) (bnd s) Mol.groundEnergy c x;  i j : Fin 5;  k : Same i j  ⊢ -toD f - -(Ph H).Emb ((Ph H).cf (toD f)) = -(toD f - (Ph H).Emb ((Ph H).cf (toD f))) -/ abel,
      funext fun t => by rw [ON.cf, map_sub, ← ON.cf, ← ON.cf, ON.cf_Emb]; simp, by abel⟩
  obtain ⟨x, ax, F⟩ := K c ac
  --> x : (Fin 5 → Fin M) → ℝ;  ax : AT x;  F : 0 ≤ FQ (mix s i) (bnd s) Mol.groundEnergy c x
  obtain ⟨m0, m1, m2, -⟩ := (f27 H).2.2.2 s l i li
  --> m0 : 0 ≤ mix s i;  m1 : mix s i ≤ 1
  --> m2 : 0 ≤ mar (mix s i) (bnd s) + (∑ p ∈ range M, 2 * min (bb p) 0 - 4 * bQ)
  have A := add_le_add (mul_le_mul_of_nonneg_left (side0 H two_pos f p ar r0 ef ax) m0)
    (mul_le_mul_of_nonneg_left (side0 H one_lt_two f p ar r0 ef ax) (sub_nonneg.2 m1))
  have n2 : NN f = c ⬝ᵥ c + IP r r := by rw [NN, ef, ((Ph H).split _ r0).1]
  have B := mul_nonneg m2 (IP_nn r)
  --> B : 0 ≤ (mar (mix s i) (bnd s) + (∑ p ∈ range M, 2 * min (bb p) 0 - 4 * bQ)) * (IP r) r
  simp only [FQ, LS, LH, LM, LG, mar, lme, LinearMap.add_apply, LinearMap.smul_apply, LinearMap.id_apply, dotProduct_add, dotProduct_smul, smul_eq_mul, n2, Nat.reduceAdd] at F A B ⊢
  --> B : 0 ≤ (mix s i * bt 0 + (1 - mix s i) * bt 1 - (mix s i * lam 0 + (1 - mix s i) * lam 1) * bnd s - Ev NE + …) * (IP r) r
  --> F : 0 ≤ c ⬝ᵥ (AL (Kc 0)) c + mix s i * c ⬝ᵥ (AL (Kc 1)) c + (1 - mix s i) * c ⬝ᵥ (AL (Kc 2)) c + (C0 - Mol.groundEnergy - (mix s i * lam 0 + (1 - mix s i) * lam 1) * bnd s) * c ⬝ᵥ c - 2 * (c ⬝ᵥ (AL (Kc 0)) x + (C0 - Mol.groundEnergy) * c ⬝ᵥ x) + (x ⬝ᵥ (AL (Kc 0)) x + (C0 - Mol.groundEnergy) * x ⬝ᵥ x) - 1.000001 * (mix s i * x ⬝ᵥ (AL (Kc 3)) x + (1 - mix s i) * x ⬝ᵥ (AL (Kc 4)) x + (CG - Mol.groundEnergy) * x ⬝ᵥ x)
  --> ⊢ (mix s i * lam 0 + (1 - mix s i) * lam 1) * bnd s * (c ⬝ᵥ c + (IP r) r) ≤ (mix s i * lam 0 + (1 - mix s i) * lam 1) * autocorrelation sv ⇑f + 1000001 * (En f - Mol.groundEnergy * (c ⬝ᵥ c + (IP r) r))
  linarith only [F, A, B]
theorem result (x y : ℝ) (a : x < bnd 0) (b : bnd 1 < y) : Claim x ∧ ¬Claim y :=
  let ⟨i, p, u⟩ := side H two_pos
  let ⟨j, q, v⟩ := side H one_lt_two
  finish _ _ _ _ ((f27 H).2.1 i p).1 ((f27 H).2.1 j q).2 (E_le H).2 u v x y a b
end Pf
end

theorem main : Facts → Claim (2.1993) ∧ ¬Claim (2.4140) :=
  fun H => Pf.result H _ _ (by norm_num [Numerics.bnd]) (by norm_num [Numerics.bnd])
```
